# Response to a local potential of Be₂H⁴⁺: bounds proved in Lean

## Problem

I want rigorous lower and upper bounds on the static response to a weak Gaussian potential of Be₂H⁴⁺ in a planar arrangement, in inverse hartree. It is 2 Σₙ ⟨n|V|0⟩² / (Eₙ − E₀), where V is the sum over the electrons of exp(−1.2 r²), and r is the distance in bohr from the nucleus at (-1.218, 2.828, 0). The sum runs over all the excited states and the continuum. The Hamiltonian is the nonrelativistic Coulomb one, with fixed point nuclei. The Lean file below gives their positions in bohr.

## Result

The exact value is between 0.051872 and 0.1349341. The bounds differ by 62% of the upper one.

## The claim in Lean 4

```lean
import Mathlib

open MeasureTheory

abbrev Space := EuclideanSpace ℝ (Fin 3)

/-- `N` quantum particles: their masses, their potential energy, and a condition on their wave function. -/
structure Particles (N : ℕ) where
  mass : Fin N → ℝ
  potential : (Fin N → Space) → ℝ
  Allowed : ((Fin N → Space) → ℝ) → Prop

def Particles.IsState {N : ℕ} (S : Particles N) (ψ : (Fin N → Space) → ℝ) : Prop :=
  ContDiff ℝ (⊤ : ℕ∞) ψ ∧ HasCompactSupport ψ ∧ S.Allowed ψ ∧ ∫ x, ψ x ^ 2 = 1

noncomputable def kinetic {N : ℕ} (mass : Fin N → ℝ) (ψ : (Fin N → Space) → ℝ)
    (x : Fin N → Space) : ℝ :=
  ∑ i, ∑ k, fderiv ℝ ψ x (Pi.single i (EuclideanSpace.single k 1)) ^ 2 / (2 * mass i)

noncomputable def Particles.energy {N : ℕ} (S : Particles N) (ψ : (Fin N → Space) → ℝ) : ℝ :=
  ∫ x, (kinetic S.mass ψ x + S.potential x * ψ x ^ 2)

noncomputable def Particles.groundEnergy {N : ℕ} (S : Particles N) : ℝ :=
  sInf (S.energy '' {ψ | S.IsState ψ})

/-- The Pauli principle for electrons, of which the first `up` have spin up and the rest spin down. -/
def Pauli {N : ℕ} (up : ℕ) (ψ : (Fin N → Space) → ℝ) : Prop :=
  ∀ i j : Fin N, i ≠ j → (i.val < up ↔ j.val < up) → ∀ x, ψ (x ∘ Equiv.swap i j) = -ψ x

/-- The Coulomb energy of electrons at `x`, among nuclei given as (charge, position). -/
noncomputable def coulomb {N : ℕ} (nuclei : List (ℝ × Space)) (x : Fin N → Space) : ℝ :=
  ∑ i, ((∑ j ∈ Finset.Iio i, 1 / ‖x i - x j‖) - (nuclei.map fun n => n.1 / ‖x i - n.2‖).sum)

/-- The Coulomb repulsion of the nuclei, with each pair counted once. -/
noncomputable def nuclearRepulsion : List (ℝ × Space) → ℝ
  | [] => 0
  | n :: rest => (rest.map fun m => n.1 * m.1 / ‖n.2 - m.2‖).sum + nuclearRepulsion rest

/-- `N` electrons, `up` of them with spin up, among fixed nuclei. -/
noncomputable def molecule (N up : ℕ) (nuclei : List (ℝ × Space)) : Particles N where
  mass _ := 1
  potential x := coulomb nuclei x + nuclearRepulsion nuclei
  Allowed := Pauli up

/-- The same particles, with a further condition on their wave function. -/
def Particles.restrict {N : ℕ} (S : Particles N) (P : ((Fin N → Space) → ℝ) → Prop) : Particles N :=
  { S with Allowed := fun ψ => S.Allowed ψ ∧ P ψ }

/-- The same particles, with `V` added to their potential energy. -/
def Particles.perturb {N : ℕ} (S : Particles N) (V : (Fin N → Space) → ℝ) : Particles N :=
  { S with potential := fun x => S.potential x + V x }

/-- The energy levels, by the min-max principle. They are counted from 0, with multiplicity. -/
noncomputable def Particles.level {N : ℕ} (S : Particles N) (k : ℕ) : ℝ :=
  sInf {E | ∃ ψ : Fin (k + 1) → (Fin N → Space) → ℝ, ∀ c : Fin (k + 1) → ℝ, ∑ a, c a ^ 2 = 1 →
    S.IsState (∑ a, c a • ψ a) ∧ S.energy (∑ a, c a • ψ a) ≤ E}

noncomputable def mean {N : ℕ} (f ψ : (Fin N → Space) → ℝ) : ℝ :=
  ∫ x, f x * ψ x ^ 2

/-- The value of `A` in the ground state, or its least value if there are several: the lower limit of
`A ψ` as the energy of `ψ` tends to the lowest. -/
noncomputable def Particles.groundValue {N : ℕ} (S : Particles N) (A : ((Fin N → Space) → ℝ) → ℝ) : ℝ :=
  sSup {a | ∃ ε > 0, ∀ ψ, S.IsState ψ → S.energy ψ ≤ S.groundEnergy + ε → a ≤ A ψ}

/-- The squared overlap of `g` with the ground state. -/
noncomputable def Particles.groundWeight {N : ℕ} (S : Particles N) (g : (Fin N → Space) → ℝ) : ℝ :=
  S.groundValue fun ψ => (∫ x, g x * ψ x) ^ 2

/-- The sum of `⟨n|f|0⟩² / (Eₙ - E₀ + s)` over the excited states and the continuum, by its variational
principle, for a unique ground state and positive denominators. -/
noncomputable def Particles.sumOverStates {N : ℕ} (S : Particles N) (f : (Fin N → Space) → ℝ)
    (s : ℝ) : ℝ :=
  sSup ((fun φ => S.groundWeight (f * φ) / (S.energy φ - S.groundEnergy + s)) ''
    {φ | S.IsState φ ∧ S.groundWeight φ = 0})

noncomputable def nuclei : List (ℝ × Space) :=
  [(4, !₂[0.646, 0.628, 0]), (4, !₂[-0.341, -1.336, 0]), (1, !₂[-1.218, 2.828, 0])]

noncomputable def probe (x : Fin 5 → Space) : ℝ :=
  ∑ i, Real.exp (-1.2 * ‖x i - !₂[-1.218, 2.828, 0]‖ ^ 2)

noncomputable def quantity : ℝ :=
  2 * (molecule 5 3 nuclei).sumOverStates probe 0

def Claim (bound : ℝ) : Prop :=
  bound ≤ quantity
```

## Numerical facts

These assertions were checked in ball arithmetic. The proof assumes them, as the proposition `Facts` about exact real numbers, with their definitions in the namespace `Numerics`. A body of `...` stands for an array in the certificate.

```python
def sz(k: Nat) -> Nat: ...
nP = sz(0)
nK = sz(1)
nM = sz(2)
def dlt(i: Nat, j: Nat) -> Real:
    return real(1) if i == j else real(0)
def xnk(u: Real, d: Real) -> Real:
    return exp(-d/u)/(pi*u*sqrt(pi*u))
def xK0(u: Real, d: Real) -> Real:
    x = d/u
    return 2/sqrt(pi)*boys(0, x)/sqrt(u) if x < 0.000000001 else erf(sqrt(x))/sqrt(d)
def xK1(u: Real, d: Real) -> Real:
    return (d+u/2)*xK0(u, d)+sqrt(u/pi)*exp(-d/u)
def xd2(a0: Real, a1: Real, a2: Real, a3: Real, a4: Real, b0: Real, b1: Real, b2: Real, b3: Real, b4: Real) -> Real:
    return (a2-b2)**2+(a3-b3)**2+(a4-b4)**2
def xov(a0: Real, a1: Real, a2: Real, a3: Real, a4: Real, b0: Real, b1: Real, b2: Real, b3: Real, b4: Real) -> Real:
    return a0*b0*xnk(a1+b1, (a2-b2)**2+(a3-b3)**2+(a4-b4)**2)
def xD(a0: Real, a1: Real, a2: Real, a3: Real, a4: Real, b0: Real, b1: Real, b2: Real, b3: Real, b4: Real) -> Real:
    return a0*b0*xK0(a1+b1, (a2-b2)**2+(a3-b3)**2+(a4-b4)**2)
def xR(c: Real, a0: Real, a1: Real, a2: Real, a3: Real, a4: Real, b0: Real, b1: Real, b2: Real, b3: Real, b4: Real) -> Real:
    u = a1+b1
    d = (a2-b2)**2+(a3-b3)**2+(a4-b4)**2
    return (d+u/2)*c+a0*b0*sqrt(u/pi)*exp(-d/u)
def xm(a0: Real, a1: Real, a2: Real, a3: Real, a4: Real, ak: Real, b0: Real, b1: Real, b2: Real, b3: Real, b4: Real, bk: Real, k: Nat) -> Real:
    return xov(a0, a1, a2, a3, a4, b0, b1, b2, b3, b4) if k == 0 else a1*b1/(a1+b1) if k == 1 else (ak*b1+bk*a1)/(a1+b1)
def gd(i: Nat, k: Nat) -> Real: ...
@table(nP, 5)
def gG(i: Nat, k: Nat) -> Real:
    return exp(gd(i, k)) if k == 1 else gd(i, k)
@table(nP, nP)
def gS(i: Nat, j: Nat) -> Real:
    return xov(gG(i, 0), gG(i, 1), gG(i, 2), gG(i, 3), gG(i, 4), gG(j, 0), gG(j, 1), gG(j, 2), gG(j, 3), gG(j, 4))
def gE0(i: Nat, j: Nat) -> Real: ...
@table(nP, nP)
def gS1(i: Nat, j: Nat) -> Real:
    return sum(gE0(i, p)*gS(p, j) for p in range(nP))
@table(nP, 2*nP)
def gA(i: Nat, j: Nat) -> Real:
    return (sum(gE0(j, p)*gS1(i, p) for p in range(nP)) if j < nP else gE0(i, j-nP))-sum((gA(k, i)/gA(k, k)*gA(k, j) if k < i else real(0)) for k in range(i))
assert all(0 < gA(i, i) for i in range(nP)) #gA
@table(nP, nP)
def gE(i: Nat, p: Nat) -> Real:
    return gA(i, nP+p)/sqrt(gA(i, i))
@table(nP, nP)
def gSe(i: Nat, j: Nat) -> Real:
    return sum(gE(i, p)*gS(j, p) for p in range(nP))
def pa(P: Nat) -> Nat: ...
def pb(P: Nat) -> Nat: ...
def px(i: Nat, j: Nat) -> Nat: ...
assert all(px(i, j) < nM and ((pa(px(i, j)) == i and pb(px(i, j)) == j) or (pa(px(i, j)) == j and pb(px(i, j)) == i)) for i in range(nP) for j in range(nP)) #px
@table(nM+1, 5)
def pG(P: Nat, k: Nat) -> Real:
    return xm(gG(pa(P), 0), gG(pa(P), 1), gG(pa(P), 2), gG(pa(P), 3), gG(pa(P), 4), gG(pa(P), k), gG(pb(P), 0), gG(pb(P), 1), gG(pb(P), 2), gG(pb(P), 3), gG(pb(P), 4), gG(pb(P), k), k)
def fP(r: Nat, c: Nat) -> Nat:
    return r if c <= r else nM-r
def fQ(r: Nat, c: Nat) -> Nat:
    return c if c <= r else nM+1-c
def pC(P: Nat, Q: Nat) -> Real:
    return xD(pG(P, 0), pG(P, 1), pG(P, 2), pG(P, 3), pG(P, 4), pG(Q, 0), pG(Q, 1), pG(Q, 2), pG(Q, 3), pG(Q, 4))
def pR(c: Real, P: Nat, Q: Nat) -> Real:
    return xR(c, pG(P, 0), pG(P, 1), pG(P, 2), pG(P, 3), pG(P, 4), pG(Q, 0), pG(Q, 1), pG(Q, 2), pG(Q, 3), pG(Q, 4))
@table(nM//2+1, nM+2)
def tbC(r: Nat, c: Nat) -> Real:
    return pC(fP(r, c), fQ(r, c))
@table(nM//2+1, nM+2)
def tbR(r: Nat, c: Nat) -> Real:
    return pR(tbC(r, c), fP(r, c), fQ(r, c))
def tb(o: Nat, r: Nat, c: Nat) -> Real:
    return tbC(r, c) if o == 0 else tbR(r, c)
def er1(o: Nat, P: Nat, Q: Nat) -> Real:
    return tb(o, P, Q) if 2*P <= nM else tb(o, nM-P, nM+1-Q)
def er(o: Nat, P: Nat, Q: Nat) -> Real:
    return er1(o, P, Q) if Q <= P else er1(o, Q, P)
@table(nP, nP)
def gD0(i: Nat, j: Nat) -> Real:
    return xD(gG(i, 0), gG(i, 1), gG(i, 2), gG(i, 3), gG(i, 4), gG(j, 0), gG(j, 1), gG(j, 2), gG(j, 3), gG(j, 4))
@table(nP, nP)
def gD1(i: Nat, j: Nat) -> Real:
    return sum(gE(j, p)*gD0(i, p) for p in range(nP))
@table(nP, nP)
def gD(i: Nat, j: Nat) -> Real:
    return sum(gE(i, p)*gD1(p, j) for p in range(nP))
def hf0(v: Nat, i: Nat, j: Nat) -> Real: ...
def hfn(v: Nat, i: Nat, j: Nat) -> Real:
    return hf0(v, max(i, j), min(i, j))
def kap(v: Nat) -> Real:
    return 1.7 if v == 0 else 3.3
def the(v: Nat) -> Real:
    return 0.01 if v == 0 else 0.4
def xRn(a: Nat, k: Nat) -> Real:
    return (0.646 if a == 0 else -0.341 if a == 1 else -1.218) if k == 2 else (0.628 if a == 0 else -1.336 if a == 1 else 2.828) if k == 3 else real(0)
def xZ(a: Nat) -> Real:
    return real(4) if a < 2 else real(1)
@table(3)
def xet(a: Nat) -> Real:
    return 0.000985 if a < 2 else 0.002216
def xfG(z: Nat, k: Nat) -> Real:
    return pi*(5/6)*sqrt(pi*(5/6)) if k == 0 else 5/6 if k == 1 else xRn(2, k)
def xV(a: Nat, c0: Real, c1: Real, c2: Real, c3: Real, c4: Real) -> Real:
    return c0*xK0(c1, xd2(c0, c1, c2, c3, c4, xRn(a, 0), xRn(a, 1), xRn(a, 2), xRn(a, 3), xRn(a, 4)))
def xV1(a: Nat, c0: Real, c1: Real, c2: Real, c3: Real, c4: Real) -> Real:
    return c0*xK1(c1, xd2(c0, c1, c2, c3, c4, xRn(a, 0), xRn(a, 1), xRn(a, 2), xRn(a, 3), xRn(a, 4)))
@table(nP, nP)
def gT(i: Nat, j: Nat) -> Real:
    return gS(i, j)*(3/(gG(i, 1)+gG(j, 1))-2*xd2(gG(i, 0), gG(i, 1), gG(i, 2), gG(i, 3), gG(i, 4), gG(j, 0), gG(j, 1), gG(j, 2), gG(j, 3), gG(j, 4))/(gG(i, 1)+gG(j, 1))**2)
@table(nP, nP)
def gH(i: Nat, j: Nat) -> Real:
    return gT(i, j)-sum(xZ(a)*xV(a, pG(px(i, j), 0), pG(px(i, j), 1), pG(px(i, j), 2), pG(px(i, j), 3), pG(px(i, j), 4)) for a in range(3))
@table(nP, nP)
def gF(i: Nat, j: Nat) -> Real:
    return xov(xfG(0, 0), xfG(0, 1), xfG(0, 2), xfG(0, 3), xfG(0, 4), pG(px(i, j), 0), pG(px(i, j), 1), pG(px(i, j), 2), pG(px(i, j), 3), pG(px(i, j), 4))
def bn(v: Nat) -> Nat: ...
def bm(v: Nat, k: Nat) -> Nat: ...
def bd(v: Nat, b: Nat, k: Nat) -> Real: ...
def bP0(v: Nat, k: Nat, i: Nat) -> Real: ...
def bal(v: Nat) -> Real: ...
@table(2, 3, 508)
def bP(v: Nat, k: Nat, i: Nat) -> Real:
    return bP0(v, k, i)
@table(2, 3392, 5)
def bG(v: Nat, b: Nat, k: Nat) -> Real:
    return exp(bd(v, b, k)) if k < 2 else bd(v, b, k)
def flo(k: Nat, p: Nat, a: Nat, x: Real) -> Nat:
    return a if k == 0 else flo(k-1, p//2, a+p if real(a+p) < x else a, x)
def fl(x: Real) -> Nat:
    return 0 if x < 1 else flo(38, 137438953472, 0, x)
def dmn(v: Nat, k: Nat, i: Nat, c: Real) -> Real:
    return max(max(real(0) if i == 0 else bP(v, k, i-1)-c, real(0) if i == bm(v, k) else c-bP(v, k, i)), real(0))**2
@table(2, 3392)
def bw(v: Nat, b: Nat) -> Real:
    return bG(v, b, 0)/(pi*bG(v, b, 1)*sqrt(pi*bG(v, b, 1)))
def blo(v: Nat, k: Nat, i: Nat, b: Nat) -> Real:
    return 16777216*(bw(v, b) if k == 0 else real(1))*(real(0) if i == 0 or i == bm(v, k) else exp(-max(bP(v, k, i)-bG(v, b, k+2), bG(v, b, k+2)-bP(v, k, i-1))**2/bG(v, b, 1)))
def bhi(v: Nat, k: Nat, i: Nat, b: Nat) -> Real:
    return 16777216*(64*bG(v, b, 1)*bw(v, b) if k == 0 else real(1))*exp(-dmn(v, k, i, bG(v, b, k+2))/bG(v, b, 1))
@table(2, 3, 508, 3392)
def bL(v: Nat, k: Nat, i: Nat, b: Nat) -> Nat:
    return fl(0.9999999*blo(v, k, i, b)) if i <= bm(v, k) else 0
@table(2, 3, 508, 3392)
def bH(v: Nat, k: Nat, i: Nat, b: Nat) -> Nat:
    return fl(1.0000001*bhi(v, k, i, b))+1 if i <= bm(v, k) else 0
@table(2, 508, 106)
def bHs(v: Nat, i: Nat, c: Nat) -> Nat:
    return sum(bH(v, 2, i, 32*c+b) for b in range(32))
assert all((bL(v, k, i, b) == 0 or real(bL(v, k, i, b)) <= blo(v, k, i, b)) and bhi(v, k, i, b) <= real(bH(v, k, i, b)) for b in range(3392) for v in range(2) for k in range(3) for i in range(bm(v, k)+1)) #bLH
assert all(bn(v) <= 106 for v in range(2)) #bn
@table(2, 3, 508, 3)
def bD(v: Nat, k: Nat, i: Nat, a: Nat) -> Real:
    return dmn(v, k, i, xRn(a, k+2))
@table(2, 3, 508)
def bF(v: Nat, k: Nat, i: Nat) -> Real:
    return exp(-1.2*bD(v, k, i, 2))
@table(3)
def bZ(a: Nat) -> Real:
    return 1.03*xZ(a)
@table(2)
def bK(v: Nat) -> Real:
    return kap(v)
def bA(v: Nat) -> Nat: ...
assert all(real(bA(v)) <= 18014398509481984*bal(v) for v in range(2)) #bA
def bcol(v: Nat, i: Nat, j: Nat) -> Nat:
    @table(3392)
    def ml(b: Nat) -> Nat:
        return bL(v, 0, i, b)*bL(v, 1, j, b)//16777216
    @table(3392)
    def mh(b: Nat) -> Nat:
        return bH(v, 0, i, b)*bH(v, 1, j, b)//16777216+1
    @table(106)
    def ms(c: Nat) -> Nat:
        return sum(mh(32*c+b) for b in range(32))
    ff = 1.4*bF(v, 0, i)*bF(v, 1, j)
    return sum((0 if ((sum(bZ(a)/max(sqrt(bD(v, 0, i, a)+bD(v, 1, j, a)+bD(v, 2, k, a)), xet(a)) for a in range(3))+ff*bF(v, 2, k)-bK(v))*281474976710656 <= real(sum((0 if ms(c)*bHs(v, k, c) < 1000000000000000 else sum(ml(32*c+b)*bL(v, 2, k, 32*c+b) for b in range(32))) for c in range(bn(v)))) or (sum(bZ(a)/max(sqrt(bD(v, 0, i, a)+bD(v, 1, j, a)+bD(v, 2, k, a)), xet(a)) for a in range(3))+ff*bF(v, 2, k)-bK(v))*281474976710656 <= real(sum((0 if ms(c)*bHs(v, k, c) < 90000000000 else sum(ml(32*c+b)*bL(v, 2, k, 32*c+b) for b in range(32))) for c in range(bn(v))))) and (sum((ms(c)*bHs(v, k, c) if ms(c)*bHs(v, k, c) < 200000000000000 else sum(mh(32*c+b)*bH(v, 2, k, 32*c+b) for b in range(32))) for c in range(bn(v))) <= bA(v) or sum((ms(c)*bHs(v, k, c) if ms(c)*bHs(v, k, c) < 90000000000 else sum(mh(32*c+b)*bH(v, 2, k, 32*c+b) for b in range(32))) for c in range(bn(v))) <= bA(v)) else 1) for k in range(bm(v, 2)+1))
assert all(bm(v, 0) < i or all(bcol(v, i, j) == 0 for j in range(bm(v, 1)+1)) for i in range(508) for v in range(2)) #bcol
assert all(bm(v, 0) < 508 for v in range(2)) #bm
def nph(a: Nat) -> Nat: ...
def phd(a: Nat, t: Nat, k: Nat) -> Real: ...
@table(3, 23, 5)
def ph(a: Nat, t: Nat, k: Nat) -> Real:
    return exp(phd(a, t, k)) if k == 1 else phd(a, t, k)
@table(3, 23, 23, 5)
def ph2(a: Nat, s: Nat, t: Nat, k: Nat) -> Real:
    return xm(ph(a, s, 0), ph(a, s, 1), ph(a, s, 2), ph(a, s, 3), ph(a, s, 4), ph(a, s, k), ph(a, t, 0), ph(a, t, 1), ph(a, t, 2), ph(a, t, 3), ph(a, t, 4), ph(a, t, k), k)
def ph3(a: Nat, s: Nat, t: Nat, P: Nat, k: Nat) -> Real:
    return xm(ph2(a, s, t, 0), ph2(a, s, t, 1), ph2(a, s, t, 2), ph2(a, s, t, 3), ph2(a, s, t, 4), ph2(a, s, t, k), pG(P, 0), pG(P, 1), pG(P, 2), pG(P, 3), pG(P, 4), pG(P, k), k)
@table(nM)
def cRes(P: Nat) -> Real:
    return sum(xZ(a)/0.03*(xV(a, pG(P, 0), pG(P, 1), pG(P, 2), pG(P, 3), pG(P, 4))-2*sum(xov(ph(a, t, 0), ph(a, t, 1), ph(a, t, 2), ph(a, t, 3), ph(a, t, 4), pG(P, 0), pG(P, 1), pG(P, 2), pG(P, 3), pG(P, 4)) for t in range(nph(a)))+sum(xV1(a, ph3(a, s, s, P, 0), ph3(a, s, s, P, 1), ph3(a, s, s, P, 2), ph3(a, s, s, P, 3), ph3(a, s, s, P, 4))+2*sum(xV1(a, ph3(a, s, t, P, 0), ph3(a, s, t, P, 1), ph3(a, s, t, P, 2), ph3(a, s, t, P, 3), ph3(a, s, t, P, 4)) for t in range(s)) for s in range(nph(a)))) for a in range(3))
@table(nP, 3, 23, 5)
def cq(p: Nat, a: Nat, t: Nat, k: Nat) -> Real:
    return xm(ph(a, t, 0), ph(a, t, 1), ph(a, t, 2), ph(a, t, 3), ph(a, t, 4), ph(a, t, k), gG(p, 0), gG(p, 1), gG(p, 2), gG(p, 3), gG(p, 4), gG(p, k), k)
@table(nP, 5)
def cqf(p: Nat, k: Nat) -> Real:
    return xm(xfG(0, 0), xfG(0, 1), xfG(0, 2), xfG(0, 3), xfG(0, 4), xfG(0, k), gG(p, 0), gG(p, 1), gG(p, 2), gG(p, 3), gG(p, 4), gG(p, k), k)
def xP(p: Nat, c0: Real, c1: Real, c2: Real, c3: Real, c4: Real) -> Real:
    return sum(xZ(a)*sum(xD(cq(p, a, t, 0), cq(p, a, t, 1), cq(p, a, t, 2), cq(p, a, t, 3), cq(p, a, t, 4), c0, c1, c2, c3, c4) for t in range(nph(a))) for a in range(3))+1.4*xD(cqf(p, 0), cqf(p, 1), cqf(p, 2), cqf(p, 3), cqf(p, 4), c0, c1, c2, c3, c4)
@table(nP, nP)
def cS0(q: Nat, p: Nat) -> Real:
    return sum(xZ(a)*sum(xov(cq(p, a, t, 0), cq(p, a, t, 1), cq(p, a, t, 2), cq(p, a, t, 3), cq(p, a, t, 4), gG(q, 0), gG(q, 1), gG(q, 2), gG(q, 3), gG(q, 4)) for t in range(nph(a))) for a in range(3))+1.4*xov(cqf(p, 0), cqf(p, 1), cqf(p, 2), cqf(p, 3), cqf(p, 4), gG(q, 0), gG(q, 1), gG(q, 2), gG(q, 3), gG(q, 4))
@table(nP, nP)
def cD0(q: Nat, p: Nat) -> Real:
    return xP(p, gG(q, 0), gG(q, 1), gG(q, 2), gG(q, 3), gG(q, 4))
@table(nP, nP)
def cD1(p: Nat, q: Nat) -> Real:
    return sum(xZ(a)*sum(xP(p, cq(q, a, t, 0), cq(q, a, t, 1), cq(q, a, t, 2), cq(q, a, t, 3), cq(q, a, t, 4)) for t in range(nph(a))) for a in range(3))+1.4*xP(p, cqf(q, 0), cqf(q, 1), cqf(q, 2), cqf(q, 3), cqf(q, 4)) if q <= p else real(0)
def cA0(i: Nat, k: Nat) -> Real: ...
@table(nP, nP)
def cA(i: Nat, k: Nat) -> Real:
    return cA0(i, k)
@table(nP, nP)
def cP(i: Nat, p: Nat) -> Real:
    return gE(i, p)-sum(cA(i, k)*gE(k, p) for k in range(nP))
def cN(v: Nat) -> Nat:
    return nP+32*bn(v)
@table(nP+3392, 2, nP)
def cD2(i: Nat, v: Nat, p: Nat) -> Real:
    return (sum(cP(i, q)*(cD1(p, q) if q <= p else cD1(q, p)) for q in range(nP)) if i < nP else xP(p, bG(v, i-nP, 0), bG(v, i-nP, 1), bG(v, i-nP, 2), bG(v, i-nP, 3), bG(v, i-nP, 4))) if i < cN(v) else real(0)
@table(nP+3392, 2, nP)
def cSs(i: Nat, v: Nat, q: Nat) -> Real:
    return sum(cP(i, p)*cS0(q, p) for p in range(nP)) if i < nP else xov(bG(v, i-nP, 0), bG(v, i-nP, 1), bG(v, i-nP, 2), bG(v, i-nP, 3), bG(v, i-nP, 4), gG(q, 0), gG(q, 1), gG(q, 2), gG(q, 3), gG(q, 4))
@table(nP+3392, 2, nP)
def cDs(i: Nat, v: Nat, q: Nat) -> Real:
    return sum(cP(i, p)*cD0(q, p) for p in range(nP)) if i < nP else xD(bG(v, i-nP, 0), bG(v, i-nP, 1), bG(v, i-nP, 2), bG(v, i-nP, 3), bG(v, i-nP, 4), gG(q, 0), gG(q, 1), gG(q, 2), gG(q, 3), gG(q, 4))
@table(nP+3392, 2, nP)
def cB(i: Nat, v: Nat, k: Nat) -> Real:
    return sum(gE(k, q)*cDs(i, v, q) for q in range(nP))
@table(2)
def cbe(v: Nat) -> Real:
    return 0.979-bal(v)-the(v)
def cDi0(i: Nat, j: Nat) -> Real: ...
@table(nP, nP)
def cDi(i: Nat, j: Nat) -> Real:
    return cDi0(i, j)
@table(nP+3392, 2, nP)
def cY0(i: Nat, v: Nat, k: Nat) -> Real:
    return (2*pi*(dlt(i, k)+(cbe(v)-1)*cA(i, k)) if i < nP else real(0))-cB(i, v, k)
@table(nP+3392, 2, nP)
def cY(i: Nat, v: Nat, k: Nat) -> Real:
    return sum(cDi(k, q)*cY0(i, v, q) for q in range(nP))
@table(nP+3392, 2, nP)
def cR(i: Nat, v: Nat, k: Nat) -> Real:
    return cB(i, v, k)+sum(cY(i, v, q)*gD(q, k) for q in range(nP))
@table(nP+3392, 2, nP)
def cSr(i: Nat, v: Nat, q: Nat) -> Real:
    return cSs(i, v, q)+sum(cY(i, v, k)*gSe(k, q) for k in range(nP))
@table(nP+3392, 2, nP)
def cU(i: Nat, v: Nat, j: Nat) -> Real:
    return sum(cP(j, q)*cSr(i, v, q) for q in range(nP))/cbe(v)+sum(cY(i, v, k)*cA(j, k) for k in range(nP))
def cD3(v: Nat, i: Nat, j: Nat) -> Real:
    return (sum(cP(j, p)*cD2(i, v, p) for p in range(nP)) if j < nP else xD(bG(v, i-nP, 0), bG(v, i-nP, 1), bG(v, i-nP, 2), bG(v, i-nP, 3), bG(v, i-nP, 4), bG(v, j-nP, 0), bG(v, j-nP, 1), bG(v, j-nP, 2), bG(v, j-nP, 3), bG(v, j-nP, 4)))+sum(cY(i, v, k)*cB(j, v, k) for k in range(nP))+sum(cY(j, v, k)*cR(i, v, k) for k in range(nP))
@table(nP+3392, 2, nP+3392)
def cD4(i: Nat, v: Nat, j: Nat) -> Real:
    return cD3(v, i, j) if j <= i and i < cN(v) else real(0)
@table(nP, 2, nP)
def cC0(p: Nat, v: Nat, q: Nat) -> Real:
    return gH(p, q)-1.4*gF(p, q)-cRes(px(p, q))-gT(p, q)/cbe(v)
@table(nP, 2, nP)
def cC1(j: Nat, v: Nat, p: Nat) -> Real:
    return sum(cP(j, q)*cC0(p, v, q) for q in range(nP))
@table(nP, 2, nP)
def cC(i: Nat, v: Nat, j: Nat) -> Real:
    return sum(cP(i, p)*cC1(j, v, p) for p in range(nP))-(kap(v)+the(v)/0.045)*sum(cA(i, k)*cA(j, k) for k in range(nP))-hfn(v, i, j)
assert all(0 < cbe(v) and psd(cN(v), lambda i, j: ((cC(i, v, j) if j < nP else real(0)) if i < nP else bG(v, i-nP, 0) if i == j else real(0))+(cU(i, v, j) if j < nP else real(0))+(cU(j, v, i) if i < nP else real(0))-(cD4(i, v, j) if j <= i else cD4(j, v, i))/(2*pi*cbe(v))) for v in range(2)) #cP
nB = 4*nP
nGen = sz(3)
nGz = sz(4)
nEc = sz(5)
@table(nB)
def xI(a: Nat) -> Nat:
    return a%nP if a//nP < 2 else a//nP-2
@table(nB)
def xJ(a: Nat) -> Nat:
    return a//nP if a//nP < 2 else a%nP
@table(nP, 2, nM)
def hH(i: Nat, c: Nat, P: Nat) -> Real:
    return sum(gE(c, j)*er(1, px(i, j), P) for j in range(nP))
def r1(i: Nat, j: Nat, b: Nat, p: Nat) -> Real:
    return hH(j, b, px(i, p)) if b < 2 else hH(i, b-2, px(j, p))
@table(nP, 4, 4, nP)
def r2(p: Nat, b: Nat, c: Nat, q: Nat) -> Real:
    return sum(gE(b, j)*r1(p, j, c, q) for j in range(nP)) if b < 2 else sum(gE(b-2, j)*r1(j, p, c, q) for j in range(nP))
@table(nP, 4, nB)
def r3(p: Nat, b: Nat, a: Nat) -> Real:
    return sum(gE(a%nP, q)*r2(p, b, a//nP, q) for q in range(nP))
@table(nB, nB)
def r4(a: Nat, b: Nat) -> Real:
    return sum(gE(a%nP, p)*r3(p, a//nP, b) for p in range(nP))
def yd(a: Nat, b: Nat) -> Real: ...
@table(nB, nB)
def yY(a: Nat, b: Nat) -> Real:
    return yd(max(a, b), min(a, b))
@table(nB, nB)
def yR(b: Nat, a: Nat) -> Real:
    return sum(yY(b, c)*r4(a, c) for c in range(nB))
@table(nB, nB)
def yW(a: Nat, b: Nat) -> Real:
    return 2*yY(a, b)-sum(yY(a, c)*yR(b, c) for c in range(nB))
def ed(t: Nat, k: Nat) -> Real: ...
@table(nEc, 5)
def eG(t: Nat, k: Nat) -> Real:
    return exp(ed(t, k)) if k == 1 else ed(t, k)
@table(nEc)
def ew(t: Nat) -> Real:
    return exp(ed(t, 5))
def eW(t: Nat, k: Nat) -> Real:
    return real(1) if k == 0 else ew(t) if k == 1 else real(0)
def eB(t: Nat, k: Nat) -> Real:
    return eG(t, 1)+ew(t) if k == 1 else eG(t, k)
@table(nEc, 5)
def eq(t: Nat, k: Nat) -> Real:
    return xm(eG(t, 0), eG(t, 1), eG(t, 2), eG(t, 3), eG(t, 4), eG(t, k), eB(t, 0), eB(t, 1), eB(t, 2), eB(t, 3), eB(t, 4), eB(t, k), k)
@table(nEc)
def eK(t: Nat) -> Real:
    return eG(t, 1)/(eG(t, 1)+ew(t))
def emx(t: Nat, a: Real, b: Real, c: Real, k: Nat) -> Real:
    return a if k == 0 else eK(t)*ew(t)+eK(t)**2*b if k == 1 else (1-eK(t))*eG(t, k)+eK(t)*c
def eqg(t: Nat, i: Nat, k: Nat) -> Real:
    return xm(eq(t, 0), eq(t, 1), eq(t, 2), eq(t, 3), eq(t, 4), eq(t, k), gG(i, 0), gG(i, 1), gG(i, 2), gG(i, 3), gG(i, 4), gG(i, k), k)
@table(nEc, nP, 5)
def eZ(t: Nat, i: Nat, k: Nat) -> Real:
    return emx(t, eqg(t, i, 0), eqg(t, i, 1), eqg(t, i, k), k)
@table(nEc, nP, 5)
def eGg(t: Nat, i: Nat, k: Nat) -> Real:
    return xm(eG(t, 0), eG(t, 1), eG(t, 2), eG(t, 3), eG(t, 4), eG(t, k), gG(i, 0), gG(i, 1), gG(i, 2), gG(i, 3), gG(i, 4), gG(i, k), k)
def edf(t: Nat, i: Nat, j: Nat, k: Nat) -> Real:
    return eGg(t, i, 0)*eGg(t, j, 0) if k == 0 else eGg(t, i, 1)+eGg(t, j, 1) if k == 1 else eGg(t, i, k)-eGg(t, j, k)
def edm(t: Nat, i: Nat, j: Nat, k: Nat) -> Real:
    return xm(eW(t, 0), eW(t, 1), eW(t, 2), eW(t, 3), eW(t, 4), eW(t, k), edf(t, i, j, 0), edf(t, i, j, 1), edf(t, i, j, 2), edf(t, i, j, 3), edf(t, i, j, 4), edf(t, i, j, k), k)
def xrG(a0: Real, a1: Real, a2: Real, a3: Real, a4: Real) -> Real:
    return a0*xK1(a1, a2**2+a3**2+a4**2)
@table(nEc, 3, nP, nP)
def eT(t: Nat, o: Nat, i: Nat, j: Nat) -> Real:
    return xov(eZ(t, i, 0), eZ(t, i, 1), eZ(t, i, 2), eZ(t, i, 3), eZ(t, i, 4), gG(j, 0), gG(j, 1), gG(j, 2), gG(j, 3), gG(j, 4)) if o == 0 else xD(eZ(t, i, 0), eZ(t, i, 1), eZ(t, i, 2), eZ(t, i, 3), eZ(t, i, 4), gG(j, 0), gG(j, 1), gG(j, 2), gG(j, 3), gG(j, 4)) if o == 1 else xrG(edm(t, i, j, 0), edm(t, i, j, 1), edm(t, i, j, 2), edm(t, i, j, 3), edm(t, i, j, 4))
def eGG(s: Nat, t: Nat, k: Nat) -> Real:
    return xm(eG(s, 0), eG(s, 1), eG(s, 2), eG(s, 3), eG(s, 4), eG(s, k), eG(t, 0), eG(t, 1), eG(t, 2), eG(t, 3), eG(t, 4), eG(t, k), k)
def eWW(s: Nat, t: Nat, k: Nat) -> Real:
    return xm(eW(s, 0), eW(s, 1), eW(s, 2), eW(s, 3), eW(s, 4), eW(s, k), eW(t, 0), eW(t, 1), eW(t, 2), eW(t, 3), eW(t, 4), eW(t, k), k)
def eGd(s: Nat, t: Nat, k: Nat) -> Real:
    return eGG(s, t, 0)*eGG(s, t, 0) if k == 0 else eGG(s, t, 1)+eGG(s, t, 1) if k == 1 else eGG(s, t, k)-eGG(s, t, k)
def eGm(s: Nat, t: Nat, k: Nat) -> Real:
    return xm(eWW(s, t, 0), eWW(s, t, 1), eWW(s, t, 2), eWW(s, t, 3), eWW(s, t, 4), eWW(s, t, k), eGd(s, t, 0), eGd(s, t, 1), eGd(s, t, 2), eGd(s, t, 3), eGd(s, t, 4), eGd(s, t, k), k)
@table(nEc, nEc)
def eRR(s: Nat, t: Nat) -> Real:
    return xrG(eGm(s, t, 0), eGm(s, t, 1), eGm(s, t, 2), eGm(s, t, 3), eGm(s, t, 4))
def eqq(s: Nat, t: Nat, k: Nat) -> Real:
    return xm(eq(s, 0), eq(s, 1), eq(s, 2), eq(s, 3), eq(s, 4), eq(s, k), eq(t, 0), eq(t, 1), eq(t, 2), eq(t, 3), eq(t, 4), eq(t, k), k)
def eqm(r: Nat, s: Nat, t: Nat, k: Nat) -> Real:
    return emx(r, eqq(s, t, 0), eqq(s, t, 1), eqq(s, t, k), k)
@table(nEc, nEc)
def eD1(s: Nat, t: Nat) -> Real:
    return eqq(s, t, 0)*xK0(eK(s)*ew(s)+eK(t)*ew(t)+(eK(s)-eK(t))**2*eqq(s, t, 1), xd2(eqm(s, s, t, 0), eqm(s, s, t, 1), eqm(s, s, t, 2), eqm(s, s, t, 3), eqm(s, s, t, 4), eqm(t, s, t, 0), eqm(t, s, t, 1), eqm(t, s, t, 2), eqm(t, s, t, 3), eqm(t, s, t, 4)))
def sig(l: Nat) -> Real:
    return 0.004999 if l < 2 else 0.395
def ewt(p: Nat) -> Real:
    return 1/sig(min(p, 2))-1/(4*sig(2))
def ewo(o: Nat, p: Nat) -> Real:
    return ewt(p)/(2*pi) if o == 0 else 0.045/(4*sig(2))
@table(nP, nP, 2)
def eWt(i: Nat, j: Nat, o: Nat) -> Real:
    return sum(ewo(o, p)*gE(p, i)*gE(p, j) for p in range(nP))
def eset(t: Nat) -> Nat: ...
def eQ1(s: Nat, t: Nat) -> Real:
    return sum(eWt(i, j, 0)*xD(eZ(s, i, 0), eZ(s, i, 1), eZ(s, i, 2), eZ(s, i, 3), eZ(s, i, 4), eZ(t, j, 0), eZ(t, j, 1), eZ(t, j, 2), eZ(t, j, 3), eZ(t, j, 4)) for i in range(nP) for j in range(nP))+sum(eWt(i, j, 1)*xov(eZ(s, i, 0), eZ(s, i, 1), eZ(s, i, 2), eZ(s, i, 3), eZ(s, i, 4), eZ(t, j, 0), eZ(t, j, 1), eZ(t, j, 2), eZ(t, j, 3), eZ(t, j, 4)) for i in range(nP) for j in range(nP))
@table(nEc, nEc)
def eQ2(s: Nat, t: Nat) -> Real:
    return eQ1(s, t) if t <= s and eset(s) == eset(t) else real(0)
def eQ3(s: Nat, t: Nat) -> Real:
    return (eQ2(s, t) if t <= s else eQ2(t, s)) if eset(s) == eset(t) else eQ1(s, t)
def ck(g: Nat) -> Nat: ...
def go(k: Nat) -> Nat: ...
def gK(k: Nat) -> Nat: ...
def ne(k: Nat) -> Nat: ...
def eo(k: Nat) -> Nat: ...
def nr(k: Nat, p: Nat) -> Nat: ...
def pJ0(k: Nat, p: Nat, s: Nat) -> Nat: ...
@table(11, nP, nP)
def pJ(k: Nat, p: Nat, s: Nat) -> Nat:
    return pJ0(k, p, s)%nP
def zc0(g: Nat, p: Nat, s: Nat) -> Real: ...
@table(nGen, nP, nP)
def zc(g: Nat, p: Nat, s: Nat) -> Real:
    return zc0(g, p, s)
def zd(g: Nat, t: Nat) -> Real: ...
def zv(g: Nat, a: Nat) -> Real: ...
def zU0(g: Nat, i: Nat, j: Nat) -> Real: ...
@table(nGen, nP, nP)
def zU(g: Nat, i: Nat, j: Nat) -> Real:
    return zU0(g, i, j)
def zL(g: Nat, a: Nat) -> Real: ...
def zC0(k: Nat, s: Nat, i: Nat, j: Nat) -> Real: ...
@table(11, 2, nP, nP)
def zC(k: Nat, s: Nat, i: Nat, j: Nat) -> Real:
    return zC0(k, s, max(i, j), min(i, j))
def zM0(k: Nat, s: Nat, i: Nat, j: Nat) -> Real: ...
def zM(k: Nat, s: Nat, i: Nat, j: Nat) -> Real:
    return zM0(k, s, max(i, j), min(i, j))
@table(nGz, 3, nP, nP)
def zT(g: Nat, o: Nat, i: Nat, j: Nat) -> Real:
    return sum(zd(g, t)*eT(eo(ck(g))+t, o, i, j) for t in range(ne(ck(g))))
@table(nGz, 3, nP, nP)
def z1(g: Nat, o: Nat, j: Nat, i: Nat) -> Real:
    return sum(gE(j, p)*zT(g, o, i, p) for p in range(nP))
@table(nGz, 3, nP, nP)
def z2(g: Nat, o: Nat, i: Nat, j: Nat) -> Real:
    return sum(gE(i, p)*z1(g, o, j, p) for p in range(nP))
def zz(g: Nat, o: Nat, i: Nat, j: Nat) -> Real:
    return real(0) if ne(ck(g)) == 0 else z2(g, o, i, j)
@table(nP, nP)
def zDe(i: Nat, j: Nat) -> Real:
    return gD(i, j)/(2*pi)+0.045*dlt(i, j)
def zDi(i: Nat, j: Nat) -> Real: ...
@table(nGz, nP, nP)
def zB(g: Nat, p: Nat, i: Nat) -> Real:
    return z2(g, 1, p, i)/(2*pi)+0.045*z2(g, 0, p, i)
@table(nGz, nP, nP)
def zX(g: Nat, p: Nat, i: Nat) -> Real:
    return sum(zB(g, p, j)*zDi(i, j) for j in range(nP))
@table(nGz, nP, nP)
def zXB(g: Nat, p: Nat, i: Nat) -> Real:
    return zB(g, p, i)-sum(zX(g, p, j)*zDe(i, j) for j in range(nP))
def zTC(g: Nat, h: Nat) -> Real:
    return sum(ewt(p)*0.045*sum(z2(g, 0, p, i)*z2(h, 0, p, i) for i in range(nP))-(sum(zX(h, p, i)*zB(g, p, i) for i in range(nP))+sum(zX(g, p, i)*zXB(h, p, i) for i in range(nP)))/sig(min(p, 2)) for p in range(nP))+sum(zd(g, s)*(eQ3(eo(ck(g))+s, eo(ck(h))+t)+eD1(eo(ck(g))+s, eo(ck(h))+t)/(8*pi*sig(2)))*zd(h, t) for s in range(ne(ck(g))) for t in range(ne(ck(h))))
@table(nGen, nP, nP)
def zp1(g: Nat, j: Nat, p: Nat) -> Real:
    return sum(zc(g, p, s)*gSe(j, pJ(ck(g), p, s)) for s in range(nr(ck(g), p)))
@table(nGen, nP, nP)
def zm(g: Nat, i: Nat, j: Nat) -> Real:
    return sum(gSe(i, p)*zp1(g, j, p) for p in range(nP))+zz(g, 0, i, j)+sum((zv(g, a) if xI(a) == i and xJ(a) == j else real(0)) for a in range(nB))
def zb(g: Nat, a: Nat) -> Real:
    return real(0) if 2*nP <= a and a%nP < 2 else zm(g, xI(a), xJ(a))
@table(nGen, nP, nP)
def zCU(g: Nat, i: Nat, j: Nat) -> Real:
    return (real(0) if j < 2 else sum(zU(g, k, j)*zC(ck(g), 0, k, i) for k in range(nP)))+(real(0) if i < 2 else sum(zU(g, i, k)*zC(ck(g), 1, k, j) for k in range(nP)))
@table(nGen, nP, nP)
def zRm(g: Nat, i: Nat, j: Nat) -> Real:
    return zm(g, i, j)-zCU(g, i, j)-((zb(g, j*nP+i) if j < 2 else real(0))+(zb(g, (2+i)*nP+j) if i < 2 else real(0)))
@table(nGen, 4, nP)
def zr1(g: Nat, b: Nat, q: Nat) -> Real:
    return sum(zc(g, p, s)*r1(p, pJ(ck(g), p, s), b, q) for p in range(nP) for s in range(nr(ck(g), p)))
@table(nGen, nB)
def zr2(g: Nat, a: Nat) -> Real:
    return sum(gE(a%nP, q)*zr1(g, a//nP, q) for q in range(nP))+zz(g, 2, xI(a), xJ(a))
@table(nGen, nB)
def zr3(g: Nat, a: Nat) -> Real:
    return zr2(g, a)+sum(zv(g, c)*r4(c, a) for c in range(nB))
@table(nGen, nB)
def zG(g: Nat, b: Nat) -> Real:
    return zb(g, b)-sum(yY(b, c)*zr3(g, c) for c in range(nB))
@table(nP, nP, nGen)
def zrr(q: Nat, t: Nat, g: Nat) -> Real:
    return sum(zc(g, p, s)*er(1, px(p, q), px(pJ(ck(g), p, s), pJ(ck(g), q, t))) for p in range(nP) for s in range(nr(ck(g), p))) if t < nr(ck(g), q) else real(0)
def zzr(g: Nat, h: Nat) -> Real:
    return real(0) if ne(ck(g)) == 0 else sum(zc(h, p, s)*zT(g, 2, p, pJ(ck(h), p, s)) for p in range(nP) for s in range(nr(ck(h), p)))
def zR1(g: Nat, h: Nat) -> Real:
    return sum(zc(h, p, s)*zrr(p, s, g) for p in range(nP) for s in range(nr(ck(h), p)))+zzr(g, h)+zzr(h, g)+sum(zd(g, s)*eRR(eo(ck(g))+s, eo(ck(h))+t)*zd(h, t) for s in range(ne(ck(g))) for t in range(ne(ck(h))))+sum(zv(h, a)*zr3(g, a) for a in range(nB))+sum(zv(g, a)*zr2(h, a) for a in range(nB))
def zR2(g: Nat, h: Nat) -> Real:
    return zR1(g, h)+(sum(zCU(g, i, j)*zU(h, i, j) for i in range(nP) for j in range(nP))+10000000*sum(zRm(g, i, j)*zRm(h, i, j) for i in range(nP) for j in range(nP))+(2*zTC(g, h) if 0 < ne(ck(g)) else real(0)))
@table(nGen, nGen)
def zR(g: Nat, h: Nat) -> Real:
    return zR2(g, h) if ck(g) == ck(h) else real(0)
@table(nGen, nB)
def zGG(g: Nat, b: Nat) -> Real:
    return 2*zG(g, b)-sum(zR(g, go(ck(g))+m)*zL(go(ck(g))+m, b) for m in range(gK(ck(g))))
def cf(k: Nat, j: Nat) -> Nat: ...
def cpi(k: Nat, a: Nat) -> Nat: ...
def cod(k: Nat, a: Nat) -> Nat: ...
def csg(k: Nat, a: Nat) -> Real:
    return real(0) if cod(k, a) == 0 else real(1) if cod(k, a) == 1 else -real(1)
assert all(ck(go(k)+m) == k for k in range(11) for m in range(gK(k))) #ck
assert all(cpi(k, a) < nB and ((cod(k, a) == 0 and ((xI(a) < 2 and (xI(a) == cf(k, 1) or xI(a) == cf(k, 2))) or (xJ(a) < 2 and xJ(a) == cf(k, 3)))) or (cod(k, a) == 1 and xI(cpi(k, a)) == xI(a) and xJ(cpi(k, a)) == xJ(a)) or (cod(k, a) == 2 and cf(k, 0) == 1 and xI(cpi(k, a)) == xJ(a) and xJ(cpi(k, a)) == xI(a))) for k in range(11) for a in range(nB)) #cod
assert all(psd(nP, lambda i, j: zC(k, s, i, j)) for k in range(11) for s in range(2)) #zC
assert all(psd(nB, lambda a, b: yW(a, b)+sum(zL(go(k)+m, a)*zGG(go(k)+m, b) for m in range(gK(k)))-(zM(k, a//nP, a%nP, b%nP) if a//nP == b//nP else real(0))+1000000000000000*(dlt(a, b)-(csg(k, a) if cpi(k, a) == b else real(0)))) for k in range(11)) #zP
def cs(o: Nat, a: Nat, b: Nat, c: Nat) -> Nat: ...
def hv(k: Nat, s: Nat, l: Nat) -> Real:
    return 0.5 if cf(k, 4) == 1 and s == 1 and l == 2 else real(1)
def oF(k: Nat, s: Nat, l: Nat, i: Nat, j: Nat) -> Real:
    return (zM(k, 2*s+l, i, j) if l < 2 else -hv(k, s, l)*zC(k, s, i, j))-hv(k, s, l)*0.0000001*dlt(i, j)
def oS(k: Nat, s: Nat, l: Nat) -> Real:
    return hv(k, s, l)*(sig(l) if 0 < ne(k) else real(0))
def oFs(k: Nat, l: Nat, i: Nat, j: Nat) -> Real:
    return 0.5*(oF(k, 0, l, i, j)+oF(k, 1, l, i, j))
def oSs(k: Nat, l: Nat) -> Real:
    return 0.5*(oS(k, 0, l)+oS(k, 1, l))
def od(s: Nat, a: Nat, b: Nat, c: Nat, e: Nat, l: Nat) -> Real: ...
def vE0() -> Real: ...
vE = vE0()
def vL0(i: Nat, j: Nat) -> Real: ...
def vL(i: Nat, j: Nat) -> Real:
    return vL0(max(i, j), min(i, j))
def ov(a: Nat, b: Nat, c: Nat, e: Nat) -> Nat:
    return 0 if a+b == 1 and c+e == 1 else 1
assert all(cs(o, a, b, c) < 11 for o in range(3) for a in range(3) for b in range(3) for c in range(3)) #cs
assert all(cf(cs(0, a, b, c), 4) == 0 and cf(cs(2, a, b, c), 4) == 0 and (cf(cs(0, a, b, c), j+1) == a or cf(cs(0, a, b, c), j+1) == 2) and cf(cs(2, a, b, c), j+1) == 2 for a in range(3) for b in range(3) for c in range(3) for j in range(3)) #css
def cu(a: Nat, b: Nat, c: Nat, j: Nat) -> Nat:
    return cf(cs(1, a, b, c), j)
assert all(cs(1, a, b, c) == cs(1, b, a, c) and cu(a, b, c, 0) == 0 and (cu(a, b, c, 1) == a or cu(a, b, c, 1) == b or cu(a, b, c, 1) == 2) and (cu(a, b, c, 2) == a or cu(a, b, c, 2) == b or cu(a, b, c, 2) == 2) and (cu(a, b, c, 3) == c or cu(a, b, c, 3) == 2) and (cu(a, b, c, 4) == 0 or (gK(cs(1, a, b, c)) == 1 and a != b and (a == 2 or b == 2))) for a in range(3) for b in range(3) for c in range(3)) #cud
def ok2(a: Nat, b: Nat) -> Nat:
    return 1 if a != b or a == 2 else 0
assert all(od(0, a, b, c, e, 2) <= -kap(ov(a, b, c, e)) and oSs(cs(0, b, c, e), a)+oSs(cs(0, a, c, e), b)+oS(cs(1, a, b, e), 0, c)+oS(cs(1, a, b, c), 0, e) <= the(ov(a, b, c, e)) and psd(nP, lambda i, j: hfn(ov(a, b, c, e), i, j)+(oFs(cs(0, b, c, e), a, i, j)+oFs(cs(0, a, c, e), b, i, j)+oF(cs(1, a, b, e), 0, c, i, j)+oF(cs(1, a, b, c), 0, e, i, j)-(real(1) if a+b == 1 and c+e == 1 else real(0))*vL(i, j))+dlt(i, j)*((real(1000000000000000) if i < 2 and (i == a or i == b) else real(0))-od(0, a, b, c, e, min(i, 2)))) for a in range(3) for b in range(3) for c in range(3) for e in range(3) for w in range(ok2(a, b)*ok2(c, e))) #ou
assert all(od(1, a, b, c, e, 2) <= -kap(1) and oSs(cs(2, a, b, c), e)+oS(cs(1, b, c, e), 1, a)+oS(cs(1, a, c, e), 1, b)+oS(cs(1, a, b, e), 1, c) <= the(1) and psd(nP, lambda i, j: hfn(1, i, j)+(oFs(cs(2, a, b, c), e, i, j)+oF(cs(1, b, c, e), 1, a, i, j)+oF(cs(1, a, c, e), 1, b, i, j)+oF(cs(1, a, b, e), 1, c, i, j))+dlt(i, j)*((real(1000000000000000) if i < 2 and i == e else real(0))-od(1, a, b, c, e, min(i, 2)))) for a in range(3) for b in range(3) for c in range(3) for e in range(3) for w in range(ok2(a, b)*ok2(a, c)*ok2(b, c))) #od
assert all(vE <= od(0, b, c, l, m, a)+od(0, a, c, l, m, b)+od(0, a, b, l, m, c)+od(1, a, b, c, m, l)+od(1, a, b, c, l, m) for a in range(3) for b in range(3) for c in range(3) for l in range(3) for m in range(3) for w in range(ok2(a, b)*ok2(a, c)*ok2(b, c)*ok2(l, m))) #oE
def usz(k: Nat) -> Nat: ...
uN = usz(0)
uNu = usz(1)
uNd = usz(2)
assert 2 <= nP #nP2
@table(2, nP, nP)
def Fq0(o: Nat, p: Nat, q: Nat) -> Real:
    return gF(p, q) if o == 0 else xov(cqf(p, 0), cqf(p, 1), cqf(p, 2), cqf(p, 3), cqf(p, 4), cqf(q, 0), cqf(q, 1), cqf(q, 2), cqf(q, 3), cqf(q, 4))
@table(nP, 2, nP)
def Fq1(j: Nat, o: Nat, p: Nat) -> Real:
    return sum(gE(j, q)*Fq0(o, p, q) for q in range(nP))
@table(nP, 2, nP)
def Fq2(i: Nat, o: Nat, j: Nat) -> Real:
    return sum(gE(i, p)*Fq1(j, o, p) for p in range(nP))
@table(nP, nP)
def Ffin(i: Nat, j: Nat) -> Real:
    return Fq2(i, 0, j)-20*(Fq2(i, 1, j)-sum(Fq2(i, 0, k)*Fq2(j, 0, k) for k in range(nP)))
def uDn0(d: Nat, p: Nat) -> Real: ...
@table(6, nP)
def uDn(d: Nat, p: Nat) -> Real:
    return uDn0(d, p)
def uO0(o: Nat, p: Nat, q: Nat) -> Real:
    return gS(p, q) if o == 0 else gH(p, q) if o == 1 else gF(p, q)
@table(3, nP, nP+6)
def uO1(o: Nat, p: Nat, b: Nat) -> Real:
    return uO0(o, p, b) if b < nP else sum(uDn(b-nP, q)*uO0(o, p, q) for q in range(nP))
@table(3, nP+6, nP+6)
def uO(o: Nat, a: Nat, b: Nat) -> Real:
    return uO1(o, a, b) if a < nP else sum(uDn(a-nP, q)*uO1(o, q, b) for q in range(nP))
@table(nP, nP+6)
def uSe(i: Nat, a: Nat) -> Real:
    return gSe(i, a) if a < nP else sum(uDn(a-nP, q)*gSe(i, q) for q in range(nP))
@table(nP, nM, 6)
def uX0(p: Nat, Q: Nat, d: Nat) -> Real:
    return sum(uDn(d, q)*er(0, px(q, p), Q) for q in range(nP))
def uX1(Q: Nat, d: Nat, p: Nat) -> Real:
    return uX0(p, Q, d)
@table(nM, 6, 6)
def uX2(Q: Nat, d: Nat, b: Nat) -> Real:
    return sum(uDn(b, q)*uX1(Q, d, q) for q in range(nP))
def uX(Q: Nat, d: Nat, b: Nat) -> Real:
    return uX1(Q, d, b) if b < nP else uX2(Q, d, b-nP)
@table(6, nP+6, 6, nP)
def uY1(e: Nat, a: Nat, d: Nat, p: Nat) -> Real:
    return sum(uDn(d, q)*uX(px(q, p), e, a) for q in range(nP))
@table(6, nP+6, 6, nP+6)
def uY(e: Nat, a: Nat, d: Nat, b: Nat) -> Real:
    return uY1(e, a, d, b) if b < nP else sum(uDn(b-nP, q)*uY1(e, a, d, q) for q in range(nP))
def uE1(a: Nat, b: Nat, c: Nat, d: Nat) -> Real:
    return (er(0, px(a, b), px(c, d)) if c < nP else uX(px(a, b), c-nP, d)) if a < nP else uX(px(c, d), a-nP, b) if c < nP else uY(a-nP, b, c-nP, d)
def uE(a: Nat, b: Nat, c: Nat, d: Nat) -> Real:
    return uE1(max(a, b), min(a, b), max(c, d), min(c, d))
def ud2(a: Nat, b: Nat, i: Nat, j: Nat) -> Real:
    return uO(0, a, i)*uO(0, b, j)-uO(0, a, j)*uO(0, b, i)
def uw2(a: Nat, b: Nat, i: Nat, j: Nat) -> Real:
    return uE(a, i, b, j)-uE(a, j, b, i)
def ux3(o: Nat, a: Nat, b: Nat, c: Nat, i: Nat, j: Nat, k: Nat) -> Real:
    return ud2(a, b, i, j)*uO(o, c, k)+ud2(a, b, j, k)*uO(o, c, i)+ud2(a, b, k, i)*uO(o, c, j)
def ut3(a: Nat, b: Nat, c: Nat, i: Nat, j: Nat, k: Nat) -> Real:
    return uw2(a, b, i, j)*uO(0, c, k)+uw2(a, b, j, k)*uO(0, c, i)+uw2(a, b, k, i)*uO(0, c, j)
def uf3(o: Nat, a: Nat, b: Nat, c: Nat, i: Nat, j: Nat, k: Nat) -> Real:
    return ux3(0, a, b, c, i, j, k) if o == 0 else ux3(o, a, b, c, i, j, k)+ux3(o, b, c, a, i, j, k)+ux3(o, c, a, b, i, j, k)+(ut3(a, b, c, i, j, k)-ut3(a, c, b, i, j, k)+ut3(b, c, a, i, j, k) if o == 1 else real(0))
def uf2(o: Nat, a: Nat, b: Nat, i: Nat, j: Nat) -> Real:
    return ud2(a, b, i, j) if o == 0 else uO(o, a, i)*uO(0, b, j)-uO(o, a, j)*uO(0, b, i)+uO(0, a, i)*uO(o, b, j)-uO(0, a, j)*uO(o, b, i)+(uw2(a, b, i, j) if o == 1 else real(0))
def uv(p: Nat, q: Nat, d: Nat, e: Nat, l: Nat, m: Nat, s0: Real, s1: Real, s2: Real, s3: Real) -> Real:
    return uE(p, q, d, l)*s0+uE(p, q, e, m)*s1-uE(p, q, d, m)*s2-uE(p, q, e, l)*s3
def uud(a: Nat, b: Nat, c: Nat, d: Nat, e: Nat, i: Nat, j: Nat, k: Nat, l: Nat, m: Nat) -> Real:
    s0 = uO(0, e, m)
    s1 = uO(0, d, l)
    s2 = uO(0, e, l)
    s3 = uO(0, d, m)
    return ud2(b, c, j, k)*uv(a, i, d, e, l, m, s0, s1, s2, s3)+ud2(b, c, k, i)*uv(a, j, d, e, l, m, s0, s1, s2, s3)+ud2(b, c, i, j)*uv(a, k, d, e, l, m, s0, s1, s2, s3)+ud2(c, a, j, k)*uv(b, i, d, e, l, m, s0, s1, s2, s3)+ud2(c, a, k, i)*uv(b, j, d, e, l, m, s0, s1, s2, s3)+ud2(c, a, i, j)*uv(b, k, d, e, l, m, s0, s1, s2, s3)+ud2(a, b, j, k)*uv(c, i, d, e, l, m, s0, s1, s2, s3)+ud2(a, b, k, i)*uv(c, j, d, e, l, m, s0, s1, s2, s3)+ud2(a, b, i, j)*uv(c, k, d, e, l, m, s0, s1, s2, s3)
def uu(u: Nat, k: Nat) -> Nat: ...
def udn(u: Nat, k: Nat) -> Nat: ...
def usu(s: Nat) -> Nat: ...
def usd(s: Nat) -> Nat: ...
def uB0(j: Nat, s: Nat) -> Real: ...
@table(nK, uN)
def uB(j: Nat, s: Nat) -> Real:
    return uB0(j, s)
@table(uNu, uNu, 3)
def uTu(u: Nat, v: Nat, o: Nat) -> Real:
    return uf3(o, uu(u, 0), uu(u, 1), uu(u, 2), uu(v, 0), uu(v, 1), uu(v, 2))
@table(uNd, uNd, 3)
def uTd(u: Nat, v: Nat, o: Nat) -> Real:
    return uf2(o, udn(u, 0), udn(u, 1), udn(v, 0), udn(v, 1))
def uP(o: Nat, s: Nat, t: Nat) -> Real:
    return uTu(usu(s), usu(t), o)*uTd(usd(s), usd(t), 0)+uTu(usu(s), usu(t), 0)*uTd(usd(s), usd(t), o)
def uH(s: Nat, t: Nat) -> Real:
    return uP(1, s, t)+uud(uu(usu(s), 0), uu(usu(s), 1), uu(usu(s), 2), udn(usd(s), 0), udn(usd(s), 1), uu(usu(t), 0), uu(usu(t), 1), uu(usu(t), 2), udn(usd(t), 0), udn(usd(t), 1))
@table(uN//2+1, uN+2)
def uHt(r: Nat, c: Nat) -> Real:
    return uH(r, c) if c <= r else uH(uN-r, uN+1-c)
def uel(o: Nat, s: Nat, t: Nat) -> Real:
    return uTu(usu(s), usu(t), 0)*uTd(usd(s), usd(t), 0) if o == 0 else uP(2, s, t) if o == 2 else uHt(s, t) if 2*s <= uN else uHt(uN-s, uN+1-t)
@table(uN, 3, nK)
def uW(s: Nat, o: Nat, j: Nat) -> Real:
    return sum(uB(j, t)*uel(o, s, t) for t in range(s))
@table(3, nK, nK)
def uM(o: Nat, i: Nat, j: Nat) -> Real:
    return sum(uB(i, s)*uW(s, o, j)+uB(j, s)*uW(s, o, i)+uB(i, s)*uB(j, s)*uel(o, s, s) for s in range(uN))
def uc2(a: Nat, b: Nat) -> Real:
    return uSe(0, a)*uSe(1, b)-uSe(0, b)*uSe(1, a)
@table(nP, uN)
def uC1(p: Nat, s: Nat) -> Real:
    return (uSe(p, uu(usu(s), 0))*uc2(uu(usu(s), 1), uu(usu(s), 2))+uSe(p, uu(usu(s), 1))*uc2(uu(usu(s), 2), uu(usu(s), 0))+uSe(p, uu(usu(s), 2))*uc2(uu(usu(s), 0), uu(usu(s), 1)))*uc2(udn(usd(s), 0), udn(usd(s), 1))
@table(nK, nP)
def uC(j: Nat, p: Nat) -> Real:
    return sum(uB(j, s)*uC1(p, s) for s in range(uN))
def nG() -> Nat: ...
def rn(y: Nat) -> Nat: ...
def rg(y: Nat, a: Nat) -> Real: ...
def rix(s: Nat, a: Nat, b: Nat) -> Nat: ...
def rs(g: Nat) -> Nat: ...
def rbox(g: Nat, y: Nat, u: Nat) -> Real: ...
def rm(g: Nat, k: Nat) -> Real: ...
def rT0(g: Nat, y: Nat, j: Nat, p: Nat) -> Real: ...
def rB(s: Nat) -> Real:
    return -0.025936 if s == 0 else 0.067467
@table(3, nP, nP)
def rM(o: Nat, i: Nat, j: Nat) -> Real:
    return dlt(i, j) if o == 0 else (vL(i, j) + 1.4 * Ffin(i, j) + vE * dlt(i, j) if o == 1 else Ffin(i, j))
@table(3, nK, nP)
def rMC(o: Nat, j: Nat, p: Nat) -> Real:
    return sum(uC(j, q) * rM(o, q, p) for q in range(nP))
@table(3, nK, nK)
def rR(o: Nat, i: Nat, j: Nat) -> Real:
    return uM(o, i, j) - sum(rMC(o, i, p) * uC(j, p) for p in range(nP))
def rD(k: Nat, i: Nat, j: Nat) -> Real:
    return rR(1, i, j) - 1.4 * rR(2, i, j) - vE * rR(0, i, j) if k == 0 else (rR(0, i, j) if k == 1 else rR(2, i, j) + 0.05 * rR(0, i, j))
@table(nG(), 2, nK, nP)
def rT(g: Nat, y: Nat, j: Nat, p: Nat) -> Real:
    return rT0(g, y, j, p) if y * rs(g) == 0 else real(0)
def rz(g: Nat, w: Nat, y: Nat) -> Real:
    return rbox(g, y, w % 2 if y == 0 else w // 2)
def rc(g: Nat, w: Nat, y: Nat, k: Nat) -> Real:
    return (real(1) if k == 0 else (vE - 0.07 - rz(g, w, 0) if k == 1 else 1.4)) if y == 0 else (real(0) if k == 0 else (-0.05 - rz(g, w, 1) if k == 1 else real(1)))
def ra(g: Nat, w: Nat, k: Nat) -> Real:
    return rm(g, 0) * rc(g, w, 0, k) + rm(g, 1) * rc(g, w, 1, k) + (rB(rs(g)) if k == 1 else real(0)) - (rm(g, 2) * rc(g, w, 0, k) - rs(g) * rc(g, w, 1, k)) ** 2 / rc(g, w, 0, k)
@table(nG(), 4, 2, 2, nK, nK)
def rW(g: Nat, w: Nat, y: Nat, z: Nat, i: Nat, j: Nat) -> Real:
    return sum(rc(g, w, y, k) * rc(g, w, z, k) / ra(g, w, k) * rD(k, i, j) for k in range(3)) + real(y) * z * (uM(1, i, j) - rz(g, w, 0) * uM(0, i, j))
@table(nG(), 4, 2, nK, nP)
def rU(g: Nat, w: Nat, y: Nat, i: Nat, p: Nat) -> Real:
    return 2 * (rMC(y + 1, i, p) - rz(g, w, y) * rMC(0, i, p)) - sum(rW(g, w, y, z, i, j) * rT(g, z, j, p) for z in range(2) for j in range(nK))
def rQ(g: Nat, w: Nat, y: Nat, i: Nat, j: Nat) -> Real:
    return rM(y + 1, i, j) - rz(g, w, y) * rM(0, i, j)
def rX(g: Nat, w: Nat, i: Nat, j: Nat) -> Real:
    return rm(g, 0) * rQ(g, w, 0, i, j) + rm(g, 1) * rQ(g, w, 1, i, j) + rB(rs(g)) * rM(0, i, j) + sum(rT(g, y, k, i) * rU(g, w, y, k, j) for y in range(2) for k in range(nK))
def rY(g: Nat, w: Nat, i: Nat, j: Nat) -> Real:
    return 2 * (rm(g, 2) * rQ(g, w, 0, i, j) - rs(g) * rQ(g, w, 1, i, j))
def rZ(z: Real, i: Nat, j: Nat) -> Real:
    return rM(1, i, j) - z * rM(0, i, j) + (real(100000) if i == 2 and j == 2 else real(0))
assert all(0 < rc(g, w, 0, k) and 0 < ra(g, w, k) for g in range(nG()) for w in range(4) for k in range(3)) #r1
assert all(psd(nP + nP, lambda i, j: (rX(g, w, i, j) if j < nP else real(0)) if i < nP else (rY(g, w, i - nP, j) if j < nP else rZ(rz(g, w, 0), i - nP, j - nP))) for g in range(nG()) for w in range(4)) #r2
assert all(rix(s, a, b) < nG() and rs(rix(s, a, b)) == s and rbox(rix(s, a, b), 0, 0) <= rg(0, a) and rg(0, a + 1) <= rbox(rix(s, a, b), 0, 1) and rbox(rix(s, a, b), 1, 0) <= rg(1, b) and rg(1, b + 1) <= rbox(rix(s, a, b), 1, 1) for s in range(2) for a in range(rn(0) + 1) for b in range(rn(1) + 1)) #r3
assert psd(nP, lambda i, j: rZ(rg(0, rn(0) + 1), i, j)) and psd(nP, lambda i, j: rM(1, i, j) - rg(0, 0) * rM(0, i, j)) #r4
assert 0 < nK and 2 < nP and rg(0, 0) < vE - 0.07 and rg(0, rn(0) + 1) < vE - 0.07 and rg(1, 0) <= 0 and 5 <= rg(1, rn(1) + 1) and 0 < uM(0, 0, 0) and uM(1, 0, 0) < rg(0, rn(0) + 1) * uM(0, 0, 0) #r5
```

## Proof

Comments that start with `-->` or `/->` are Lean's own output: what is new in the first goal and its hypotheses before the next tactic, apart from very long entries. In them, … is a subterm that hasn't changed since that goal or hypothesis was last shown.

```lean
-- Left out here: 18 repetitive declarations (gA, px, bLH, …, oE).
lemma Facts.nP2 (h : Facts) :   ((2 : ℕ) ≤ Numerics.«nP») := h.2.2.2.2.2.2.2.2.2.2.2.2.2.2.2.2.2.2.1

-- Left out here: 7 repetitive declarations (r1, r2, r3, …, ext_lin).
section
noncomputable section
open MeasureTheory Finset Real Filter Topology Asymptotics
namespace Z
section
variable {X : Type} [MeasureSpace X]
lemma exJ : ∃ L : (X → ℝ) →ₗ[ℝ] ℝ, ∀ f : X → ℝ, Integrable f → L f = ∫ x, f x :=
  ext_lin _ _ (integrable_zero _ _ _) (fun _ _ a b => ⟨a.add b, integral_add a b⟩) (fun c _ h => ⟨h.smul c, integral_smul c _⟩)
@[irreducible] def J : (X → ℝ) →ₗ[ℝ] ℝ := exJ.choose
lemma J_eq {f : X → ℝ} (h : Integrable f) : J f = ∫ x, f x := by unfold J; exact exJ.choose_spec f h
def ip (w : X → ℝ) : BF (X → ℝ) := LinearMap.mk₂ ℝ (fun f g => J (w*(f*g))) (by simp [mul_add, add_mul]) (by simp) (by simp [mul_add]) (by simp)
lemma ip_def (w f g : X → ℝ) : ip w f g = J (w*(f*g)) := rfl
lemma ip_comm (w f g : X → ℝ) : ip w f g = ip w g f := by simp [ip_def, mul_comm]
def HI (f : X → ℝ) (a : ℝ) : Prop := Integrable f ∧ ∫ x, f x = a
variable {f g : X → ℝ} {a b : ℝ}
lemma HI.J (h : HI f a) : J f = a := (J_eq h.1).trans h.2
lemma hiJ (h : Integrable f) : HI f (J f) := ⟨h, (J_eq h).symm⟩
lemma HI.add (h : HI f a) (k : HI g b) : HI (fun x => f x+g x) (a+b) := ⟨h.1.add k.1, by rw [integral_add h.1 k.1, h.2, k.2]⟩
lemma HI.sub (h : HI f a) (k : HI g b) : HI (fun x => f x-g x) (a-b) := ⟨h.1.sub k.1, by rw [integral_sub h.1 k.1, h.2, k.2]⟩
lemma HI.mul (h : HI f a) (c : ℝ) : HI (fun x => c*f x) (c*a) := ⟨h.1.const_mul c, by rw [integral_const_mul, h.2]⟩
lemma HI.sum {ι : Type} (s : Finset ι) {f : ι → X → ℝ} {a : ι → ℝ} (h : ∀ i ∈ s, HI (f i) (a i)) : HI (fun x => ∑ i ∈ s, f i x) (∑ i ∈ s, a i) := …  -- left out, as it's much like another proof
lemma HI.cg (h : HI f a) (e : ∀ x, g x = f x) (k : b = a) : HI g b := by rwa [funext e, k]
lemma HI.le (h : HI f a) (k : HI g b) (e : ∀ x, f x ≤ g x) : a ≤ b := by rw [← h.2, ← k.2]; exact integral_mono h.1 k.1 e
lemma HI.nna (h : HI f a) (e : ∀ᵐ x, 0 ≤ f x) : 0 ≤ a := by rw [← h.2]; exact integral_nonneg_of_ae e
lemma HI.nn (h : HI f a) (e : ∀ x, 0 ≤ f x) : 0 ≤ a := h.nna (.of_forall e)
lemma HI.uq (h : HI f a) (k : HI g b) (e : ∀ x, f x = g x) : a = b := by rw [← h.2, ← k.2, funext e]
lemma HI.prod {f g : Space → ℝ} (h : HI f a) (k : HI g b) : HI (fun p : Space × Space => f p.1*g p.2) (a*b) :=
  ⟨h.1.mul_prod k.1, by rw [← h.2, ← k.2]; exact integral_prod_mul f g⟩
lemma HI.comp {Y : Type} [MeasureSpace Y] (h : HI f a) {T : Y → X} (m : MeasurePreserving T) : HI (fun y => f (T y)) a := …  -- left out, as it's much like another proof
end
section
variable {X : Type} [NormedAddCommGroup X] [NormedSpace ℝ X]
lemma exD (v : X) : ∃ L : (X → ℝ) →ₗ[ℝ] (X → ℝ), ∀ f : X → ℝ, Differentiable ℝ f → L f = fun x => fderiv ℝ f x v :=
  ext_lin _ _ (differentiable_const _) (fun _ _ a b => ⟨a.add b, by ext x; simp [fderiv_add (a x) (b x)]⟩) (fun c _ h => ⟨h.const_smul c, by ext x; simp [fderiv_const_smul (h x)]⟩)
@[irreducible] def Dv (v : X) : (X → ℝ) →ₗ[ℝ] (X → ℝ) := (exD v).choose
variable {f g w w' : X → ℝ}
lemma Dv_eq (h : Differentiable ℝ f) (v x : X) : Dv v f x = fderiv ℝ f x v := by unfold Dv; /-> ⊢ ⋯.choose f x = (fderiv ℝ f x) v -/ rw [(exD v).choose_spec f h]
lemma Dv_line (h : Differentiable ℝ f) (v x : X) : HasDerivAt (fun t : ℝ => f (x+t•v)) (Dv v f x) 0 := by
  rw [Dv_eq h]; /-> ⊢ HasDerivAt (fun t => f (x + t • v)) ((fderiv ℝ f x) v) 0 -/ exact (h x).hasFDerivAt.hasLineDerivAt v
lemma Dv_mul (h : Differentiable ℝ f) (k : Differentiable ℝ g) (v : X) : Dv v (f*g) = Dv v f*g+f*Dv v g := by
  ext x; simp [Dv_eq (h.mul k), Dv_eq h, Dv_eq k, fderiv_mul (h x) (k x)]; /-> x : X  ⊢ f x * (fderiv ℝ g x) v + g x * (fderiv ℝ f x) v = (fderiv ℝ f x) v * g x + f x * (fderiv ℝ g x) v -/ ring
structure Dom (w f : X → ℝ) : Prop where
  s : ContDiff ℝ (⊤:ℕ∞) f
  o : f =O[⊤] w
  d : ∀ v, Dv v f =O[⊤] w
lemma Dom.df (h : Dom w f) : Differentiable ℝ f := h.s.differentiable (by simp)
lemma Dom.cd (h : Dom w f) (v : X) : Continuous (Dv v f) := by
  rw [funext (Dv_eq h.df v)]; /-> ⊢ Continuous[PseudoMetricSpace.toUniformSpace.toTopologicalSpace, _] fun x => (fderiv ℝ f x) v -/ exact (h.s.continuous_fderiv (by simp)).clm_apply continuous_const
lemma Dom.mul (h : Dom w f) (k : Dom w' g) : Dom (w*w') (f*g) :=
  ⟨h.s.mul k.s, h.o.mul k.o, fun v => by rw [Dv_mul h.df k.df]; /-> ⊢ ((Dv v) f * g + f * (Dv v) g) =O[⊤] (w * w') -/ exact ((h.d v).mul k.o).add (h.o.mul (k.d v))⟩
lemma Dom.mono (h : Dom w f) (k : w =O[⊤] w') : Dom w' f := ⟨h.s, h.o.trans k, fun v => (h.d v).trans k⟩
def DomS (w : X → ℝ) : Submodule ℝ (X → ℝ) where
  carrier := {f | Dom w f}
  zero_mem' := ⟨contDiff_const, isBigO_zero _ _, fun v => by rw [map_zero]; /-> ⊢ 0 =O[⊤] w -/ exact isBigO_zero _ _⟩
  add_mem' h k := ⟨h.s.add k.s, h.o.add k.o, fun v => by rw [map_add]; /-> ⊢ ((Dv v) a✝ + (Dv v) b✝) =O[⊤] w -/ exact (h.d v).add (k.d v)⟩
  smul_mem' c _ h := ⟨h.s.const_smul c, h.o.const_mul_left c, fun v => by rw [map_smul]; /-> ⊢ (c • (Dv v) x✝) =O[⊤] w -/ exact (h.d v).const_mul_left c⟩
lemma ibp [MeasureSpace X] [BorelSpace X] [FiniteDimensional ℝ X] [(volume : Measure X).IsAddHaarMeasure] {a : ℝ} (v : X) (hf : Integrable f) (hg : HI g a)
    (h : ∀ x, HasDerivAt (fun t : ℝ => f (x+t•v)) (g x) 0) : a = 0 := by
  have := integral_bilinear_hasLineDerivAt_right_eq_neg_left_of_integrable (μ := volume) (f := fun _ : X => (1:ℝ)) (f' := fun _ => 0) (g := f) (g' := g) (v := v) (B := ContinuousLinearMap.mul ℝ ℝ) (by simp) (by simpa using hg.1) (by simpa using hf) (by intros; exact hasDerivAt_const _ _) (by intros; /-> a✝ : x✝ ∈ tsupport fun x => 1  ⊢ HasLineDerivAt ℝ f (g x✝) x✝ v -/ exact h _)
  --> this : ∫ (x : X), ((ContinuousLinearMap.mul ℝ ℝ) 1) (g x) = -∫ (x : X), ((ContinuousLinearMap.mul ℝ ℝ) 0) (f x)
  simpa [hg.2] using this
end
class Wt (X : Type) [NormedAddCommGroup X] [MeasureSpace X] where
  wt : X → ℝ
  pos : ∀ x, 0 < wt x
  le : ∀ x, wt x ≤ 1
  ct : Continuous wt
  int : Integrable wt
export Wt (wt)
section
variable {X : Type} [NormedAddCommGroup X] [MeasureSpace X] [BorelSpace X] [Wt X] {f g w w' : X → ℝ}
def Dec (f : X → ℝ) : Prop := Continuous f ∧ f =O[⊤] (wt : X → ℝ)
def Pot (w : X → ℝ) : Prop := Integrable fun x => w x*wt x
lemma wt_O : (wt : X → ℝ) =O[⊤] (1 : X → ℝ) := isBigO_of_le _ fun x => by simpa [abs_of_pos (Wt.pos x)] using Wt.le x
lemma Dec.bd (h : Dec f) : ∃ C, ∀ x, |f x| ≤ C := by simpa using isBigO_top.1 (h.2.trans wt_O)
lemma Dec.mulb (h : Dec f) (c : Continuous g) (k : ∃ C, ∀ x, |g x| ≤ C) : Dec fun x => f x*g x :=
  ⟨h.1.mul c, by simpa using h.2.mul (show g =O[⊤] (1 : X → ℝ) from isBigO_top.2 (by simpa using k))⟩
lemma Dec.mul (h : Dec f) (k : Dec g) : Dec (f*g) := h.mulb k.1 k.bd
def DecS : Submodule ℝ (X → ℝ) where
  carrier := {f | Dec f}
  zero_mem' := ⟨continuous_const, isBigO_zero _ _⟩
  add_mem' h k := ⟨h.1.add k.1, h.2.add k.2⟩
  smul_mem' c _ h := ⟨h.1.const_smul c, h.2.const_mul_left c⟩
lemma pot1 : Pot (1 : X → ℝ) := by simpa [Pot] using Wt.int
lemma Pot.add (h : Pot w) (k : Pot w') : Pot (w+w') := by simp only [Pot, Pi.add_apply, add_mul]; /-> ⊢ Integrable (fun x => w x * wt x + w' x * wt x) volume -/ exact Integrable.add h k
lemma Pot.smul (h : Pot w) (c : ℝ) : Pot (c•w) := by simpa [Pot, mul_assoc] using Integrable.const_mul h c
lemma Pot.int (h : Pot w) (k : Dec f) : Integrable fun x => w x*f x := by
  obtain ⟨C, hC⟩ := isBigO_top.1 k.2
  --> C : ℝ;  hC : ∀ (x : X), ‖f x‖ ≤ C * ‖wt x‖
  refine (Integrable.mul_bdd (c := C) h (k.1.div Wt.ct fun x => (Wt.pos x).ne').aestronglyMeasurable (.of_forall fun x => ?_)).congr (.of_forall fun x => ?_)
  --> x : X  ⊢ ‖(f / wt) x‖ ≤ C
  · rw [Pi.div_apply, norm_div, div_le_iff₀ (norm_pos_iff.2 (Wt.pos x).ne')]; /-> ⊢ ‖f x‖ ≤ C * ‖wt x‖ -/ exact hC x
  --> x : X  ⊢ (fun x => w x * wt x * (f / wt) x) x = (fun x => w x * f x) x
  · have := Wt.pos x; simp only [Pi.div_apply]; /-> this : 0 < wt x  ⊢ w x * wt x * (f x / wt x) = w x * f x -/ field_simp
lemma Dec.int (k : Dec f) : Integrable f := by simpa using pot1.int k
lemma Pot.mulb (h : Pot w) (c : Continuous g) (k : ∃ C, ∀ x, |g x| ≤ C) : Pot (w*g) := by
  obtain ⟨C, k⟩ := k
  --> C : ℝ;  k : ∀ (x : X), |g x| ≤ C
  exact (Integrable.mul_bdd (c := C) h c.aestronglyMeasurable (.of_forall k)).congr (.of_forall fun x => by simp; /-> x : X  ⊢ w x * wt x * g x = w x * g x * wt x -/ ring)
lemma Dec.pot (k : Dec f) : Pot f := by simpa using pot1.mulb k.1 k.bd
lemma Pot.hi (h : Pot w) (a : Dec f) (b : Dec g) : HI (fun x => w x*(f x*g x)) (ip w f g) := hiJ (h.int (a.mul b))
lemma Dec.hi (a : Dec f) (b : Dec g) : HI (fun x => f x*g x) (ip 1 f g) := by simpa using pot1.hi a b
lemma ip_nn (h : Pot w) (p : ∀ x, 0 ≤ w x) (a : Dec f) : 0 ≤ ip w f f := (h.hi a a).nn fun x => mul_nonneg (p x) (mul_self_nonneg _)
lemma Dec.nn (a : Dec f) : 0 ≤ ip 1 f f := ip_nn pot1 (by simp) a
variable [NormedSpace ℝ X]
abbrev Nice (f : X → ℝ) : Prop := Dom wt f
abbrev NS : Submodule ℝ (X → ℝ) := DomS wt
lemma Dom.dec (h : Nice f) : Dec f := ⟨h.s.continuous, h.o⟩
lemma Dom.dd (h : Nice f) (v : X) : Dec (Dv v f) := ⟨h.cd v, h.d v⟩
end
lemma expO : (fun x : Space => exp (-‖x‖)) =O[⊤] fun x => (1+‖x‖)^(-4:ℝ) := by
  refine isBigO_top.2 ⟨24*exp 1, fun x => ?_⟩
  --> x : Space  ⊢ ‖rexp (-‖x‖)‖ ≤ 24 * rexp 1 * ‖(1 + ‖x‖) ^ (-4)‖
  have h : 0 < 1+‖x‖ := by positivity
  have := pow_div_factorial_le_exp _ h.le 4
  --> this : (1 + ‖x‖) ^ 4 / ↑(Nat.factorial 4) ≤ rexp (1 + ‖x‖)
  rw [norm_of_nonneg (by positivity), norm_of_nonneg (by positivity), rpow_neg h.le, exp_neg]
  --> ⊢ (rexp ‖x‖)⁻¹ ≤ 24 * rexp 1 * ((1 + ‖x‖) ^ 4)⁻¹
  norm_num [Nat.factorial, exp_add] at this ⊢
  --> this : (1 + ‖x‖) ^ 4 / 24 ≤ rexp 1 * rexp ‖x‖
  field_simp; /-> ⊢ (1 + ‖x‖) ^ 4 ≤ rexp ‖x‖ * 24 * rexp 1 -/ linarith
instance : Wt Space where
  wt x := exp (-‖x‖)
  pos _ := exp_pos _
  le x := by simp
  ct := by fun_prop
  int := expO.integrable (by fun_prop) (integrable_one_add_norm (by simp; norm_num))
lemma wt_def (x : Space) : wt x = exp (-‖x‖) := rfl
abbrev S2 := Space × Space
notation "F1" => Space → ℝ
notation "F2" => S2 → ℝ
instance : (volume : Measure S2).IsAddHaarMeasure := Measure.prod.instIsAddHaarMeasure _ _
instance : Wt S2 where
  wt x := wt x.1*wt x.2
  pos _ := mul_pos (Wt.pos _) (Wt.pos _)
  le _ := mul_le_one₀ (Wt.le _) (Wt.pos _).le (Wt.le _)
  ct := Wt.ct.fst'.mul Wt.ct.snd'
  int := Integrable.mul_prod Wt.int Wt.int
def tn : F1 →ₗ[ℝ] F1 →ₗ[ℝ] F2 := LinearMap.mk₂ ℝ (fun f g p => f p.1*g p.2) (by intros; ext; simp; ring) (by intros; ext; simp; ring) (by intros; ext; simp; ring) (by intros; ext; simp; ring)
@[simp] lemma tn_ap (f g : F1) (p : S2) : tn f g p = f p.1*g p.2 := rfl
lemma tn_mul (f g h k : F1) : tn f g*tn h k = tn (f*h) (g*k) := by ext; simp; /-> x✝ : S2  ⊢ f x✝.1 * g x✝.2 * (h x✝.1 * k x✝.2) = f x✝.1 * h x✝.1 * (g x✝.2 * k x✝.2) -/ ring
lemma Dec.tn {f g : F1} (a : Dec f) (b : Dec g) : Dec (tn f g) :=
  ⟨a.1.fst'.mul b.1.snd', (a.2.comp_tendsto (k := Prod.fst) tendsto_top).mul (b.2.comp_tendsto (k := Prod.snd) tendsto_top)⟩
lemma ip_tn {f g h k : F1} (a : Dec f) (b : Dec g) (c : Dec h) (d : Dec k) : ip 1 (tn f g) (tn h k) = ip 1 f h*ip 1 g k :=
  ((a.tn b).hi (c.tn d)).uq ((a.hi c).prod (b.hi d)) fun x => by simp; /-> ⊢ f x.1 * g x.2 * (h x.1 * k x.2) = f x.1 * h x.1 * (g x.2 * k x.2) -/ ring
def kr (k : ℕ) (x : Space) : ℝ := if k = 0 then 1/‖x‖ else ‖x‖
lemma kr_nn (k x) : 0 ≤ kr k x := by unfold kr; positivity
@[fun_prop] lemma kr_m (k) : Measurable (kr k) := by unfold kr; /-> ⊢ Measurable fun x => if k = 0 then 1 / ‖x‖ else ‖x‖ -/ split_ifs <;> fun_prop
def k1 (k : ℕ) (c : Space) : F1 := fun x => kr k (x-c)
def k2 (k : ℕ) : F2 := fun p => kr k (p.1-p.2)
lemma kr_bd (k) : ∃ s : F1, Integrable s ∧ (∀ x, 0 ≤ s x) ∧ ∀ x, kr k x ≤ s x+1+‖x‖ := by
  have h : IntegrableOn (fun x : Space => 1/‖x‖) (Metric.ball 0 1) := by
    apply integrableOn_ball_of_norm_le_rpow (C := 1) (α := 1) (by simp) (by simp)
    --> ⊢ ∀ᵐ (x : Space) ∂volume.restrict (Metric.ball 0 1), ‖1 / ‖x‖‖ ≤ 1 * ‖x‖ ^ (-1)
    · exact .of_forall fun x => by simp [rpow_neg_one]
    --> ⊢ AEStronglyMeasurable (fun x => 1 / ‖x‖) volume
    · exact Measurable.aestronglyMeasurable (by fun_prop)
  have p : ∀ x, 0 ≤ (Metric.ball (0:Space) 1).indicator (fun x => 1/‖x‖) x := Set.indicator_nonneg fun x _ => by positivity
  refine ⟨_, h.integrable_indicator measurableSet_ball, p, fun x => ?_⟩
  --> x : Space  ⊢ kr k x ≤ (Metric.ball 0 1).indicator (fun x => 1 / ‖x‖) x + 1 + ‖x‖
  have := p x; have := norm_nonneg x
  --> this✝ : 0 ≤ (Metric.ball 0 1).indicator (fun x => 1 / ‖x‖) x;  this : 0 ≤ ‖x‖
  unfold kr; split_ifs
  --> h✝ : k = 0  ⊢ 1 / ‖x‖ ≤ (Metric.ball 0 1).indicator (fun x => 1 / ‖x‖) x + 1 + ‖x‖
  · by_cases h : ‖x‖ < 1
    --> h : ‖x‖ < 1
    · rw [Set.indicator_of_mem (by simpa)]; /-> ⊢ 1 / ‖x‖ ≤ 1 / ‖x‖ + 1 + ‖x‖ -/ linarith
    --> h : ¬‖x‖ < 1
    · have : 1/‖x‖ ≤ 1 := div_le_one_of_le₀ (not_lt.1 h) (norm_nonneg _); linarith
  --> h✝ : ¬k = 0  ⊢ ‖x‖ ≤ (Metric.ball 0 1).indicator (fun x => 1 / ‖x‖) x + 1 + ‖x‖
  · linarith
lemma int_nw : Integrable fun x : Space => ‖x‖*wt x := by
  refine (((Wt.int (X := Space)).comp_smul (R := 1/2) (by norm_num)).const_mul 2).mono' (continuous_norm.mul Wt.ct).aestronglyMeasurable (.of_forall fun x => ?_)
  --> x : Space  ⊢ ‖‖x‖ * wt x‖ ≤ 2 * wt ((1 / 2) • x)
  have := add_one_le_exp (‖x‖/2)
  --> this : ‖x‖ / 2 + 1 ≤ rexp (‖x‖ / 2)
  rw [wt_def, wt_def, norm_of_nonneg (by positivity), norm_smul, show -(‖(1/2:ℝ)‖*‖x‖) = ‖x‖/2+ -‖x‖ by norm_num; ring, exp_add]
  --> ⊢ ‖x‖ * rexp (-‖x‖) ≤ 2 * (rexp (‖x‖ / 2) * rexp (-‖x‖))
  nlinarith [exp_pos (-‖x‖)]
lemma kr_bd' (k) : ∃ s : F1, Integrable s ∧ ∀ x c : Space, kr k (x-c)*wt x ≤ s (x-c)+(‖x‖*wt x+wt x)+‖c‖*wt x := by
  obtain ⟨s, a, b, h⟩ := kr_bd k
  --> s : Space → ℝ;  a : Integrable s volume;  b : ∀ (x : Space), 0 ≤ s x
  --> h : ∀ (x : Space), kr k x ≤ s x + 1 + ‖x‖
  refine ⟨s, a, fun x c => ?_⟩
  --> x c : Space
  nlinarith [h (x-c), b (x-c), norm_sub_le x c, Wt.pos x, Wt.le x]
lemma pot_k1 (k c) : Pot (k1 k c) := by
  obtain ⟨s, a, h⟩ := kr_bd' k
  --> s : Space → ℝ;  a : Integrable s volume
  --> h : ∀ (x c : Space), kr k (x - c) * wt x ≤ s (x - c) + (‖x‖ * wt x + wt x) + ‖c‖ * wt x
  refine (((a.comp_sub_right c).add (int_nw.add Wt.int)).add (Wt.int.const_mul ‖c‖)).mono' (Measurable.aestronglyMeasurable (by simp only [k1, wt_def]; fun_prop)) (.of_forall fun x => ?_)
  --> x : Space
  --> ⊢ ‖k1 k c x * wt x‖ ≤ ((fun t => s (t - c)) + ((fun x => ‖x‖ * wt x) + wt) + fun x => ‖c‖ * wt x) x
  exact (norm_of_nonneg (mul_nonneg (kr_nn _ _) (Wt.pos x).le)).trans_le (h x c)
lemma pot_k2 (k) : Pot (k2 k) := by
  obtain ⟨s, a, h⟩ := kr_bd' k
  --> s : Space → ℝ;  a : Integrable s volume
  --> h : ∀ (x c : Space), kr k (x - c) * wt x ≤ s (x - c) + (‖x‖ * wt x + wt x) + ‖c‖ * wt x
  have w := Wt.int (X := Space)
  --> w : Integrable wt volume
  have := (measurePreserving_sub_prod (volume : Measure Space) volume).integrable_comp_of_integrable (a.mul_prod w)
  --> this : Integrable ((fun z => s z.1 * wt z.2) ∘ fun z => (z.1 - z.2, z.2)) (volume.prod volume)
  refine ((this.add ((int_nw.add w).mul_prod w)).add (w.mul_prod int_nw)).mono' (Measurable.aestronglyMeasurable (.mul (by unfold k2; fun_prop) Wt.ct.measurable)) (.of_forall fun x => ?_)
  --> x : Space × Space
  --> ⊢ ‖k2 k x * wt x‖ ≤ ((((fun z => s z.1 * wt z.2) ∘ fun z => (z.1 - z.2, z.2)) + fun z => ((fun x => ‖x‖ * wt x) + wt) z.1 * wt z.2) + fun z => wt z.1 * (‖z.2‖ * wt z.2)) x
  refine (norm_of_nonneg (mul_nonneg (kr_nn _ _) (Wt.pos x).le)).trans_le ?_
  --> ⊢ kr k (x.1 - x.2) * wt x ≤ …
  change _*(wt x.1*wt x.2) ≤ _
  --> ⊢ kr k (x.1 - x.2) * (wt x.1 * wt x.2) ≤ …
  simp only [Pi.add_apply, Function.comp]
  --> ⊢ … ≤ s (x.1 - x.2) * wt x.2 + (‖x.1‖ * wt x.1 + wt x.1) * wt x.2 + wt x.1 * (‖x.2‖ * wt x.2)
  nlinarith [h x.1 x.2, Wt.pos x.2]
def ev (k : Fin 3) : Space := EuclideanSpace.single k 1
def TT : BF F1 := (1/2:ℝ) • ∑ k, (ip 1).compl₁₂ (Dv (ev k)) (Dv (ev k))
lemma TT_def (f g : F1) : TT f g = 1/2*∑ k, ip 1 (Dv (ev k) f) (Dv (ev k) g) := by simp [TT]
lemma TT_comm (f g : F1) : TT f g = TT g f := by simp only [TT_def, ip_comm _ (Dv _ f)]
lemma TT_hi {f g : F1} (a : Nice f) (b : Nice g) : HI (fun x => 1/2*∑ k, Dv (ev k) f x*Dv (ev k) g x) (TT f g) := by
  rw [TT_def]; /-> ⊢ HI … (1 / 2 * ∑ k, ((ip 1) ((Dv (ev k)) f)) ((Dv (ev k)) g)) -/ exact (HI.sum _ fun k _ => (a.dd _).hi (b.dd _)).mul _
lemma TT_nn {f : F1} (a : Nice f) : 0 ≤ TT f f := (TT_hi a a).nn fun x => by simp only [← sq]; /-> ⊢ 0 ≤ 1 / 2 * ∑ x_1, (Dv (ev x_1)) f x ^ 2 -/ positivity
def DD (k : ℕ) : BF F1 := tn.compr₂ (J ∘ₗ LinearMap.mulLeft ℝ (k2 k))
lemma DD_def (k f g) : DD k f g = J (k2 k*tn f g) := rfl
lemma DD_hi (k) {f g : F1} (a : Dec f) (b : Dec g) : HI (fun p : S2 => kr k (p.1-p.2)*(f p.1*g p.2)) (DD k f g) := hiJ ((pot_k2 k).int (a.tn b))
lemma HI.swap {f : F2} {a} (h : HI f a) : HI (fun p : S2 => f (p.2,p.1)) a := h.comp (T := Prod.swap) Measure.measurePreserving_swap
lemma HI.fub {f : F2} {a} {g : F1} (h : HI f a) (k : ∀ y, HI (fun x => f (x,y)) (g y)) : HI g a := by
  obtain rfl : g = _ := funext fun y => (k y).2.symm
  --> k : ∀ (y : Space), HI (fun x => f (x, y)) ((fun y => ∫ (x : Space), (fun x => f (x, y)) x) y)
  --> ⊢ HI (fun y => ∫ (x : Space), (fun x => f (x, y)) x) a
  exact ⟨h.1.integral_prod_right, (integral_prod_symm f h.1).symm.trans h.2⟩
lemma DD_comm (k) {f g : F1} (a : Dec f) (b : Dec g) : DD k f g = DD k g f :=
  (DD_hi k a b).uq (DD_hi k b a).swap fun p => by simp only [kr, norm_sub_rev p.1]; /-> ⊢ (if k = 0 then 1 / ‖p.2 - p.1‖ else ‖p.2 - p.1‖) * (f p.1 * g p.2) = (if k = 0 then 1 / ‖p.2 - p.1‖ else ‖p.2 - p.1‖) * (g p.2 * f p.1) -/ ring
lemma ip_k2 (k) (f g h l : F1) : ip (k2 k) (tn f g) (tn h l) = DD k (f*h) (g*l) := by rw [ip_def, tn_mul]; /-> ⊢ J (k2 k * (tn (f * h)) (g * l)) = ((DD k) (f * h)) (g * l) -/ rfl
def bf (n : ℕ) (M : ℕ → ℕ → ℝ) : BF (ℕ → ℝ) := LinearMap.mk₂ ℝ (fun x y => ∑ i ∈ range n, ∑ j ∈ range n, x i*M i j*y j)
  (by simp [add_mul, sum_add_distrib]) (by simp [mul_sum, mul_assoc]) (by simp [mul_add, sum_add_distrib]) (by intro c x y; /-> c : ℝ;  x y : ℕ → ℝ  ⊢ ∑ i ∈ range n, ∑ j ∈ range n, x i * M i j * (c • y) j = c • ∑ i ∈ range n, ∑ j ∈ range n, x i * M i j * y j -/ simp [mul_sum, mul_left_comm _ c])
lemma bf_def (n M x y) : bf n M x y = ∑ i ∈ range n, ∑ j ∈ range n, x i*M i j*y j := rfl
def lc {V : Type} [AddCommGroup V] [Module ℝ V] (n : ℕ) (e : ℕ → V) : (ℕ → ℝ) →ₗ[ℝ] V :=
  ⟨⟨fun x => ∑ i ∈ range n, x i•e i, by simp [add_smul, sum_add_distrib]⟩, by simp [smul_sum, mul_smul]⟩
section
variable {V : Type} [AddCommGroup V] [Module ℝ V]
lemma lc_def (n) (e : ℕ → V) (x) : lc n e x = ∑ i ∈ range n, x i•e i := rfl
lemma lc_mem (S : Submodule ℝ V) {n} {e : ℕ → V} (h : ∀ i < n, e i ∈ S) (x) : lc n e x ∈ S := S.sum_mem fun i hi => S.smul_mem _ (h i (mem_range.1 hi))
lemma lc_l (B : BF V) (n e x y) : B (lc n e x) y = ∑ i ∈ range n, x i*B (e i) y := by simp [lc_def]
lemma lc_r (B : V →ₗ[ℝ] ℝ) (n e x) : B (lc n e x) = ∑ i ∈ range n, x i*B (e i) := by simp [lc_def]
lemma lc_bf (B : BF V) (n e f x y) : B (lc n e x) (lc n f y) = bf n (fun i j => B (e i) (f j)) x y := by
  rw [lc_l, bf_def]; simp only [lc_r, mul_sum]; /-> ⊢ ∑ x_1 ∈ range n, ∑ i ∈ range n, x x_1 * (y i * (B (e x_1)) (f i)) = ∑ i ∈ range n, ∑ j ∈ range n, x i * (B (e i)) (f j) * y j -/ exact sum_congr rfl fun _ _ => sum_congr rfl fun _ _ => by ring
lemma sumc {n : ℕ} {f g : ℕ → V} (h : ∀ i < n, f i = g i) : ∑ i ∈ range n, f i = ∑ i ∈ range n, g i := sum_congr rfl fun i hi => h i (mem_range.1 hi)
end
lemma bf_cg {n M M'} (h : ∀ i < n, ∀ j < n, M i j = M' i j) (x y) : bf n M x y = bf n M' x y := sumc fun i a => sumc fun j b => by rw [h i a j b]
def ON (n : ℕ) (e : ℕ → F1) : Prop := (∀ i < n, Nice (e i)) ∧ ∀ i < n, ∀ j < n, ip 1 (e i) (e j) = if i = j then 1 else 0
end Z
end

end
section
set_option maxHeartbeats 1000000
noncomputable section
open MeasureTheory Finset Real Filter Topology Asymptotics
namespace Z
def nk (u d : ℝ) : ℝ := exp (-d/u)/(π*u*√(π*u))
def nd (u : ℝ) (c x : Space) : ℝ := nk u (‖x-c‖^2)
lemma nsq (x : Space) : ‖x‖^2 = x 0^2+x 1^2+x 2^2 := by simp [EuclideanSpace.norm_sq_eq, Fin.sum_univ_three]
section
variable {u v : ℝ}
lemma nd_pos (h : 0 < u) (c x) : 0 < nd u c x := by unfold nd nk; positivity
lemma nd_comm (u c x) : nd u c x = nd u x c := by simp [nd, norm_sub_rev]
lemma nd_sm (u c) : ContDiff ℝ (⊤:ℕ∞) (nd u c) := (((contDiff_id.sub contDiff_const).norm_sq ℝ).neg.div_const _).exp.div_const _
lemma nd_D (u c w x) : Dv w (nd u c) x = -2/u*inner ℝ (x-c) w*nd u c x := by
  refine (Dv_line ((nd_sm u c).differentiable (by simp)) w x).unique ?_
  --> ⊢ HasDerivAt (fun t => nd u c (x + t • w)) (-2 / u * inner ℝ (x - c) w * nd u c x) 0
  refine ((((((hasDerivAt_id (0:ℝ)).smul_const w).const_add x).sub_const c).norm_sq.neg.div_const u).exp.div_const _).congr_deriv ?_
  --> ⊢ rexp ((-fun x_1 => ‖x + id x_1 • w - c‖ ^ 2) 0 / u) * (-(2 * inner ℝ (x + id 0 • w - c) (1 • w)) / u) / (π * u * √(π * u)) = -2 / u * inner ℝ (x - c) w * nd u c x
  simp [nd, nk]; /-> ⊢ rexp (-‖x - c‖ ^ 2 / u) * (-(2 * inner ℝ (x - c) w) / u) / (π * u * √(π * u)) = -2 / u * inner ℝ (x - c) w * (rexp (-‖x - c‖ ^ 2 / u) / (π * u * √(π * u))) -/ ring
lemma nd_O (h : 0 < u) (c) : (fun x => (1+‖x-c‖)*nd u c x) =O[⊤] (wt : F1) := by
  refine isBigO_top.2 ⟨exp (u+‖c‖)/(π*u*√(π*u)), fun x => ?_⟩
  --> x : Space  ⊢ ‖(1 + ‖x - c‖) * nd u c x‖ ≤ rexp (u + ‖c‖) / (π * u * √(π * u)) * ‖wt x‖
  have := nd_pos h c x
  --> this : 0 < nd u c x
  rw [norm_of_nonneg (by positivity), norm_of_nonneg (Wt.pos x).le, nd, nk, wt_def, ← mul_div_assoc, div_mul_eq_mul_div]
  --> ⊢ (1 + ‖x - c‖) * rexp (-‖x - c‖ ^ 2 / u) / (π * u * √(π * u)) ≤ rexp (u + ‖c‖) * rexp (-‖x‖) / (π * u * √(π * u))
  gcongr ?_/_
  --> ⊢ (1 + ‖x - c‖) * rexp (-‖x - c‖ ^ 2 / u) ≤ rexp (u + ‖c‖) * rexp (-‖x‖)
  calc _ ≤ exp ‖x-c‖*exp (-‖x-c‖^2/u) := by gcongr; /-> ⊢ 1 + ‖x - c‖ ≤ rexp ‖x - c‖ -/ linarith [add_one_le_exp ‖x-c‖]
    _ ≤ _ := by
      rw [← exp_add, ← exp_add, exp_le_exp]
      --> ⊢ ‖x - c‖ + -‖x - c‖ ^ 2 / u ≤ u + ‖c‖ + -‖x‖
      have : -‖x-c‖^2/u ≤ u-2*‖x-c‖ := by rw [div_le_iff₀ h]; /-> ⊢ -‖x - c‖ ^ 2 ≤ (u - 2 * ‖x - c‖) * u -/ nlinarith [sq_nonneg (u-‖x-c‖)]
      linarith [norm_sub_norm_le x c]
lemma nd_dec (h : 0 < u) (c) {g : F1} (k : Continuous g) (C : ℝ) (b : ∀ x, |g x| ≤ C*(1+‖x-c‖)) : Dec fun x => g x*nd u c x := by
  refine ⟨k.mul (nd_sm u c).continuous, .trans (isBigO_top.2 ⟨C, fun x => ?_⟩) (nd_O h c)⟩
  --> x : Space  ⊢ ‖g x * nd u c x‖ ≤ C * ‖(1 + ‖x - c‖) * nd u c x‖
  rw [norm_mul, norm_mul, ← mul_assoc, norm_of_nonneg (show 0 ≤ 1+‖x-c‖ by positivity)]; gcongr ?_*_; /-> ⊢ ‖g x‖ ≤ C * (1 + ‖x - c‖) -/ exact b x
lemma nd_nice (h : 0 < u) (c) : Nice (nd u c) := by
  refine ⟨nd_sm u c, by simpa using (nd_dec h c (g := fun _ => 1) continuous_const 1 (by simp)).2, fun w => ?_⟩
  --> w : Space  ⊢ (Dv w) (nd u c) =O[⊤] wt
  rw [funext (nd_D u c w)]; simp only [mul_assoc]
  --> ⊢ (fun x => -2 / u * (inner ℝ (x - c) w * nd u c x)) =O[⊤] wt
  exact (nd_dec h c (g := fun x => inner ℝ (x-c) w) (by fun_prop) ‖w‖ fun x => by nlinarith [abs_real_inner_le_norm (x-c) w, norm_nonneg w]).2.const_mul_left _
lemma nd_hi (h : 0 < u) (c) : HI (nd u c) 1 := …  -- left out, as it's proved elsewhere
lemma nk_mul {a b d e f g : ℝ} (h : 0 < u) (k : 0 < a) (p : u*v = a*b) (q : d/u+e/v = f/a+g/b) : nk u d*nk v e = nk a f*nk b g := by
  have : ∀ u v d e, 0 < u → nk u d*nk v e = exp (-(d/u+e/v))/(π^2*(u*v)*√(π^2*(u*v))) := fun u v d e h => by
    --> h✝ : 0 < u✝;  p : u✝ * v✝ = a * b;  q : d✝ / u✝ + e✝ / v✝ = f / a + g / b
    --> ⊢ nk u d * nk v e = rexp (-(d / u + e / v)) / (π ^ 2 * (u * v) * √(π ^ 2 * (u * v)))
    rw [show π^2*(u*v) = π*u*(π*v) by ring, sqrt_mul (by positivity), neg_add, exp_add, nk, nk, neg_div, neg_div]; /-> ⊢ rexp (-(d / u)) / (π * u * √(π * u)) * (rexp (-(e / v)) / (π * v * √(π * v))) = rexp (-(d / u)) * rexp (-(e / v)) / (π * u * (π * v) * (√(π * u) * √(π * v))) -/ ring
  rw [this _ _ _ _ h, this _ _ _ _ k, p, q]
lemma nd_mul (h : 0 < u) (l : 0 < v) (k : ℝ) (a c x y : Space) : nd u a y*nd v (c+k•y) x = nd (v+k^2*u) (c+k•a) x*nd (u*v/(v+k^2*u)) ((v+k^2*u)⁻¹•(v•a+(k*u)•(x-c))) y := by
  have p : 0 < v+k^2*u := by positivity
  apply nk_mul h p
  --> ⊢ u * v = (v + k ^ 2 * u) * (u * v / (v + k ^ 2 * u))
  · field_simp
  --> ⊢ ‖y - a‖ ^ 2 / u + ‖x - (c + k • y)‖ ^ 2 / v = ‖x - (c + k • a)‖ ^ 2 / (v + k ^ 2 * u) + ‖y - (v + k ^ 2 * u)⁻¹ • (v • a + (k * u) • (x - c))‖ ^ 2 / (u * v / (v + k ^ 2 * u))
  · simp only [nsq, PiLp.sub_apply, PiLp.add_apply, PiLp.smul_apply, smul_eq_mul]; field_simp; ring
lemma nd_conv (h : 0 < u) (l : 0 < v) (k : ℝ) (a c x : Space) : HI (fun y => nd u a y*nd v (c+k•y) x) (nd (v+k^2*u) (c+k•a) x) :=
  ((nd_hi (by positivity) _).mul _).cg (nd_mul h l k a c x) (mul_one _).symm
lemma nd_exp (h : 0 < u) {g : ℝ} (l : 0 ≤ g) (c x : Space) : exp (-g*‖x‖^2)*nd u c x = exp (-g*‖c‖^2/(1+g*u))/((1+g*u)*√(1+g*u))*nd (u/(1+g*u)) ((1+g*u)⁻¹•c) x := by
  have p : 0 < 1+g*u := by positivity
  simp only [nd, nk]
  --> ⊢ rexp (-g * ‖x‖ ^ 2) * (rexp (-‖x - c‖ ^ 2 / u) / (π * u * √(π * u))) = … * (rexp (-‖x - (1 + g * u)⁻¹ • c‖ ^ 2 / (u / (1 + g * u))) / (π * (u / (1 + g * u)) * √(π * (u / (1 + g * u)))))
  rw [← mul_div_assoc, div_mul_div_comm, ← exp_add, ← exp_add]; congr 1
  --> ⊢ rexp (-g * ‖x‖ ^ 2 + -‖x - c‖ ^ 2 / u) = rexp (-g * ‖c‖ ^ 2 / (1 + g * u) + -‖x - (1 + g * u)⁻¹ • c‖ ^ 2 / (u / (1 + g * u)))
  · congr 1; simp only [nsq, PiLp.sub_apply, PiLp.smul_apply, smul_eq_mul]; field_simp; /-> ⊢ (-(g * (x.ofLp 0 ^ 2 + x.ofLp 1 ^ 2 + x.ofLp 2 ^ 2) * u) + -((x.ofLp 0 - c.ofLp 0) ^ 2 + (x.ofLp 1 - c.ofLp 1) ^ 2 + (x.ofLp 2 - c.ofLp 2) ^ 2)) * (1 + g * u) = -(g * u * (c.ofLp 0 ^ 2 + c.ofLp 1 ^ 2 + c.ofLp 2 ^ 2)) + -((x.ofLp 0 * (1 + g * u) - c.ofLp 0) ^ 2 + (x.ofLp 1 * (1 + g * u) - c.ofLp 1) ^ 2 + (x.ofLp 2 * (1 + g * u) - c.ofLp 2) ^ 2) -/ ring
  --> ⊢ π * u * √(π * u) = (1 + g * u) * √(1 + g * u) * (π * (u / (1 + g * u)) * √(π * (u / (1 + g * u))))
  · rw [← mul_div_assoc π, sqrt_div (by positivity)]; /-> ⊢ π * u * √(π * u) = (1 + g * u) * √(1 + g * u) * (π * u / (1 + g * u) * (√(π * u) / √(1 + g * u))) -/ field_simp
lemma inner_ev (x : Space) (k) : inner ℝ x (ev k) = x k := by simp [ev, EuclideanSpace.inner_single_right]
lemma co_le (x : Space) (k) : |x k| ≤ ‖x‖ := PiLp.norm_apply_le x k
lemma pot_co (c : Space) (k) : Pot fun x : Space => (x-c) k :=
  Integrable.mono (pot_k1 1 c) (Continuous.aestronglyMeasurable (.mul (by fun_prop) Wt.ct)) (.of_forall fun x => by
    --> ⊢ ‖(fun x => (x - c).ofLp k) x * wt x‖ ≤ ‖k1 1 c x * wt x‖
    rw [norm_mul, norm_mul]; gcongr ?_*_; /-> ⊢ ‖(fun x => (x - c).ofLp k) x‖ ≤ ‖k1 1 c x‖ -/ simpa [k1, kr] using co_le (x-c) k)
lemma co_line (x c : Space) (k) : HasDerivAt (fun t : ℝ => (x+t•ev k-c) k) 1 0 := by
  simpa [ev] using (hasDerivAt_id' (0:ℝ)).const_add (x k)
lemma nd_m2 (h : 0 < u) (c : Space) : HI (fun x => ‖x‖^2*nd u c x) (3/2*u+‖c‖^2) := by
  have n := nd_nice h c
  --> n : Nice (nd u c)
  have : ∀ k, HI (fun x : Space => x k^2*nd u c x) (u/2+c k^2) := fun k => by
    --> k : Fin 3  ⊢ HI (fun x => x.ofLp k ^ 2 * nd u c x) (u / 2 + c.ofLp k ^ 2)
    have a := hiJ (n.dd (ev k)).int
    --> a : HI ((Dv (ev k)) (nd u c)) (J ((Dv (ev k)) (nd u c)))
    have b := hiJ ((pot_co c k).int (n.dd (ev k)))
    --> b : HI (fun x => (x - c).ofLp k * (Dv (ev k)) (nd u c) x) (J fun x => (x - c).ofLp k * (Dv (ev k)) (nd u c) x)
    have a0 := ibp _ n.dec.int a (Dv_line n.df _)
    --> a0 : J ((Dv (ev k)) (nd u c)) = 0
    have b0 := ibp (ev k) ((pot_co c k).int n.dec) ((nd_hi h c).add b) fun x => ((co_line x c k).mul (Dv_line n.df _ x)).congr_deriv (by simp)
    --> b0 : (1 + J fun x => (x - c).ofLp k * (Dv (ev k)) (nd u c) x) = 0
    refine (((b.mul (-u/2)).add (a.mul (-u*c k))).add ((nd_hi h c).mul (c k^2))).cg (fun x => ?_) (by rw [a0]; /-> ⊢ u / 2 + c.ofLp k ^ 2 = (-u / 2 * J fun x => (x - c).ofLp k * (Dv (ev k)) (nd u c) x) + -u * c.ofLp k * 0 + c.ofLp k ^ 2 * 1 -/ linear_combination u/2*b0)
    --> x : Space
    --> ⊢ x.ofLp k ^ 2 * nd u c x = -u / 2 * ((x - c).ofLp k * (Dv (ev k)) (nd u c) x) + -u * c.ofLp k * (Dv (ev k)) (nd u c) x + c.ofLp k ^ 2 * nd u c x
    simp only [nd_D, inner_ev, PiLp.sub_apply]; field_simp; /-> ⊢ x.ofLp k ^ 2 * nd u c x = nd u c x * ((x.ofLp k - c.ofLp k) * (x.ofLp k - c.ofLp k + 2 * c.ofLp k) + c.ofLp k ^ 2) -/ ring
  exact (((this 0).add (this 1)).add (this 2)).cg (fun x => by rw [nsq]; ring) (by rw [nsq]; /-> ⊢ 3 / 2 * u + (c.ofLp 0 ^ 2 + c.ofLp 1 ^ 2 + c.ofLp 2 ^ 2) = u / 2 + c.ofLp 0 ^ 2 + (u / 2 + c.ofLp 1 ^ 2) + (u / 2 + c.ofLp 2 ^ 2) -/ ring)
def EE (d s : ℝ) : ℝ := ∫ t in (0:ℝ)..s, exp (-d*t^2)
lemma EE_D (d s) : HasDerivAt (EE d) (exp (-d*s^2)) s := (Continuous.integral_hasStrictDerivAt (f := fun t => exp (-d*t^2)) (by fun_prop) 0 s).hasDerivAt
def K0 (u d : ℝ) : ℝ := 2/√π*EE d (√u)⁻¹
def KK (k : ℕ) (u d : ℝ) : ℝ := if k = 0 then K0 u d else (d+u/2)*K0 u d+√(u/π)*exp (-d/u)
lemma inv_rep (h : 0 < u) {g : F1} (gc : Continuous g) (gp : ∀ x, 0 ≤ g x) (gi : Integrable fun x => g x/‖x‖) {A B : ℝ → ℝ} (d : ∀ s, HasDerivAt A (B s) s)
    (e : ∀ t : ℝ, ∫ x, exp (-t^2*‖x‖^2)*g x = B (t/√(1+t^2*u))/((1+t^2*u)*√(1+t^2*u))) : ∫ x, g x/‖x‖ = 2/√π*(A (√u)⁻¹-A 0) := by
  have a : ∀ x : Space, ∫ t in Set.Ioi (0:ℝ), exp (-t^2*‖x‖^2)*g x = √π/2*(g x/‖x‖) := fun x => by
    --> x : Space  ⊢ ∫ (t : ℝ) in Set.Ioi 0, rexp (-t ^ 2 * ‖x‖ ^ 2) * g x = √π / 2 * (g x / ‖x‖)
    simp only [show ∀ t : ℝ, -t^2*‖x‖^2 = -‖x‖^2*t^2 from fun t => by ring]
    --> ⊢ ∫ (t : ℝ) in Set.Ioi 0, rexp (-‖x‖ ^ 2 * t ^ 2) * g x = √π / 2 * (g x / ‖x‖)
    rw [integral_mul_const, integral_gaussian_Ioi, sqrt_div pi_pos.le, sqrt_sq (norm_nonneg _)]; /-> ⊢ √π / ‖x‖ / 2 * g x = √π / 2 * (g x / ‖x‖) -/ ring
  have i : Integrable (Function.uncurry fun (x : Space) (t : ℝ) => exp (-t^2*‖x‖^2)*g x) (volume.prod (volume.restrict (Set.Ioi 0))) := by
    refine (integrable_prod_iff (Continuous.aestronglyMeasurable (by fun_prop))).2 ⟨?_, ?_⟩
    --> ⊢ ∀ᵐ (x : Space), Integrable (fun y => Function.uncurry (fun x t => rexp (-t ^ 2 * ‖x‖ ^ 2) * g x) (x, y)) (volume.restrict (Set.Ioi 0))
    · filter_upwards [volume.ae_ne (0:Space)] with x hx
      --> x : Space;  hx : x ≠ 0
      exact (((integrable_exp_neg_mul_sq (b := ‖x‖^2) (by positivity)).mul_const (g x)).congr (.of_forall fun t => by simp [mul_comm])).restrict
    --> ⊢ Integrable (fun x => ∫ (y : ℝ) in Set.Ioi 0, ‖Function.uncurry (fun x t => rexp (-t ^ 2 * ‖x‖ ^ 2) * g x) (x, y)‖) volume
    · simp only [Function.uncurry, norm_of_nonneg (mul_nonneg (exp_pos _).le (gp _)), a]; /-> ⊢ Integrable (fun x => √π / 2 * (g x / ‖x‖)) volume -/ exact gi.const_mul _
  have s := integral_integral_swap i
  --> s : ∫ (x : Space), ∫ (y : ℝ) in Set.Ioi 0, rexp (-y ^ 2 * ‖x‖ ^ 2) * g x = ∫ (y : ℝ) in Set.Ioi 0, ∫ (x : Space), rexp (-y ^ 2 * ‖x‖ ^ 2) * g x
  rw [integral_Ioi_of_hasDerivAt_of_nonneg' (g := fun t => A (t/√(1+t^2*u))) (l := A (√u)⁻¹)] at s
  --> s : ∫ (x : Space), ∫ (y : ℝ) in Set.Ioi 0, rexp (-y ^ 2 * ‖x‖ ^ 2) * g x = A (√u)⁻¹ - A (0 / √(1 + 0 ^ 2 * u))
  · simp only [a, integral_const_mul, zero_div] at s; rw [← s]; /-> s : √π / 2 * ∫ (a : Space), g a / ‖a‖ = A (√u)⁻¹ - A 0  ⊢ ∫ (x : Space), g x / ‖x‖ = 2 / √π * (√π / 2 * ∫ (a : Space), g a / ‖a‖) -/ field_simp
  --> ⊢ ∀ x ∈ Set.Ici 0, HasDerivAt (fun t => A (t / √(1 + t ^ 2 * u))) (∫ (x_1 : Space), rexp (-x ^ 2 * ‖x_1‖ ^ 2) * g x_1) x
  · intro t _
    --> t : ℝ;  a✝ : t ∈ Set.Ici 0
    --> ⊢ HasDerivAt (fun t => A (t / √(1 + t ^ 2 * u))) (∫ (x : Space), rexp (-t ^ 2 * ‖x‖ ^ 2) * g x) t
    have p : 0 < 1+t^2*u := by positivity
    refine ((d _).comp t ((hasDerivAt_id' t).fun_div ((((hasDerivAt_pow 2 t).mul_const u).const_add 1).sqrt p.ne') (by positivity))).congr_deriv ?_
    --> ⊢ B (t / √(1 + t ^ 2 * u)) * ((1 * √(1 + t ^ 2 * u) - t * (↑2 * t ^ (2 - 1) * u / (2 * √(1 + t ^ 2 * u)))) / √(1 + t ^ 2 * u) ^ 2) = ∫ (x : Space), rexp (-t ^ 2 * ‖x‖ ^ 2) * g x
    rw [e, sq_sqrt p.le]; have q := sq_sqrt p.le; norm_num; field_simp; rw [q]; /-> q : √(1 + t ^ 2 * u) ^ 2 = 1 + t ^ 2 * u  ⊢ B (t / √(1 + t ^ 2 * u)) * (1 + t ^ 2 * u - t ^ 2 * u) = B (t / √(1 + t ^ 2 * u)) -/ ring
  --> ⊢ ∀ x ∈ Set.Ioi 0, 0 ≤ ∫ (x_1 : Space), rexp (-x ^ 2 * ‖x_1‖ ^ 2) * g x_1
  · exact fun t _ => integral_nonneg fun x => mul_nonneg (exp_pos _).le (gp _)
  --> ⊢ Tendsto (fun t => A (t / √(1 + t ^ 2 * u))) atTop (𝓝 (A (√u)⁻¹))
  · refine (d _).continuousAt.tendsto.comp ?_
    --> ⊢ Tendsto (fun t => t / √(1 + t ^ 2 * u)) atTop (𝓝 (√u)⁻¹)
    have := (((tendsto_inv_atTop_zero (𝕜 := ℝ)).pow 2).add_const u).sqrt.inv₀ (by positivity)
    --> this : Tendsto (fun x => (√(x⁻¹ ^ 2 + u))⁻¹) atTop (𝓝 (√(0 ^ 2 + u))⁻¹)
    rw [show (0:ℝ)^2+u = u by ring] at this
    --> this : Tendsto (fun x => (√(x⁻¹ ^ 2 + u))⁻¹) atTop (𝓝 (√u)⁻¹)
    refine this.congr' ?_
    --> ⊢ (fun x => (√(x⁻¹ ^ 2 + u))⁻¹) =ᶠ[atTop] fun t => t / √(1 + t ^ 2 * u)
    filter_upwards [eventually_gt_atTop 0] with t ht
    --> t : ℝ;  ht : 0 < t  ⊢ (√(t⁻¹ ^ 2 + u))⁻¹ = t / √(1 + t ^ 2 * u)
    rw [show t⁻¹^2+u = (1+t^2*u)/t^2 by field_simp, sqrt_div (by positivity), sqrt_sq ht.le, inv_div]
lemma kr_nd (k) (h : 0 < u) (c) : HI (fun x => kr k x*nd u c x) (KK k u (‖c‖^2)) := by
  have i : Integrable fun x => kr k x*nd u c x := by simpa [k1] using (pot_k1 k 0).int (nd_nice h c).dec
  have nc := (nd_sm u c).continuous
  --> nc : Continuous (nd u c)
  have ex : ∀ t : ℝ, -‖c‖^2*(t/√(1+t^2*u))^2 = -t^2*‖c‖^2/(1+t^2*u) := fun t => by rw [div_pow, sq_sqrt (by positivity)]; /-> t : ℝ  ⊢ -‖c‖ ^ 2 * (t ^ 2 / (1 + t ^ 2 * u)) = -t ^ 2 * ‖c‖ ^ 2 / (1 + t ^ 2 * u) -/ ring
  refine ⟨i, ?_⟩
  --> ⊢ ∫ (x : Space), (fun x => kr k x * nd u c x) x = KK k u (‖c‖ ^ 2)
  by_cases z : k = 0
  --> z : k = 0
  · simp only [kr, KK, z, if_true, one_div_mul_eq_div] at i ⊢
    --> i : Integrable (fun x => nd u c x / ‖x‖) volume  ⊢ ∫ (x : Space), nd u c x / ‖x‖ = K0 u (‖c‖ ^ 2)
    rw [inv_rep h nc (fun x => (nd_pos h c x).le) i (EE_D (‖c‖^2))]
    --> ⊢ 2 / √π * (EE (‖c‖ ^ 2) (√u)⁻¹ - EE (‖c‖ ^ 2) 0) = K0 u (‖c‖ ^ 2)
    · simp [K0, EE]
    --> ⊢ ∀ (t : ℝ), ∫ (x : Space), rexp (-t ^ 2 * ‖x‖ ^ 2) * nd u c x = rexp (-‖c‖ ^ 2 * (t / √(1 + t ^ 2 * u)) ^ 2) / ((1 + t ^ 2 * u) * √(1 + t ^ 2 * u))
    · intro t; simp only [nd_exp h (sq_nonneg t), integral_const_mul]; /-> t : ℝ  ⊢ rexp (-t ^ 2 * ‖c‖ ^ 2 / (1 + t ^ 2 * u)) / … * ∫ (a : Space), nd (u / (1 + t ^ 2 * u)) ((1 + t ^ 2 * u)⁻¹ • c) a = rexp (-‖c‖ ^ 2 * (t / √(1 + t ^ 2 * u)) ^ 2) / ((1 + t ^ 2 * u) * √(1 + t ^ 2 * u)) -/ rw [(nd_hi (by positivity) _).2, ex, mul_one]
  --> z : ¬k = 0
  · have : ∀ x : Space, ‖x‖*nd u c x = ‖x‖^2*nd u c x/‖x‖ := fun x => by by_cases h : ‖x‖ = 0; simp [h]; /-> x : Space;  h : ¬‖x‖ = 0  ⊢ ‖x‖ * nd u c x = ‖x‖ ^ 2 * nd u c x / ‖x‖ -/ field_simp
    simp only [kr, KK, z, if_false, this] at i ⊢
    --> i : Integrable (fun x => ‖x‖ ^ 2 * nd u c x / ‖x‖) volume
    --> ⊢ ∫ (x : Space), ‖x‖ ^ 2 * nd u c x / ‖x‖ = (‖c‖ ^ 2 + u / 2) * K0 u (‖c‖ ^ 2) + √(u / π) * rexp (-‖c‖ ^ 2 / u)
    rw [inv_rep h (by fun_prop) (fun x => mul_nonneg (sq_nonneg _) (nd_pos h c x).le) i (A := fun s => (‖c‖^2+u/2)*EE (‖c‖^2) s+(u*s-u^2/2*s^3)*exp (-‖c‖^2*s^2)) (B := fun s => (3/2*u*(1-u*s^2)+‖c‖^2*(1-u*s^2)^2)*exp (-‖c‖^2*s^2))]
    --> ⊢ 2 / √π * ((‖c‖ ^ 2 + u / 2) * EE (‖c‖ ^ 2) (√u)⁻¹ + (u * (√u)⁻¹ - u ^ 2 / 2 * (√u)⁻¹ ^ 3) * rexp (-‖c‖ ^ 2 * (√u)⁻¹ ^ 2) - ((‖c‖ ^ 2 + u / 2) * EE (‖c‖ ^ 2) 0 + (u * 0 - u ^ 2 / 2 * 0 ^ 3) * rexp (-‖c‖ ^ 2 * 0 ^ 2))) = …
    · obtain ⟨r, r0, rfl⟩ : ∃ r, 0 < r ∧ u = r^2 := ⟨√u, by positivity, (sq_sqrt h.le).symm⟩
      --> ⊢ 2 / √π * ((‖c‖ ^ 2 + r ^ 2 / 2) * EE (‖c‖ ^ 2) (√(r ^ 2))⁻¹ + (r ^ 2 * (√(r ^ 2))⁻¹ - (r ^ 2) ^ 2 / 2 * (√(r ^ 2))⁻¹ ^ 3) * rexp (-‖c‖ ^ 2 * (√(r ^ 2))⁻¹ ^ 2) - ((‖c‖ ^ 2 + r ^ 2 / 2) * EE (‖c‖ ^ 2) 0 + (r ^ 2 * 0 - (r ^ 2) ^ 2 / 2 * 0 ^ 3) * rexp (-‖c‖ ^ 2 * 0 ^ 2))) = (‖c‖ ^ 2 + r ^ 2 / 2) * K0 (r ^ 2) (‖c‖ ^ 2) + √(r ^ 2 / π) * rexp (-‖c‖ ^ 2 / r ^ 2)
      rw [show EE (‖c‖^2) 0 = 0 by simp [EE], K0, sqrt_div h.le, sqrt_sq r0.le]; field_simp; /-> ⊢ (2 * ‖c‖ ^ 2 + r ^ 2) * EE (‖c‖ ^ 2) (1 / r) + r * (2 - 1) * rexp (-(‖c‖ ^ 2 / r ^ 2)) - 0 * (2 * ‖c‖ ^ 2 + r ^ 2 + r ^ 2 * (2 - r ^ 2 * 0 ^ 2) * rexp (-(‖c‖ ^ 2 * 0 ^ 2))) = (2 * ‖c‖ ^ 2 + r ^ 2) * EE (‖c‖ ^ 2) (1 / r) + r * rexp (-(‖c‖ ^ 2 / r ^ 2)) -/ ring
    --> ⊢ ∀ (s : ℝ), HasDerivAt (fun s => (‖c‖ ^ 2 + u / 2) * EE (‖c‖ ^ 2) s + (u * s - u ^ 2 / 2 * s ^ 3) * rexp (-‖c‖ ^ 2 * s ^ 2)) ((3 / 2 * u * (1 - u * s ^ 2) + ‖c‖ ^ 2 * (1 - u * s ^ 2) ^ 2) * rexp (-‖c‖ ^ 2 * s ^ 2)) s
    · intro s
      --> s : ℝ
      refine (((EE_D _ s).const_mul _).add ((((hasDerivAt_id' s).const_mul u).sub ((hasDerivAt_pow 3 s).const_mul _)).mul ((hasDerivAt_pow 2 s).const_mul _).exp)).congr_deriv ?_
      --> ⊢ (‖c‖ ^ 2 + u / 2) * rexp (-‖c‖ ^ 2 * s ^ 2) + ((u * 1 - u ^ 2 / 2 * (↑3 * s ^ (3 - 1))) * rexp (-‖c‖ ^ 2 * s ^ 2) + ((fun y => u * y) - fun y => u ^ 2 / 2 * y ^ 3) s * (rexp (-‖c‖ ^ 2 * s ^ 2) * (-‖c‖ ^ 2 * (↑2 * s ^ (2 - 1))))) = … * rexp (-‖c‖ ^ 2 * s ^ 2)
      norm_num; /-> ⊢ (‖c‖ ^ 2 + u / 2) * rexp (-(‖c‖ ^ 2 * s ^ 2)) + ((u - u ^ 2 / 2 * (3 * s ^ 2)) * rexp (-(‖c‖ ^ 2 * s ^ 2)) + -((u * s - u ^ 2 / 2 * s ^ 3) * (rexp (-(‖c‖ ^ 2 * s ^ 2)) * (‖c‖ ^ 2 * (2 * s))))) = … * rexp (-(‖c‖ ^ 2 * s ^ 2)) -/ ring
    --> ⊢ ∀ (t : ℝ), ∫ (x : Space), rexp (-t ^ 2 * ‖x‖ ^ 2) * (‖x‖ ^ 2 * nd u c x) = (3 / 2 * u * (1 - u * (t / √(1 + t ^ 2 * u)) ^ 2) + ‖c‖ ^ 2 * (1 - u * (t / √(1 + t ^ 2 * u)) ^ 2) ^ 2) * rexp (-‖c‖ ^ 2 * (t / √(1 + t ^ 2 * u)) ^ 2) / ((1 + t ^ 2 * u) * √(1 + t ^ 2 * u))
    · intro t
      --> t : ℝ
      have p : 0 < 1+t^2*u := by positivity
      simp only [mul_left_comm (exp _), nd_exp h (sq_nonneg t)]
      --> ⊢ ∫ (x : Space), ‖x‖ ^ 2 * (rexp (-t ^ 2 * ‖c‖ ^ 2 / (1 + t ^ 2 * u)) / … * nd (u / (1 + t ^ 2 * u)) ((1 + t ^ 2 * u)⁻¹ • c) x) = (3 / 2 * u * (1 - u * (t / √(1 + t ^ 2 * u)) ^ 2) + ‖c‖ ^ 2 * (1 - u * (t / √(1 + t ^ 2 * u)) ^ 2) ^ 2) * rexp (-‖c‖ ^ 2 * (t / √(1 + t ^ 2 * u)) ^ 2) / ((1 + t ^ 2 * u) * √(1 + t ^ 2 * u))
      simp only [mul_left_comm (‖_‖^2), integral_const_mul]
      --> ⊢ … * ∫ (a : Space), ‖a‖ ^ 2 * nd (u / (1 + t ^ 2 * u)) ((1 + t ^ 2 * u)⁻¹ • c) a = …
      rw [(nd_m2 (by positivity) _).2, ex, div_pow, sq_sqrt p.le, norm_smul, norm_of_nonneg (by positivity)]; field_simp; /-> ⊢ u * (1 + t ^ 2 * u) * 3 + ‖c‖ ^ 2 * 2 = (1 + t ^ 2 * u - t ^ 2 * u) * (u * (1 + t ^ 2 * u) * 3 + ‖c‖ ^ 2 * 2 * (1 + t ^ 2 * u - t ^ 2 * u)) -/ ring
lemma k1_nd (k) (h : 0 < u) (c a) : HI (fun x => kr k (x-a)*nd u c x) (KK k u (‖c-a‖^2)) := by
  simpa [nd] using (kr_nd k h (c-a)).comp (measurePreserving_sub_right volume a)
lemma hi_ton {f : F2} {g : F1} {a} (m : Measurable f) (p : ∀ x, 0 ≤ f x) (k : ∀ y, HI (fun x => f (x,y)) (g y)) (h : HI g a) : HI f a := by
  have i : Integrable f := (integrable_prod_iff' m.aestronglyMeasurable).2 ⟨.of_forall fun y => (k y).1, by simpa only [norm_of_nonneg (p _), (k _).2] using h.1⟩
  exact (hiJ i).cg (fun _ => rfl) (h.uq ((hiJ i).fub k) fun _ => rfl)
lemma KK_conv (j) (h : 0 < u) (l : 0 < v) (k : ℝ) (a c : Space) : HI (fun y => nd u a y*KK j v (‖c+k•y‖^2)) (KK j (v+k^2*u) (‖c+k•a‖^2)) := by
  have := hi_ton (f := fun p => kr j p.2*(nd u a p.1*nd v (c+k•p.1) p.2)) (by unfold nd nk; fun_prop) (fun p => mul_nonneg (kr_nn _ _) (mul_pos (nd_pos h _ _) (nd_pos l _ _)).le)
    (fun x => (nd_conv h l k a c x).mul (kr j x)) (kr_nd j (by positivity) _)
  --> this : HI (fun p => kr j p.2 * (nd u a p.1 * nd v (c + k • p.1) p.2)) (KK j (v + k ^ 2 * u) (‖c + k • a‖ ^ 2))
  exact this.swap.fub fun y => ((kr_nd j l (c+k•y)).mul (nd u a y)).cg (fun x => by ring) rfl
lemma rel_hi (h : 0 < u) (l : 0 < v) (a b : Space) {w : F1} (m : Measurable w) (p : ∀ x, 0 ≤ w x) {r} (k : HI (fun x => w x*nd (u+v) (a-b) x) r) :
    HI (fun p : S2 => w (p.1-p.2)*(nd u a p.1*nd v b p.2)) r := by
  have := hi_ton (a := r) (f := fun p => w p.2*(nd v b p.1*nd u (a+(-1:ℝ)•p.1) p.2)) (by unfold nd nk; fun_prop) (fun _ => mul_nonneg (p _) (mul_pos (nd_pos l _ _) (nd_pos h _ _)).le)
    (fun x => (nd_conv l h (-1) b a x).mul (w x)) (by simpa [sub_eq_add_neg] using k)
  --> this : HI (fun p => w p.2 * (nd v b p.1 * nd u (a + -1 • p.1) p.2)) r
  refine (this.swap.comp (Y := S2) (measurePreserving_sub_prod volume volume)).cg (fun p => ?_) rfl
  --> p : S2
  --> ⊢ … = w ((p.1 - p.2, p.2).2, (p.1 - p.2, p.2).1).2 * (nd v b ((p.1 - p.2, p.2).2, (p.1 - p.2, p.2).1).1 * nd u (a + -1 • ((p.1 - p.2, p.2).2, (p.1 - p.2, p.2).1).1) ((p.1 - p.2, p.2).2, (p.1 - p.2, p.2).1).2)
  simp only [nd]; rw [show p.1-p.2-(a+(-1:ℝ)•p.2) = p.1-a by module]; /-> ⊢ w (p.1 - p.2) * (nk u (‖p.1 - a‖ ^ 2) * nk v (‖p.2 - b‖ ^ 2)) = w (p.1 - p.2) * (nk v (‖p.2 - b‖ ^ 2) * nk u (‖p.1 - a‖ ^ 2)) -/ ring
end
abbrev Ga := ℕ → ℝ
def cen (g : Ga) : Space := !₂[g 2, g 3, g 4]
def gf (g : Ga) : F1 := g 0•nd (g 1) (cen g)
def d2 (g h : Ga) : ℝ := (g 2-h 2)^2+(g 3-h 3)^2+(g 4-h 4)^2
lemma d2_eq (g h) : ‖cen g-cen h‖^2 = d2 g h := by simp [nsq, cen, d2]
def gov (g h : Ga) : ℝ := g 0*h 0*nk (g 1+h 1) (d2 g h)
def gmul (g h : Ga) : Ga := fun k => if k = 0 then gov g h else if k = 1 then g 1*h 1/(g 1+h 1) else (g k*h 1+h k*g 1)/(g 1+h 1)
def GS : Submodule ℝ F1 := .span ℝ {f | ∃ g : Ga, 0 < g 1 ∧ f = gf g}
section
variable {g h : Ga}
lemma gf_GS (a : 0 < g 1) : gf g ∈ GS := Submodule.subset_span ⟨g, a, rfl⟩
lemma gf_nice (a : 0 < g 1) : Nice (gf g) := NS.smul_mem _ (nd_nice a _)
lemma GS_nice {f} (a : f ∈ GS) : Nice f := (Submodule.span_le (p := NS)).2 (by rintro _ ⟨g, a, rfl⟩; exact gf_nice a) a
lemma gmul_pos (a : 0 < g 1) (b : 0 < h 1) : 0 < gmul g h 1 := by simp [gmul]; /-> ⊢ 0 < g 1 * h 1 / (g 1 + h 1) -/ positivity
lemma gf_mul (a : 0 < g 1) (b : 0 < h 1) : gf g*gf h = gf (gmul g h) := by
  ext x
  --> x : Space  ⊢ (gf g * gf h) x = gf (gmul g h) x
  have := nd_mul a b 1 (cen g) 0 (cen h) x
  --> this : nd (g 1) (cen g) x * nd (h 1) (0 + 1 • x) (cen h) = nd (h 1 + 1 ^ 2 * g 1) (0 + 1 • cen g) (cen h) * nd (g 1 * h 1 / (h 1 + 1 ^ 2 * g 1)) ((h 1 + 1 ^ 2 * g 1)⁻¹ • (h 1 • cen g + (1 * g 1) • (cen h - 0))) x
  simp only [one_smul, zero_add, one_pow, one_mul, sub_zero, add_comm (h 1)] at this
  --> this : nd (g 1) (cen g) x * nd (h 1) x (cen h) = nd (g 1 + h 1) (cen g) (cen h) * nd (g 1 * h 1 / (g 1 + h 1)) ((g 1 + h 1)⁻¹ • (h 1 • cen g + g 1 • cen h)) x
  have e : cen (gmul g h) = (g 1+h 1)⁻¹•(h 1•cen g+g 1•cen h) := by ext i; /-> i : Fin 3  ⊢ (cen (gmul g h)).ofLp i = ((g 1 + h 1)⁻¹ • (h 1 • cen g + g 1 • cen h)).ofLp i -/ fin_cases i <;> simp [cen, gmul] <;> ring
  rw [nd_comm _ x, ← e, nd_comm _ _ (cen h)] at this
  --> this : nd (g 1) (cen g) x * nd (h 1) (cen h) x = nd (g 1 + h 1) (cen h) (cen g) * nd (g 1 * h 1 / (g 1 + h 1)) (cen (gmul g h)) x
  change g 0*nd _ _ x*(h 0*nd _ _ x) = g 0*h 0*nk _ _*nd (g 1*h 1/(g 1+h 1)) _ x
  --> ⊢ g 0 * nd (g 1) (cen g) x * (h 0 * nd (h 1) (cen h) x) = g 0 * h 0 * nk (g 1 + h 1) (d2 g h) * nd (g 1 * h 1 / (g 1 + h 1)) (cen (gmul g h)) x
  rw [← d2_eq]; change _ = _*nd _ (cen h) (cen g)*_
  --> ⊢ … = g 0 * h 0 * nd (g 1 + h 1) (cen h) (cen g) * …
  linear_combination g 0*h 0*this
lemma GS_mul {f k} (a : f ∈ GS) (b : k ∈ GS) : f*k ∈ GS := by
  have := Submodule.mul_mem_mul a b
  --> this : f * k ∈ GS * GS
  rw [GS, Submodule.span_mul_span] at this
  --> this : f * k ∈ Submodule.span ℝ ({f | ∃ g, 0 < g 1 ∧ f = gf g} * {f | ∃ g, 0 < g 1 ∧ f = gf g})
  refine Submodule.span_le.2 ?_ this
  --> ⊢ {f | ∃ g, 0 < g 1 ∧ f = gf g} * {f | ∃ g, 0 < g 1 ∧ f = gf g} ⊆ ↑GS
  rintro _ ⟨_, ⟨g, a, rfl⟩, _, ⟨h, b, rfl⟩, rfl⟩
  --> g : Ga;  a : 0 < g 1;  h : Ga;  b : 0 < h 1  ⊢ (fun x1 x2 => x1 * x2) (gf g) (gf h) ∈ ↑GS
  simp only [gf_mul a b]; /-> ⊢ gf (gmul g h) ∈ ↑GS -/ exact gf_GS (gmul_pos a b)
lemma gf_J (a : 0 < g 1) : J (gf g) = g 0 := by simp [gf, (nd_hi a _).J]
lemma gf_ov (a : 0 < g 1) (b : 0 < h 1) : ip 1 (gf g) (gf h) = gov g h := by rw [ip_def, one_mul, gf_mul a b, gf_J (gmul_pos a b)]; /-> ⊢ gmul g h 0 = gov g h -/ rfl
lemma gf_k1 (k) (a : 0 < g 1) (c : Ga) : J (k1 k (cen c)*gf g) = g 0*KK k (g 1) (d2 g c) :=
  (((k1_nd k a (cen g) (cen c)).mul (g 0)).cg (fun x => by simp [gf, k1]; ring) (by rw [d2_eq])).J
lemma gf_DD (k) (a : 0 < g 1) (b : 0 < h 1) : DD k (gf g) (gf h) = g 0*h 0*KK k (g 1+h 1) (d2 g h) := by
  rw [← d2_eq]
  --> ⊢ ((DD k) (gf g)) (gf h) = g 0 * h 0 * KK k (g 1 + h 1) (‖cen g - cen h‖ ^ 2)
  exact (DD_hi k (gf_nice a).dec (gf_nice b).dec).uq ((rel_hi a b _ _ (kr_m k) (kr_nn k) (kr_nd k (add_pos a b) _)).mul _) fun p => by simp [gf]; /-> p : S2  ⊢ kr k (p.1 - p.2) * (g 0 * nd (g 1) (cen g) p.1 * (h 0 * nd (h 1) (cen h) p.2)) = g 0 * h 0 * (kr k (p.1 - p.2) * (nd (g 1) (cen g) p.1 * nd (h 1) (cen h) p.2)) -/ ring
end
end Z
end

end
section
set_option maxHeartbeats 1000000
noncomputable section
open MeasureTheory Finset Real Filter Topology Asymptotics
namespace Z
variable {u v : ℝ} {f : F1}
lemma ev_sum (v : Space) : v = ∑ k, v k•ev k := by
  ext j; fin_cases j <;> simp [ev, Fin.sum_univ_three]
lemma chain (h : Nice f) {γ : ℝ → Space} {v t} (k : HasDerivAt γ v t) : HasDerivAt (fun t => f (γ t)) (∑ k, v k*Dv (ev k) f (γ t)) t := by
  refine ((h.df (γ t)).hasFDerivAt.comp_hasDerivAt t k).congr_deriv ?_
  --> ⊢ (fderiv ℝ f (γ t)) v = ∑ k, v.ofLp k * (Dv (ev k)) f (γ t)
  conv_lhs => rw [ev_sum v]
  --> ⊢ (fderiv ℝ f (γ t)) (∑ k, v.ofLp k • ev k) = ∑ k, v.ofLp k * (Dv (ev k)) f (γ t)
  simp [Dv_eq h.df]
lemma int_bd {X : Type} [MeasureSpace X] [TopologicalSpace X] [BorelSpace X] {m : X → ℝ} (i : Integrable m) (h : Dec f) {γ : X → Space} (c : Continuous γ) : Integrable fun p => m p*f (γ p) := by
  obtain ⟨C, b⟩ := h.bd
  --> C : ℝ;  b : ∀ (x : Space), |f x| ≤ C
  exact i.mul_bdd (h.1.comp c).aestronglyMeasurable (ae_of_all _ fun p => b _)
lemma dint {X : Type} [MeasureSpace X] [TopologicalSpace X] [BorelSpace X] (h : Nice f) {m b : X → ℝ} (i : Integrable m) (j : Integrable fun p => m p*b p) (γ δ : ℝ → X → Space) (c : ∀ t, Continuous (γ t)) (c' : ∀ t, Continuous (δ t)) (d : ∀ t p, HasDerivAt (γ · p) (δ t p) t) (l : ∀ t p, ‖δ t p‖ ≤ b p) (t) :
    HasDerivAt (fun t => ∫ p, m p*f (γ t p)) (∫ p, m p*∑ k, δ t p k*Dv (ev k) f (γ t p)) t := by
  choose C hC using fun k => (h.dd (ev k)).bd
  --> C : Fin 3 → ℝ;  hC : ∀ (k : Fin 3) (x : Space), |(Dv (ev k)) f x| ≤ C k
  have := h.cd
  --> this : ∀ (v : Space), Continuous ((Dv v) f)
  refine (hasDerivAt_integral_of_dominated_loc_of_deriv_le (F' := fun t p => m p*∑ k, δ t p k*Dv (ev k) f (γ t p)) (bound := fun p => |m p*b p| *∑ k, C k) univ_mem (.of_forall fun t => (int_bd i h.dec (c t)).1) (int_bd i h.dec (c t)) (i.1.mul (Continuous.aestronglyMeasurable ?_)) (ae_of_all _ fun p t _ => ?_) (j.abs.mul_const _) (ae_of_all _ fun p t _ => (chain h (d t p)).const_mul _)).2
  --> ⊢ Continuous[inst✝¹, _] fun p => ∑ k, (δ t p).ofLp k * (Dv (ev k)) f (γ t p)
  · exact continuous_finset_sum _ fun k _ => Continuous.mul (by have := c' t; fun_prop) ((h.cd _).comp (c t))
  --> p : X;  x✝ : t ∈ Set.univ
  --> ⊢ ‖m p * ∑ k, (δ t p).ofLp k * (Dv (ev k)) f (γ t p)‖ ≤ |m p * b p| * ∑ k, C k
  rw [Real.norm_eq_abs, abs_mul, abs_mul, mul_assoc, mul_sum]; gcongr
  --> ⊢ |∑ k, (δ t p).ofLp k * (Dv (ev k)) f (γ t p)| ≤ ∑ i, |b p| * C i
  refine (abs_sum_le_sum_abs _ _).trans (sum_le_sum fun k _ => ?_)
  --> k : Fin 3;  x✝ : k ∈ univ  ⊢ |(δ t p).ofLp k * (Dv (ev k)) f (γ t p)| ≤ |b p| * C k
  rw [abs_mul]; /-> ⊢ |(δ t p).ofLp k| * |(Dv (ev k)) f (γ t p)| ≤ |b p| * C k -/ exact mul_le_mul ((co_le _ _).trans ((l t p).trans (le_abs_self _))) (hC _ _) (abs_nonneg _) (abs_nonneg _)
lemma nd_n (h : 0 < u) : Integrable fun x => nd u 0 x*‖x‖ := by
  simpa [mul_comm] using (nd_dec h 0 continuous_norm 1 (by simp)).int
lemma nd_c (h : 0 < u) (k) : Integrable fun x : Space => x k*nd u 0 x :=
  (nd_dec h 0 (by fun_prop) 1 fun x => by have := co_le x k; simp; linarith).int
lemma nd_sc (h : 0 < u) (c) (g : F1) : ∫ x, nd u c x*g x = ∫ z, nd 1 0 z*g (c+√u•z) := by
  obtain ⟨s, p, rfl⟩ : ∃ s, 0 < s ∧ u = s^2 := ⟨√u, by positivity, (sq_sqrt h.le).symm⟩
  --> ⊢ ∫ (x : Space), nd (s ^ 2) c x * g x = ∫ (z : Space), nd 1 0 z * g (c + √(s ^ 2) • z)
  have := Measure.integral_comp_smul_of_nonneg volume (fun x => s^3*(nd (s^2) c (c+x)*g (c+x))) s (hR := p.le)
  --> this : ∫ (x : Space), s ^ 3 * (nd (s ^ 2) c (c + s • x) * g (c + s • x)) = (s ^ Module.finrank ℝ Space)⁻¹ • ∫ (x : Space), s ^ 3 * (nd (s ^ 2) c (c + x) * g (c + x))
  rw [integral_const_mul _ (fun x => nd (s^2) c (c+x)*g (c+x)), integral_add_left_eq_self (fun x => nd (s^2) c x*g x)] at this
  --> this : … = (s ^ Module.finrank ℝ Space)⁻¹ • (s ^ 3 * ∫ (x : Space), nd (s ^ 2) c x * g x ∂volume)
  simp [p.ne'] at this
  --> this : ∫ (x : Space), s ^ 3 * (nd (s ^ 2) c (c + s • x) * g (c + s • x)) = ∫ (x : Space), nd (s ^ 2) c x * g x ∂volume
  rw [← this, sqrt_sq p.le]; congr 1; ext z
  --> z : Space  ⊢ s ^ 3 * (nd (s ^ 2) c (c + s • z) * g (c + s • z)) = nd 1 0 z * g (c + s • z)
  simp [nd, nk, norm_smul, abs_of_pos p, sqrt_mul pi_pos.le, sqrt_sq p.le]; /-> ⊢ s ^ 3 * (rexp (-(s * ‖z‖) ^ 2 / s ^ 2) / (π * s ^ 2 * (√π * s)) * g (c + s • z)) = rexp (-‖z‖ ^ 2) / (π * √π) * g (c + s • z) -/ field_simp
lemma heat (h : 0 < u) (c) (a : Nice f) : HasDerivAt (fun u => ip 1 (nd u c) f) (-TT (nd u c) f/2) u := by
  have := (dint a (nd_hi one_pos 0).1 (nd_n one_pos) (fun t z => c+t•z) (fun _ z => z) (by fun_prop) (by fun_prop) (fun t p => by simpa using ((hasDerivAt_id' t).smul_const p).const_add c) (fun _ _ => le_rfl) √u).comp u (hasDerivAt_sqrt h.ne')
  --> this : HasDerivAt ((fun t => ∫ (p : Space), nd 1 0 p * f (c + t • p)) ∘ sqrt) ((∫ (p : Space), nd 1 0 p * ∑ k, p.ofLp k * (Dv (ev k)) f (c + √u • p)) * (1 / (2 * √u))) u
  refine (this.congr_of_eventuallyEq ?_).congr_deriv ?_
  --> ⊢ (fun u => ((ip 1) (nd u c)) f) =ᶠ[𝓝 u] (fun t => ∫ (p : Space), nd 1 0 p * f (c + t • p)) ∘ sqrt
  · filter_upwards [lt_mem_nhds h] with v k
    --> v : ℝ;  k : 0 < v
    --> ⊢ ((ip 1) (nd v c)) f = ((fun t => ∫ (p : Space), nd 1 0 p * f (c + t • p)) ∘ sqrt) v
    rw [← ((nd_nice k c).dec.hi a.dec).2, nd_sc k]; /-> ⊢ ∫ (z : Space), nd 1 0 z * f (c + √v • z) = ((fun t => ∫ (p : Space), nd 1 0 p * f (c + t • p)) ∘ sqrt) v -/ rfl
  --> ⊢ (∫ (p : Space), nd 1 0 p * ∑ k, p.ofLp k * (Dv (ev k)) f (c + √u • p)) * (1 / (2 * √u)) = -(TT (nd u c)) f / 2
  have e := (((TT_hi (nd_nice h c) a).mul (-1/2)).cg (g := fun x => nd u c x*((∑ k, (x-c) k*Dv (ev k) f x)/(2*u))) (b := -TT (nd u c) f/2) (fun x => by simp only [nd_D, inner_ev, Fin.sum_univ_three]; ring) (by ring)).2
  --> e : ∫ (x : Space), (fun x => nd u c x * ((∑ k, (x - c).ofLp k * (Dv (ev k)) f x) / (2 * u))) x = -(TT (nd u c)) f / 2
  rw [← e, nd_sc h, ← integral_mul_const]; congr 1; ext z
  --> z : Space
  --> ⊢ (nd 1 0 z * ∑ k, z.ofLp k * (Dv (ev k)) f (c + √u • z)) * (1 / (2 * √u)) = nd 1 0 z * ((∑ k, (c + √u • z - c).ofLp k * (Dv (ev k)) f (c + √u • z)) / (2 * u))
  obtain ⟨s, p, rfl⟩ : ∃ s, 0 < s ∧ u = s^2 := ⟨√u, by positivity, (sq_sqrt h.le).symm⟩
  --> ⊢ (nd 1 0 z * ∑ k, z.ofLp k * (Dv (ev k)) f (c + √(s ^ 2) • z)) * (1 / (2 * √(s ^ 2))) = nd 1 0 z * ((∑ k, (c + √(s ^ 2) • z - c).ofLp k * (Dv (ev k)) f (c + √(s ^ 2) • z)) / (2 * s ^ 2))
  simp [Fin.sum_univ_three, sqrt_sq p.le]; /-> ⊢ nd 1 0 z * (z.ofLp 0 * (Dv (ev 0)) f (c + s • z) + z.ofLp 1 * (Dv (ev 1)) f (c + s • z) + z.ofLp 2 * (Dv (ev 2)) f (c + s • z)) * (s⁻¹ * 2⁻¹) = nd 1 0 z * ((s * z.ofLp 0 * (Dv (ev 0)) f (c + s • z) + s * z.ofLp 1 * (Dv (ev 1)) f (c + s • z) + s * z.ofLp 2 * (Dv (ev 2)) f (c + s • z)) / (2 * s ^ 2)) -/ field_simp
lemma nd_ip (h : 0 < u) (k : 0 < v) (a b) : ip 1 (nd u a) (nd v b) = nk (u+v) (‖a-b‖^2) := by
  refine (((nd_nice h a).dec.hi (nd_nice k b).dec).uq (nd_conv h k 1 a 0 b) fun x => by simp [nd_comm v x]).trans ?_
  --> ⊢ nd (v + 1 ^ 2 * u) (0 + 1 • a) b = nk (u + v) (‖a - b‖ ^ 2)
  simp [nd, add_comm, norm_sub_rev]
def tk (u d : ℝ) := (3/u-2*d/u^2)*nk u d
lemma nk_D (h : 0 < u) (d) : HasDerivAt (nk · d) (-tk u d/2) u := by
  have p := (hasDerivAt_id' u).const_mul π
  --> p : HasDerivAt (fun y => π * y) (π * 1) u
  refine ((((hasDerivAt_const u (-d)).fun_div (hasDerivAt_id' u) h.ne').exp).fun_div (p.fun_mul (p.sqrt (by positivity))) (by positivity)).congr_deriv ?_
  --> ⊢ (rexp (-d / u) * ((0 * u - -d * 1) / u ^ 2) * (π * u * √(π * u)) - rexp (-d / u) * (π * 1 * √(π * u) + π * u * (π * 1 / (2 * √(π * u))))) / (π * u * √(π * u)) ^ 2 = -tk u d / 2
  have : 0 < √(π*u) := by positivity
  have e : √(π*u)^2 = π*u := sq_sqrt (by positivity)
  simp only [tk, nk]; generalize √(π*u) = s at *; field_simp; rw [e]; /-> s : ℝ;  this : 0 < s;  e : s ^ 2 = π * u  ⊢ (u * 0 - -d) * (π * u) * 2 - u * (π * u * 2 + u * π) = -(π * u * (u * 3 - d * 2)) -/ ring
lemma nd_TT (h : 0 < u) (k : 0 < v) (a b) : TT (nd u a) (nd v b) = tk (u+v) (‖a-b‖^2) := by
  have := (heat h a (nd_nice k b)).unique (((nk_D (add_pos h k) (‖a-b‖^2)).comp_add_const u v).congr_of_eventuallyEq (by filter_upwards [lt_mem_nhds h] with w l using nd_ip l k a b))
  --> this : -(TT (nd u a)) (nd v b) / 2 = -tk (u + v) (‖a - b‖ ^ 2) / 2
  linarith
lemma gf_TT {g h : Ga} (a : 0 < g 1) (b : 0 < h 1) : TT (gf g) (gf h) = (3/(g 1+h 1)-2*d2 g h/(g 1+h 1)^2)*gov g h := by
  simp [gf, nd_TT a b, d2_eq, gov, tk]; /-> ⊢ h 0 * (g 0 * (… * nk (g 1 + h 1) (d2 g h))) = (3 / (g 1 + h 1) - 2 * d2 g h / (g 1 + h 1) ^ 2) * (g 0 * h 0 * nk (g 1 + h 1) (d2 g h)) -/ ring
lemma K0_D (h : 0 < u) (d) : HasDerivAt (K0 · d) (-π*nk u d) u := by
  refine (((EE_D d _).comp u ((hasDerivAt_sqrt h.ne').fun_inv (by positivity))).const_mul (2/√π)).congr_deriv ?_
  simp [nk, sq_sqrt h.le, sqrt_mul pi_pos.le]; field_simp
lemma av {F g : ℝ → ℝ} {S} (p : 0 ≤ S) (d : ∀ t, 0 ≤ t → HasDerivAt F (g t) t) (n : ∀ t, 0 ≤ t → t ≤ S → 0 ≤ g t) : F 0 ≤ F S :=
  monotoneOn_of_hasDerivWithinAt_nonneg (convex_Icc 0 S) (fun t h => (d t h.1).continuousAt.continuousWithinAt) (fun t h => (d t (interior_subset h).1).hasDerivWithinAt) (fun t h => n t (interior_subset h).1 (interior_subset h).2) ⟨le_rfl, p⟩ ⟨p, le_rfl⟩ p
lemma Dom.add {f g : F1} (a : Nice f) (b : Nice g) : Nice (f+g) := NS.add_mem a b
lemma Dom.sub {f g : F1} (a : Nice f) (b : Nice g) : Nice (f-g) := NS.sub_mem a b
lemma Dom.smul {f : F1} (a : Nice f) (c : ℝ) : Nice (c•f) := NS.smul_mem c a
lemma maurey (r : ℝ → F1) {S} (p : 0 < S) (n : ∀ t, 0 ≤ t → Nice (r t)) {Q K : ℝ → ℝ} (hP : ∀ x, Nice x → ∀ t, 0 ≤ t → HasDerivAt (fun t => ip 1 (r t) x) (-TT (r t) x/2) t)
    (hQ : ∀ t, 0 ≤ t → HasDerivAt Q (TT (r t) (r t)) t) (hK : ∀ t, 0 ≤ t → HasDerivAt K (ip 1 (r 0-r S) (r t)) t) (a : Nice f) : 2*ip 1 (r 0-r S) f ≤ TT f f+(K S-K 0)/2 := by
  have m (N : ℕ) : ∀ x, Nice x → 0 ≤ S^2*TT x x-4*N*S*ip 1 (r 0-r S) x+2*N*(N-1)*(K S-K 0)+N*S*(Q S-Q 0) := by
    induction N with
    --> ⊢ ∀ (x : Space → ℝ), Nice x → 0 ≤ S ^ 2 * (TT x) x - 4 * ↑0 * S * ((ip 1) (r 0 - r S)) x + 2 * ↑0 * (↑0 - 1) * (K S - K 0) + ↑0 * S * (Q S - Q 0)
    | zero => intro x h; have := TT_nn h; simp; /-> x : Space → ℝ;  h : Nice x;  this : 0 ≤ (TT x) x  ⊢ 0 ≤ S ^ 2 * (TT x) x -/ positivity
    | succ N I =>
      --> I : ∀ (x : Space → ℝ), Nice x → 0 ≤ S ^ 2 * (TT x) x - 4 * ↑N * S * ((ip 1) (r 0 - r S)) x + 2 * ↑N * (↑N - 1) * (K S - K 0) + ↑N * S * (Q S - Q 0)
      --> ⊢ ∀ (x : Space → ℝ), Nice x → 0 ≤ S ^ 2 * (TT x) x - 4 * ↑(N + 1) * S * ((ip 1) (r 0 - r S)) x + 2 * ↑(N + 1) * (↑(N + 1) - 1) * (K S - K 0) + ↑(N + 1) * S * (Q S - Q 0)
      intro x h
      --> x : Space → ℝ;  h : Nice x
      have := av p.le (fun t k => ((((hasDerivAt_id' t).mul_const (S^2*TT x x-4*N*S*ip 1 (r 0-r S) x+2*N*(N-1)*(K S-K 0)+N*S*(Q S-Q 0))).fun_add ((hP x h t k).const_mul (4*S^2))).fun_add ((hQ t k).const_mul (S^2))).fun_add ((hK t k).const_mul (4*N*S))) fun t k _ => by
        --> t : ℝ;  k : 0 ≤ t;  x✝ : t ≤ S
        --> ⊢ 0 ≤ 1 * (S ^ 2 * (TT x) x - 4 * ↑N * S * ((ip 1) (r 0 - r S)) x + 2 * ↑N * (↑N - 1) * (K S - K 0) + ↑N * S * (Q S - Q 0)) + 4 * S ^ 2 * (-(TT (r t)) x / 2) + S ^ 2 * (TT (r t)) (r t) + 4 * ↑N * S * ((ip 1) (r 0 - r S)) (r t)
        have := I _ (h.sub (n t k)); simp only [map_sub, LinearMap.sub_apply, TT_comm x (r t)] at this ⊢; linarith
      --> this : 0 * (S ^ 2 * (TT x) x - 4 * ↑N * S * ((ip 1) (r 0 - r S)) x + 2 * ↑N * (↑N - 1) * (K S - K 0) + ↑N * S * (Q S - Q 0)) + 4 * S ^ 2 * ((ip 1) (r 0)) x + S ^ 2 * Q 0 + 4 * ↑N * S * K 0 ≤ S * (S ^ 2 * (TT x) x - 4 * ↑N * S * ((ip 1) (r 0 - r S)) x + 2 * ↑N * (↑N - 1) * (K S - K 0) + ↑N * S * (Q S - Q 0)) + 4 * S ^ 2 * ((ip 1) (r S)) x + S ^ 2 * Q S + 4 * ↑N * S * K S
      refine nonneg_of_mul_nonneg_right ?_ p
      --> ⊢ 0 ≤ S * (… + ↑(N + 1) * S * (Q S - Q 0))
      simp only [map_sub, LinearMap.sub_apply] at this ⊢; push_cast; linarith
  by_contra! c
  --> c : (TT f) f + (K S - K 0) / 2 < 2 * ((ip 1) (r 0 - r S)) f  ⊢ False
  obtain ⟨N, l⟩ := exists_lt_nsmul (sub_pos.2 c) ((S*(Q S-Q 0)-2*(K S-K 0))/4)
  --> N : ℕ
  --> l : (S * (Q S - Q 0) - 2 * (K S - K 0)) / 4 < N • (2 * ((ip 1) (r 0 - r S)) f - ((TT f) f + (K S - K 0) / 2))
  have := m (N+1) _ (a.smul (2*(N+1)/S))
  --> this : 0 ≤ S ^ 2 * (TT ((2 * (↑N + 1) / S) • f)) ((2 * (↑N + 1) / S) • f) - 4 * ↑(N + 1) * S * ((ip 1) (r 0 - r S)) ((2 * (↑N + 1) / S) • f) + 2 * ↑(N + 1) * (↑(N + 1) - 1) * (K S - K 0) + ↑(N + 1) * S * (Q S - Q 0)
  simp only [map_smul, LinearMap.smul_apply, smul_eq_mul, nsmul_eq_mul] at this l; push_cast at this
  --> l : (S * (Q S - Q 0) - 2 * (K S - K 0)) / 4 < ↑N * (2 * ((ip 1) (r 0 - r S)) f - ((TT f) f + (K S - K 0) / 2))
  --> this : 0 ≤ S ^ 2 * (2 * (↑N + 1) / S * (2 * (↑N + 1) / S * (TT f) f)) - 4 * (↑N + 1) * S * (2 * (↑N + 1) / S * ((ip 1) (r 0 - r S)) f) + 2 * (↑N + 1) * (↑N + 1 - 1) * (K S - K 0) + (↑N + 1) * S * (Q S - Q 0)
  have : 0 ≤ (N+1:ℝ)*(4*(N+1)*(TT f f+(K S-K 0)/2-2*ip 1 (r 0-r S) f)+(S*(Q S-Q 0)-2*(K S-K 0))) := this.trans_eq (by field_simp; /-> ⊢ 2 * (2 * ((↑N + 1) * (2 * (TT f) f - 4 * ((ip 1) (r 0 - r S)) f) + (↑N + 1 - 1) * (K S - K 0)) + S * (Q S - Q 0)) = (↑N + 1) * 4 * (2 * (TT f) f + (K S - K 0) - 2 ^ 2 * ((ip 1) (r 0 - r S)) f) + 2 * (S * (Q S - Q 0) - 2 * (K S - K 0)) -/ ring)
  have := nonneg_of_mul_nonneg_right this (by positivity); /-> this : 0 ≤ … + (S * (Q S - Q 0) - 2 * (K S - K 0)) -/ linarith
lemma K0_lim (u d) : Tendsto (fun t => K0 (u+t) d) atTop (𝓝 0) := by
  have := ((EE_D d 0).continuousAt.tendsto.comp (tendsto_sqrt_atTop.comp (tendsto_atTop_add_const_left _ u tendsto_id)).inv_tendsto_atTop).const_mul (2/√π)
  simpa [K0, EE] using this
lemma nd_lim (a : Dec f) (c) : Tendsto (fun t => ip 1 (nd t c) f) atTop (𝓝 0) := by
  have p : Tendsto (fun t => π*t) atTop atTop := tendsto_id.const_mul_atTop pi_pos
  refine squeeze_zero_norm' ?_ ((tendsto_const_nhds (x := ∫ x, |f x|)).div_atTop (p.atTop_mul_atTop₀ (tendsto_sqrt_atTop.comp p)))
  --> ⊢ ∀ᶠ (n : ℝ) in atTop, ‖((ip 1) (nd n c)) f‖ ≤ (∫ (x : Space), |f x|) / (π * n * ((fun x => √x) ∘ fun t => π * t) n)
  filter_upwards [eventually_gt_atTop 0] with t h
  --> t : ℝ;  h : 0 < t
  --> ⊢ ‖((ip 1) (nd t c)) f‖ ≤ (∫ (x : Space), |f x|) / (π * t * ((fun x => √x) ∘ fun t => π * t) t)
  rw [← ((nd_nice h c).dec.hi a).2, ← integral_div]
  --> ⊢ ‖∫ (x : Space), (fun x => nd t c x * f x) x‖ ≤ ∫ (a : Space), |f a| / …
  refine norm_integral_le_of_norm_le (a.int.abs.div_const _) (ae_of_all _ fun x => ?_)
  --> x : Space  ⊢ ‖nd t c x * f x‖ ≤ |f x| / (π * t * ((fun x => √x) ∘ fun t => π * t) t)
  rw [Real.norm_eq_abs, abs_mul, abs_of_pos (nd_pos h c x), nd, nk, div_mul_eq_mul_div]
  --> ⊢ rexp (-‖x - c‖ ^ 2 / t) * |f x| / (π * t * √(π * t)) ≤ |f x| / (π * t * ((fun x => √x) ∘ fun t => π * t) t)
  exact div_le_div_of_nonneg_right (mul_le_of_le_one_left (abs_nonneg _) (exp_le_one_iff.2 (by rw [neg_div, neg_nonpos]; positivity))) (by positivity)
lemma dual {ρ : F1} (h : ρ ∈ GS) (a : Nice f) : 2*ip 1 ρ f ≤ TT f f+DD 0 ρ ρ/(2*π) := by
  obtain ⟨n, m, u, c, p, rfl⟩ : ∃ (n : ℕ) (m u : Fin n → ℝ) (c : Fin n → Space), (∀ i, 0 < u i) ∧ ρ = ∑ i, m i•nd (u i) (c i) := by
    obtain ⟨n, m, g, rfl⟩ := Submodule.mem_span_set'.1 h
    --> n : ℕ;  m : Fin n → ℝ;  g : Fin n → ↑{f | ∃ g, 0 < g 1 ∧ f = gf g};  h : ∑ i, m i • ↑(g i) ∈ GS
    --> ⊢ ∃ n_1 m_1 u c, (∀ (i : Fin n_1), 0 < u i) ∧ ∑ i, m i • ↑(g i) = ∑ i, m_1 i • nd (u i) (c i)
    choose G p e using fun i => (g i).2
    --> G : Fin n → Ga;  p : ∀ (i : Fin n), 0 < G i 1;  e : ∀ (i : Fin n), ↑(g i) = gf (G i)
    exact ⟨n, fun i => m i*G i 0, (G · 1), fun i => cen (G i), p, by simp only [e, gf, mul_smul]⟩
  --> ⊢ 2 * ((ip 1) (∑ i, m i • nd (u i) (c i))) f ≤ (TT f) f + ((DD 0) (∑ i, m i • nd (u i) (c i))) (∑ i, m i • nd (u i) (c i)) / (2 * π)
  let r (t : ℝ) : F1 := ∑ i, m i•nd (u i+t) (c i)
  have q (i) {t : ℝ} (k : 0 ≤ t) : 0 < u i+t := by linarith [p i]
  let E (k : ℝ → ℝ → ℝ) (t : ℝ) := ∑ j, m j*∑ i, m i*k (u i+u j+t) (‖c i-c j‖^2)
  have e (B : BF F1) (k : ℝ → ℝ → ℝ) (z : ∀ {u v}, 0 < u → 0 < v → ∀ a b, B (nd u a) (nd v b) = k (u+v) (‖a-b‖^2)) {s t} (x : 0 ≤ s) (y : 0 ≤ t) : B (r s) (r t) = E k (s+t) := by
    simp [r, E, z (q _ x) (q _ y), add_add_add_comm _ s]
  have d (k l : ℝ → ℝ → ℝ) (C : ℝ) (z : ∀ {u}, 0 < u → ∀ d, HasDerivAt (k · d) (C*l u d) u) {t} (y : 0 ≤ t) : HasDerivAt (E k) (C*E l t) t :=
    (HasDerivAt.fun_sum fun j _ => (HasDerivAt.fun_sum fun i _ => ((z (by linarith [p i, p j]) _).comp_const_add (u i+u j) t).const_mul (m i)).const_mul (m j)).congr_deriv (by simp [E, mul_sum, mul_left_comm _ C])
  have dk {t} := @d K0 nk (-π) K0_D t
  --> dk : ∀ {t : ℝ}, 0 ≤ t → HasDerivAt (E K0) (-π * E nk t) t
  have M (S) (s : 0 < S) := maurey r s (fun t k => NS.sum_mem fun i _ => (nd_nice (q i k) _).smul _) (Q := fun t => -E nk (t+t)) (K := fun t => (E K0 (S+t)-E K0 t)/π) (fun x b t k => by
    --> S : ℝ;  s : 0 < S;  x : Space → ℝ;  b : Nice x;  t : ℝ;  k : 0 ≤ t
    --> ⊢ HasDerivAt (fun t => ((ip 1) (r t)) x) (-(TT (r t)) x / 2) t
    have := HasDerivAt.fun_sum (u := univ) fun i _ => ((heat (q i k) (c i) b).comp_const_add (u i) t).const_mul (m i)
    --> this : HasDerivAt (fun y => ∑ i, m i * ((ip 1) (nd (u i + y) (c i))) x) (∑ i, m i * (-(TT (nd (u i + t) (c i))) x / 2)) t
    simpa [r, neg_div, sum_div, mul_div_assoc] using this)
    (fun t k => (HasDerivAt.comp t (h := fun t => t+t) (d nk tk (-1/2) (fun h d => (nk_D h d).congr_deriv (by ring)) (add_nonneg k k)) ((hasDerivAt_id' t).fun_add (hasDerivAt_id' t))).neg.congr_deriv (by rw [e TT tk nd_TT k k]; /-> S : ℝ;  s : 0 < S;  t : ℝ;  k : 0 ≤ t  ⊢ -(-1 / 2 * E tk (t + t) * (1 + 1)) = E tk (t + t) -/ ring))
    (fun t k => ((((dk (add_nonneg s.le k)).comp_const_add S t).fun_sub (dk k)).div_const π).congr_deriv (by rw [map_sub, LinearMap.sub_apply, e _ nk nd_ip le_rfl k, e _ nk nd_ip s.le k, zero_add]; field_simp; ring)) a
  --> M : ∀ (S : ℝ), 0 < S → 2 * ((ip 1) (r 0 - r S)) f ≤ (TT f) f + ((E K0 (S + S) - E K0 S) / π - (E K0 (S + 0) - E K0 0) / π) / 2
  have l : Tendsto (E K0) atTop (𝓝 0) := by
    simpa using tendsto_finset_sum univ fun j _ => (tendsto_finset_sum univ fun i _ => (K0_lim (u i+u j) (‖c i-c j‖^2)).const_mul (m i)).const_mul (m j)
  have l2 : Tendsto (fun t => ip 1 (r t) f) atTop (𝓝 0) := by
    simpa [r] using tendsto_finset_sum univ fun i _ => ((nd_lim a.dec (c i)).comp (tendsto_atTop_add_const_left _ (u i) tendsto_id)).const_mul (m i)
  simp only [map_sub, LinearMap.sub_apply, add_zero] at M
  --> M : ∀ (S : ℝ), 0 < S → 2 * (((ip 1) (r 0)) f - ((ip 1) (r S)) f) ≤ (TT f) f + ((E K0 (S + S) - E K0 S) / π - (E K0 S - E K0 0) / π) / 2
  have := le_of_tendsto_of_tendsto ((l2.const_sub (ip 1 (r 0) f)).const_mul 2) (((((l.comp (tendsto_id.atTop_add_atTop tendsto_id)).sub l).sub (l.sub_const (E K0 0))).div_const (π*2)).const_add (TT f f)) (((eventually_gt_atTop 0).mono fun S s => (M S s).trans_eq (by rw [← sub_div, div_div]; /-> S : ℝ;  s : 0 < S  ⊢ (TT f) f + (E K0 (S + S) - E K0 S - (E K0 S - E K0 0)) / (π * 2) = (fun x => (TT f) f + ((E K0 ∘ fun x => id x + id x) x - E K0 x - (E K0 x - E K0 0)) / (π * 2)) S -/ rfl)))
  --> this : 2 * (((ip 1) (r 0)) f - 0) ≤ (TT f) f + (0 - 0 - (0 - E K0 0)) / (π * 2)
  have z := e (DD 0) K0 (fun {u v} x y a b => (DD_hi 0 (nd_nice x a).dec (nd_nice y b).dec).uq (rel_hi x y a b (kr_m 0) (kr_nn 0) (kr_nd 0 (add_pos x y) _)) fun _ => rfl) le_rfl le_rfl
  --> z : ((DD 0) (r 0)) (r 0) = E K0 (0 + 0)
  rw [show ∑ i, m i•nd (u i) (c i) = r 0 by simp [r], z]; /-> ⊢ 2 * ((ip 1) (r 0)) f ≤ (TT f) f + E K0 (0 + 0) / (2 * π) -/ simpa [mul_comm] using this
end Z
end

end
section
set_option maxHeartbeats 1000000
noncomputable section
open MeasureTheory Finset Real Filter Topology Asymptotics
namespace Z
variable {u : ℝ} {f : F1}
def gs (f : F1) (x : Space) : ℝ := 1/2*∑ k, Dv (ev k) f x*Dv (ev k) f x
lemma gs_dec (a : Nice f) : Dec (gs f) := by
  have : Dec _ := DecS.smul_mem (1/2) (DecS.sum_mem (t := univ) fun k _ => (a.dd (ev k)).mul (a.dd (ev k)))
  --> this : Dec ((1 / 2) • ∑ i, (Dv (ev i)) f * (Dv (ev i)) f)
  convert this; ext; /-> x✝ : Space  ⊢ gs f x✝ = ((1 / 2) • ∑ i, (Dv (ev i)) f * (Dv (ev i)) f) x✝ -/ simp [gs]
lemma gs_nn (f x) : 0 ≤ gs f x := mul_nonneg (by norm_num) (sum_nonneg fun _ _ => mul_self_nonneg _)
instance : (volume : Measure S2).IsAddHaarMeasure := Measure.prod.instIsAddHaarMeasure _ _
lemma refl_mp {c s : ℝ} (h : c^2+s^2 = 1) : MeasurePreserving fun p : S2 => (c•p.1+s•p.2, s•p.1-c•p.2) := by
  let L : S2 →ₗ[ℝ] S2 := (c•.fst _ _ _+s•.snd _ _ _ : S2 →ₗ[ℝ] Space).prod (s•.fst _ _ _-c•.snd _ _ _)
  have : L*L = 1 := LinearMap.ext fun p => Prod.ext (by simp [L]; match_scalars <;> linarith) (by simp [L]; /-> p : S2  ⊢ s • c • p.1 + s • s • p.2 - c • (s • p.1 - c • p.2) = p.2 -/ match_scalars <;> linarith)
  have d : L.det*L.det = 1 := by rw [← map_mul, this, map_one]
  refine ⟨by fun_prop, (Measure.map_linearMap_addHaar_eq_smul_addHaar volume (left_ne_zero_of_mul_eq_one d)).trans ?_⟩
  --> ⊢ ENNReal.ofReal |(LinearMap.det L)⁻¹| • volume = volume
  rcases mul_self_eq_one_iff.1 d with e | e <;> simp [e]
lemma poinc (h : 0 < u) (a : Space) (n : Nice f) : ip (nd u a) f f ≤ (ip 1 (nd u a) f)^2+u*ip 1 (nd u a) (gs f) := by
  have N := nd_hi h 0
  --> N : HI (nd u 0) 1
  have sh {g : F1} (k : Dec g) : HI (fun x => nd u 0 x*g (a+x)) (ip 1 (nd u a) g) := (((nd_nice h a).dec.hi k).comp (measurePreserving_add_left volume a)).cg (by simp [nd]) rfl
  have d := dint n (m := fun p : S2 => nd u 0 p.1*f (a+p.1)*nd u 0 p.2) (b := fun p => ‖p.1‖+‖p.2‖) ((sh n.dec).prod N).1
    ((int_bd (((hiJ (nd_n h)).prod N).add (N.prod (hiJ (nd_n h)))).1 n.dec (γ := fun p => a+p.1) (by fun_prop)).congr (ae_of_all _ fun p => by ring))
    (fun t p => a+(cos t•p.1+sin t•p.2)) (fun t p => (-sin t)•p.1+cos t•p.2) (by fun_prop) (by fun_prop) (fun t p => (((hasDerivAt_cos t).smul_const _).fun_add ((hasDerivAt_sin t).smul_const _)).const_add a)
    (fun t p => norm_add_le_of_le (by simpa [norm_smul] using mul_le_of_le_one_left (norm_nonneg p.1) (abs_sin_le_one t)) (by simpa [norm_smul] using mul_le_of_le_one_left (norm_nonneg p.2) (abs_cos_le_one t)))
  --> d : ∀ (t : ℝ), HasDerivAt (fun t => ∫ (p : S2), nd u 0 p.1 * f (a + p.1) * nd u 0 p.2 * f (a + (cos t • p.1 + sin t • p.2))) (∫ (p : S2), nd u 0 p.1 * f (a + p.1) * nd u 0 p.2 * ∑ k, (-sin t • p.1 + cos t • p.2).ofLp k * (Dv (ev k)) f (a + (cos t • p.1 + sin t • p.2))) t
  have := av (S := π/2) (by positivity) (fun t _ => (d t).fun_sub ((hasDerivAt_cos t).mul_const (u*ip 1 (nd u a) (gs f)))) fun t t0 t1 => by
    --> t : ℝ;  t0 : 0 ≤ t;  t1 : t ≤ π / 2
    --> ⊢ 0 ≤ (∫ (p : S2), nd u 0 p.1 * f (a + p.1) * nd u 0 p.2 * ∑ k, (-sin t • p.1 + cos t • p.2).ofLp k * (Dv (ev k)) f (a + (cos t • p.1 + sin t • p.2))) - -sin t * (u * ((ip 1) (nd u a)) (gs f))
    have s0 := sin_nonneg_of_nonneg_of_le_pi t0 (by linarith)
    --> s0 : 0 ≤ sin t
    have cs := cos_sq_add_sin_sq t
    --> cs : cos t ^ 2 + sin t ^ 2 = 1
    generalize cos t = c at cs ⊢; generalize sin t = s at cs s0 ⊢
    --> c s : ℝ;  cs : c ^ 2 + s ^ 2 = 1;  s0 : 0 ≤ s
    --> ⊢ 0 ≤ (∫ (p : S2), … * ∑ k, (-s • p.1 + c • p.2).ofLp k * (Dv (ev k)) f (a + (c • p.1 + s • p.2))) - -s * (u * ((ip 1) (nd u a)) (gs f))
    have cU : Continuous fun p : S2 => a+(c•p.1+s•p.2) := by fun_prop
    have cX : Continuous fun p : S2 => a+p.1 := by fun_prop
    have A (k) := hiJ (int_bd (int_bd ((((hiJ (nd_c h k)).prod N).mul (-s)).add ((N.prod (hiJ (nd_c h k))).mul c)).1 n.dec cX) (n.dd (ev k)) cU)
    --> A : ∀ (k : Fin 3), HI (fun p => (-s * (p.1.ofLp k * nd u 0 p.1 * nd u 0 p.2) + c * (nd u 0 p.1 * (p.2.ofLp k * nd u 0 p.2))) * f (a + p.1) * (Dv (ev k)) f (a + (c • p.1 + s • p.2))) (J fun p => (-s * (p.1.ofLp k * nd u 0 p.1 * nd u 0 p.2) + c * (nd u 0 p.1 * (p.2.ofLp k * nd u 0 p.2))) * f (a + p.1) * (Dv (ev k)) f (a + (c • p.1 + s • p.2)))
    have B (k) := hiJ (int_bd (int_bd (N.prod N).1 (n.dd (ev k)) cX) (n.dd (ev k)) cU)
    --> B : ∀ (k : Fin 3), HI (fun p => nd u 0 p.1 * nd u 0 p.2 * (Dv (ev k)) f (a + p.1) * (Dv (ev k)) f (a + (c • p.1 + s • p.2))) (J fun p => nd u 0 p.1 * nd u 0 p.2 * (Dv (ev k)) f (a + p.1) * (Dv (ev k)) f (a + (c • p.1 + s • p.2)))
    have C (k) := ((A k).mul (-2/u)).sub ((B k).mul s)
    have I (k) := (C k).cg (fun _ => rfl) (ibp (((-s)•ev k, c•ev k) : S2) (int_bd (int_bd (N.prod N).1 n.dec cX) (n.dd (ev k)) cU) (C k) fun p => by
      --> k : Fin 3;  p : Space × Space  ⊢ (long)
      have e (t : ℝ) : c•(p.1+t•(-s)•ev k)+s•(p.2+t•c•ev k) = c•p.1+s•p.2 := by module
      simp only [Prod.fst_add, Prod.snd_add, Prod.smul_mk, e, ← add_assoc a p.1]
      --> ⊢ HasDerivAt (fun t => nd u 0 (p.1 + t • -s • ev k) * nd u 0 (p.2 + t • c • ev k) * f (a + p.1 + t • -s • ev k) * …) (-2 / u * ((-s * (p.1.ofLp k * nd u 0 p.1 * nd u 0 p.2) + c * (nd u 0 p.1 * (p.2.ofLp k * nd u 0 p.2))) * f (a + p.1) * (Dv (ev k)) f (a + (c • p.1 + s • p.2))) - s * (nd u 0 p.1 * nd u 0 p.2 * (Dv (ev k)) f (a + p.1) * (Dv (ev k)) f (a + (c • p.1 + s • p.2)))) 0
      refine ((((Dv_line (nd_nice h 0).df _ p.1).fun_mul (Dv_line (nd_nice h 0).df _ p.2)).fun_mul (Dv_line n.df _ (a+p.1))).mul_const _).congr_deriv ?_
      --> ⊢ (((Dv (-s • ev k)) (nd u 0) p.1 * nd u 0 (p.2 + 0 • c • ev k) + nd u 0 (p.1 + 0 • -s • ev k) * (Dv (c • ev k)) (nd u 0) p.2) * f (a + p.1 + 0 • -s • ev k) + nd u 0 (p.1 + 0 • -s • ev k) * nd u 0 (p.2 + 0 • c • ev k) * (Dv (-s • ev k)) f (a + p.1)) * … = … - …
      simp only [nd_D, inner_smul_right, inner_ev]; simp [Dv_eq n.df]; ring).symm
    --> I : ∀ (k : Fin 3), HI (fun x => -2 / u * ((-s * (x.1.ofLp k * nd u 0 x.1 * nd u 0 x.2) + c * (nd u 0 x.1 * (x.2.ofLp k * nd u 0 x.2))) * f (a + x.1) * (Dv (ev k)) f (a + (c • x.1 + s • x.2))) - s * (nd u 0 x.1 * nd u 0 x.2 * (Dv (ev k)) f (a + x.1) * (Dv (ev k)) f (a + (c • x.1 + s • x.2)))) 0
    have G := (sh (gs_dec n)).prod N
    --> G : HI (fun p => nd u 0 p.1 * gs f (a + p.1) * nd u 0 p.2) (((ip 1) (nd u a)) (gs f) * 1)
    have A' := HI.sum univ fun k _ => A k
    --> A' : HI (fun x => ∑ i, (-s * (x.1.ofLp i * nd u 0 x.1 * nd u 0 x.2) + c * (nd u 0 x.1 * (x.2.ofLp i * nd u 0 x.2))) * f (a + x.1) * (Dv (ev i)) f (a + (c • x.1 + s • x.2))) (∑ i, J fun p => (-s * (p.1.ofLp i * nd u 0 p.1 * nd u 0 p.2) + c * (nd u 0 p.1 * (p.2.ofLp i * nd u 0 p.2))) * f (a + p.1) * (Dv (ev i)) f (a + (c • p.1 + s • p.2)))
    rw [(A'.cg (fun p => by simp [Fin.sum_univ_three]; ring) rfl).2]
    --> ⊢ 0 ≤ (∑ i, J fun p => (-s * (p.1.ofLp i * nd u 0 p.1 * nd u 0 p.2) + c * (nd u 0 p.1 * (p.2.ofLp i * nd u 0 p.2))) * f (a + p.1) * (Dv (ev i)) f (a + (c • p.1 + s • p.2))) - -s * (u * ((ip 1) (nd u a)) (gs f))
    refine (((A'.add ((HI.sum univ fun k _ => I k).mul (u/2))).add ((G.add (G.comp (refl_mp cs))).mul (u*s/2))).nn fun p => ?_).trans_eq (by simp only [sum_const_zero]; ring)
    --> p : Space × Space  ⊢ (long)
    have e : nd u 0 (c•p.1+s•p.2)*nd u 0 (s•p.1-c•p.2) = nd u 0 p.1*nd u 0 p.2 := nk_mul h h rfl (by
      --> ⊢ ‖c • p.1 + s • p.2 - 0‖ ^ 2 / u + ‖s • p.1 - c • p.2 - 0‖ ^ 2 / u = ‖p.1 - 0‖ ^ 2 / u + ‖p.2 - 0‖ ^ 2 / u
      rw [← add_div, ← add_div, ← mul_one (‖p.1-0‖^2+_), ← cs]; simp [nsq]; /-> ⊢ ((c * p.1.ofLp 0 + s * p.2.ofLp 0) ^ 2 + (c * p.1.ofLp 1 + s * p.2.ofLp 1) ^ 2 + (c * p.1.ofLp 2 + s * p.2.ofLp 2) ^ 2 + ((s * p.1.ofLp 0 - c * p.2.ofLp 0) ^ 2 + (s * p.1.ofLp 1 - c * p.2.ofLp 1) ^ 2 + (s * p.1.ofLp 2 - c * p.2.ofLp 2) ^ 2)) / u = (p.1.ofLp 0 ^ 2 + p.1.ofLp 1 ^ 2 + p.1.ofLp 2 ^ 2 + (p.2.ofLp 0 ^ 2 + p.2.ofLp 1 ^ 2 + p.2.ofLp 2 ^ 2)) * (c ^ 2 + s ^ 2) / u -/ ring)
    have := nd_pos h 0 p.1; have := nd_pos h 0 p.2
    --> this✝ : 0 < nd u 0 p.1;  this : 0 < nd u 0 p.2  ⊢ (long)
    refine (show 0 ≤ u*s/4*(nd u 0 p.1*nd u 0 p.2)*∑ k, (Dv (ev k) f (a+p.1)-Dv (ev k) f (a+(c•p.1+s•p.2)))^2 by positivity).trans_eq ?_
    simp only []; rw [mul_right_comm (nd u 0 (c•p.1+s•p.2)), e]; simp only [gs, Fin.sum_univ_three]; field_simp; ring
  --> this : (∫ (p : S2), nd u 0 p.1 * f (a + p.1) * nd u 0 p.2 * f (a + (cos 0 • p.1 + sin 0 • p.2))) - cos 0 * (u * ((ip 1) (nd u a)) (gs f)) ≤ (∫ (p : S2), nd u 0 p.1 * f (a + p.1) * nd u 0 p.2 * f (a + (cos (π / 2) • p.1 + sin (π / 2) • p.2))) - cos (π / 2) * (u * ((ip 1) (nd u a)) (gs f))
  simp at this
  --> this : ∫ (p : S2), … * f (a + p.1) ≤ (∫ (p : S2), … * f (a + p.2)) + u * ((ip 1) (nd u a)) (gs f)
  rw [(((sh (n.dec.mul n.dec)).prod N).cg (fun p => by simp; ring) rfl).2, (((sh n.dec).prod (sh n.dec)).cg (fun p => by ring) rfl).2] at this
  --> this : ((ip 1) (nd u a)) (f * f) * 1 ≤ ((ip 1) (nd u a)) f * ((ip 1) (nd u a)) f + u * ((ip 1) (nd u a)) (gs f)
  have e : ip (nd u a) f f = ip 1 (nd u a) (f*f) := by simp [ip_def]
  linarith
lemma hardy0 (n : Nice f) (c : Space) {d : ℝ} (p : 0 < d) : ∃ g, HI g (2*TT f f) ∧ ∀ x, f x*f x/(4*(‖x-c‖^2+d)) ≤ g x := by
  let q : F1 := fun x => (‖x-c‖^2+d)⁻¹
  have qc : Continuous q := .inv₀ (by fun_prop) fun x => by positivity
  have qb {g} (k : Dec g) := k.mulb qc ⟨d⁻¹, fun x => by simp only [q]; rw [abs_of_pos (by positivity)]; gcongr; /-> g : Space → ℝ;  k : Dec g;  x : Space  ⊢ d ≤ ‖x - c‖ ^ 2 + d -/ simp⟩
  --> qb : ∀ {g : Space → ℝ}, Dec g → Dec fun x => g x * q x
  have xb (k : Fin 3) {g} (l : Dec g) := l.mulb (g := fun x => (x-c) k*q x) (by fun_prop) ⟨1+d⁻¹, fun x => by
    --> k : Fin 3;  g : Space → ℝ;  l : Dec g;  x : Space  ⊢ |(x - c).ofLp k * q x| ≤ 1 + d⁻¹
    simp only [q]; rw [abs_mul, abs_of_pos (a := _⁻¹) (by positivity), mul_inv_le_iff₀ (by positivity)]
    --> ⊢ |(x - c).ofLp k| ≤ (1 + d⁻¹) * (‖x - c‖ ^ 2 + d)
    nlinarith [co_le (x-c) k, inv_mul_cancel₀ p.ne', sq_nonneg (‖x-c‖-1), norm_nonneg (x-c), show 0 ≤ d⁻¹*‖x-c‖^2 by positivity]⟩
  --> xb : ∀ (k : Fin 3) {g : Space → ℝ}, Dec g → Dec fun x => g x * ((x - c).ofLp k * q x)
  have F := n.dec.mul n.dec
  --> F : Dec (f * f)
  have C (k) := (((hiJ (xb k (n.dec.mul (n.dd (ev k)))).int).mul 2).add (hiJ (qb F).int)).sub ((hiJ (xb k (xb k F)).int).mul 2)
  --> C : ∀ (k : Fin 3), HI (fun x => 2 * ((f * (Dv (ev k)) f) x * ((x - c).ofLp k * q x)) + (f * f) x * q x - 2 * ((f * f) x * ((x - c).ofLp k * q x) * ((x - c).ofLp k * q x))) (((2 * J fun x => (f * (Dv (ev k)) f) x * ((x - c).ofLp k * q x)) + J fun x => (f * f) x * q x) - 2 * J fun x => (f * f) x * ((x - c).ofLp k * q x) * ((x - c).ofLp k * q x))
  have I (k) := (C k).cg (fun _ => rfl) (ibp (ev k) (xb k F).int (C k) fun x => by
    --> k : Fin 3;  x : Space
    --> ⊢ HasDerivAt (fun t => (f * f) (x + t • ev k) * ((x + t • ev k - c).ofLp k * q (x + t • ev k))) (2 * ((f * (Dv (ev k)) f) x * ((x - c).ofLp k * q x)) + (f * f) x * q x - 2 * ((f * f) x * ((x - c).ofLp k * q x) * ((x - c).ofLp k * q x))) 0
    have l := Dv_line n.df (ev k) x
    --> l : HasDerivAt (fun t => f (x + t • ev k)) ((Dv (ev k)) f x) 0
    refine ((l.fun_mul l).fun_mul ((co_line x c k).fun_mul ((((((hasDerivAt_id' (0:ℝ)).smul_const (ev k)).const_add x).sub_const c).norm_sq.add_const d).fun_inv (by positivity)))).congr_deriv ?_
    --> ⊢ ((Dv (ev k)) f x * f (x + 0 • ev k) + f (x + 0 • ev k) * (Dv (ev k)) f x) * ((x + 0 • ev k - c).ofLp k * (‖x + 0 • ev k - c‖ ^ 2 + d)⁻¹) + f (x + 0 • ev k) * f (x + 0 • ev k) * (1 * (‖x + 0 • ev k - c‖ ^ 2 + d)⁻¹ + (x + 0 • ev k - c).ofLp k * (-(2 * inner ℝ (x + 0 • ev k - c) (1 • ev k)) / (‖x + 0 • ev k - c‖ ^ 2 + d) ^ 2)) = … - …
    simp [inner_ev, q]; field_simp; ring).symm
  --> I : ∀ (k : Fin 3), HI (fun x => 2 * ((f * (Dv (ev k)) f) x * ((x - c).ofLp k * q x)) + (f * f) x * q x - 2 * ((f * f) x * ((x - c).ofLp k * q x) * ((x - c).ofLp k * q x))) 0
  refine ⟨_, (((TT_hi n n).mul 2).add ((HI.sum univ fun k _ => I k).mul (1/2))).cg (fun _ => rfl) (by simp), fun x => ?_⟩
  --> x : Space
  --> ⊢ f x * f x / (4 * (‖x - c‖ ^ 2 + d)) ≤ 2 * (1 / 2 * ∑ k, (Dv (ev k)) f x * (Dv (ev k)) f x) + 1 / 2 * ∑ i, (2 * ((f * (Dv (ev i)) f) x * ((x - c).ofLp i * q x)) + (f * f) x * q x - 2 * ((f * f) x * ((x - c).ofLp i * q x) * ((x - c).ofLp i * q x)))
  have e : q x*(q x*(‖x-c‖^2+d)) = q x := by simp only [q]; /-> ⊢ (‖x - c‖ ^ 2 + d)⁻¹ * ((‖x - c‖ ^ 2 + d)⁻¹ * (‖x - c‖ ^ 2 + d)) = (‖x - c‖ ^ 2 + d)⁻¹ -/ field_simp
  rw [show f x*f x/(4*(‖x-c‖^2+d)) = f x*f x*q x/4 by simp only [q]; /-> ⊢ f x * f x / (4 * (‖x - c‖ ^ 2 + d)) = f x * f x * (‖x - c‖ ^ 2 + d)⁻¹ / 4 -/ field_simp]
  --> ⊢ f x * f x * q x / 4 ≤ …
  have : 0 ≤ ∑ k, (Dv (ev k) f x+(x-c) k*q x*f x/2)^2+5/4*d*(f x*q x)^2 := by positivity
  simp only [nsq, Fin.sum_univ_three, Pi.mul_apply] at e this ⊢
  --> e : q x * (q x * ((x - c).ofLp 0 ^ 2 + (x - c).ofLp 1 ^ 2 + (x - c).ofLp 2 ^ 2 + d)) = q x
  --> this : 0 ≤ ((Dv (ev 0)) f x + (x - c).ofLp 0 * q x * f x / 2) ^ 2 + ((Dv (ev 1)) f x + (x - c).ofLp 1 * q x * f x / 2) ^ 2 + ((Dv (ev 2)) f x + (x - c).ofLp 2 * q x * f x / 2) ^ 2 + 5 / 4 * d * (f x * q x) ^ 2
  --> ⊢ (long)
  linear_combination this+5/4*f x^2*e
def cp (η : ℝ) (c x : Space) : ℝ := 1/max ‖x-c‖ η
lemma pot_cp {η} (p : 0 < η) (c) : Pot (cp η c) := by
  simpa using pot1.mulb (g := cp η c) (continuous_const.div (by fun_prop) fun x => by positivity) ⟨1/η, fun x => by unfold cp; rw [abs_of_pos (by positivity)]; gcongr; /-> x : Space  ⊢ η ≤ max ‖x - c‖ η -/ simp⟩
lemma ae_np (c : Space) : ∀ᵐ x : Space, 0 < ‖x-c‖ := by
  filter_upwards [Measure.ae_ne volume c] with x h; simpa [sub_eq_zero]
lemma hardy (n : Nice f) (c : Space) {η : ℝ} (p : 0 < η) : ip (k1 0 c) f f ≤ ip (cp η c) f f+η*(2*TT f f) := by
  have V := (pot_k1 0 c).hi n.dec n.dec
  --> V : HI (fun x => k1 0 c x * (f x * f x)) (((ip (k1 0 c)) f) f)
  have fc := n.dec.1
  --> fc : Continuous f
  have sq (x : Space) {d : ℝ} (k : 0 < d) : ‖x-c‖ ≤ √(‖x-c‖^2+d) := le_sqrt_of_sq_le (by linarith)
  rw [← V.2]
  --> ⊢ ∫ (x : Space), (fun x => k1 0 c x * (f x * f x)) x ≤ ((ip (cp η c)) f) f + η * (2 * (TT f) f)
  refine le_of_tendsto (tendsto_integral_filter_of_dominated_convergence (l := 𝓝[>] (0:ℝ)) (F := fun d x => 1/√(‖x-c‖^2+d)*(f x*f x)) _ (.of_forall fun d => Measurable.aestronglyMeasurable (by fun_prop)) ?_ V.1 ?_) ?_
  --> ⊢ ∀ᶠ (n : ℝ) in 𝓝[>] 0, ∀ᵐ (a : Space), ‖1 / √(‖a - c‖ ^ 2 + n) * (f a * f a)‖ ≤ k1 0 c a * (f a * f a)
  · filter_upwards [self_mem_nhdsWithin] with d k; filter_upwards [ae_np c] with x l
    --> d : ℝ;  k : d ∈ Set.Ioi 0;  x : Space;  l : 0 < ‖x - c‖
    --> ⊢ ‖1 / √(‖x - c‖ ^ 2 + d) * (f x * f x)‖ ≤ k1 0 c x * (f x * f x)
    simp only [k1, kr, if_true, ← pow_two]; rw [norm_of_nonneg (by positivity)]; gcongr; /-> ⊢ ‖x - c‖ ≤ √(‖x - c‖ ^ 2 + d) -/ exact sq x k
  --> ⊢ ∀ᵐ (a : Space), Tendsto (fun n => 1 / √(‖a - c‖ ^ 2 + n) * (f a * f a)) (𝓝[>] 0) (𝓝 (k1 0 c a * (f a * f a)))
  · filter_upwards [ae_np c] with x l
    --> x : Space;  l : 0 < ‖x - c‖
    --> ⊢ Tendsto (fun n => 1 / √(‖x - c‖ ^ 2 + n) * (f x * f x)) (𝓝[>] 0) (𝓝 (k1 0 c x * (f x * f x)))
    have : ContinuousAt (fun d => 1/√(‖x-c‖^2+d)*(f x*f x)) 0 := by fun_prop (disch := positivity)
    simpa [k1, kr] using this.tendsto.mono_left (nhdsWithin_le_nhds (s := Set.Ioi 0))
  --> ⊢ ∀ᶠ (c_1 : ℝ) in 𝓝[>] 0, ∫ (a : Space), 1 / √(‖a - c‖ ^ 2 + c_1) * (f a * f a) ≤ …
  filter_upwards [self_mem_nhdsWithin] with d (k : 0 < d)
  --> d : ℝ;  k : 0 < d
  --> ⊢ ∫ (a : Space), 1 / √(‖a - c‖ ^ 2 + d) * (f a * f a) ≤ ((ip (cp η c)) f) f + η * (2 * (TT f) f)
  obtain ⟨g, i, l⟩ := hardy0 n c k
  --> g : Space → ℝ;  i : HI g (2 * (TT f) f);  l : ∀ (x : Space), f x * f x / (4 * (‖x - c‖ ^ 2 + d)) ≤ g x
  have G := ((pot_cp p c).hi n.dec n.dec).add (i.mul η)
  --> G : HI (fun x => cp η c x * (f x * f x) + η * g x) (((ip (cp η c)) f) f + η * (2 * (TT f) f))
  rw [← G.2]
  --> ⊢ … ≤ ∫ (x : Space), (fun x => cp η c x * (f x * f x) + η * g x) x
  refine integral_mono_of_nonneg (ae_of_all _ fun x => mul_nonneg (by positivity) (mul_self_nonneg _)) G.1 (ae_of_all _ fun x => ?_)
  --> x : Space
  --> ⊢ (fun a => 1 / √(‖a - c‖ ^ 2 + d) * (f a * f a)) x ≤ (fun x => cp η c x * (f x * f x) + η * g x) x
  have l := l x; have s := sq x k
  --> l : f x * f x / (4 * (‖x - c‖ ^ 2 + d)) ≤ g x;  s : ‖x - c‖ ≤ √(‖x - c‖ ^ 2 + d)
  have s0 : 0 < √(‖x-c‖^2+d) := by positivity
  rw [← sq_sqrt (show 0 ≤ ‖x-c‖^2+d by positivity)] at l
  --> l : f x * f x / (4 * √(‖x - c‖ ^ 2 + d) ^ 2) ≤ g x
  simp only []; generalize √(‖x-c‖^2+d) = r at l s s0
  --> r : ℝ;  l : f x * f x / (4 * r ^ 2) ≤ g x;  s : ‖x - c‖ ≤ r;  s0 : 0 < r
  --> ⊢ 1 / r * (f x * f x) ≤ cp η c x * (f x * f x) + η * g x
  have : 1/r ≤ cp η c x+η/(4*r^2) := by
    unfold cp; rcases le_total ‖x-c‖ η with e | e
    --> e : ‖x - c‖ ≤ η  ⊢ 1 / r ≤ 1 / max ‖x - c‖ η + η / (4 * r ^ 2)
    · rw [max_eq_right e]; field_simp; /-> ⊢ r * η * 4 ≤ r ^ 2 * 4 + η ^ 2 -/ nlinarith [sq_nonneg (2*r-η)]
    --> e : η ≤ ‖x - c‖  ⊢ 1 / r ≤ 1 / max ‖x - c‖ η + η / (4 * r ^ 2)
    · rw [max_eq_left e]; /-> ⊢ 1 / r ≤ 1 / ‖x - c‖ + η / (4 * r ^ 2) -/ exact le_add_of_le_of_nonneg (one_div_le_one_div_of_le (by linarith) s) (by positivity)
  linear_combination (f x)^2*this+η*l
def Res (c : Space) (φ : F1) : BF F1 := ip (k1 0 c)-(2:ℝ)•ip φ+ip (k1 1 c*(φ*φ))
lemma res_le {φ p y : F1} (c) (a : Dec φ) (b : Dec p) (d : Dec y) : 2*ip (k1 0 c) p y ≤ 2*ip 1 (φ*p) y+0.03*ip (k1 0 c) y y+Res c φ p p/0.03 := by
  have V := pot_k1 0 c
  --> V : Pot (k1 0 c)
  have := (((((a.mul b).hi d).sub (V.hi b d)).mul 2).add ((V.hi d d).mul 0.03)).add ((((V.hi b b).sub ((a.pot.hi b b).mul 2)).add (((pot_k1 1 c).mulb (a.mul a).1 (a.mul a).bd).hi b b)).mul (100/3)) |>.nna (by
    --> ⊢ ∀ᵐ (x : Space), 0 ≤ 2 * ((φ * p) x * y x - k1 0 c x * (p x * y x)) + 3e-2 * (k1 0 c x * (y x * y x)) + 100 / 3 * (k1 0 c x * (p x * p x) - 2 * (φ x * (p x * p x)) + (k1 1 c * (φ * φ)) x * (p x * p x))
    filter_upwards [ae_np c] with x l
    --> x : Space;  l : 0 < ‖x - c‖
    refine (show 0 ≤ 100/3*(0.03*y x-(1-‖x-c‖*φ x)*p x)^2/‖x-c‖ by positivity).trans_eq ?_
    --> ⊢ 100 / 3 * (3e-2 * y x - (1 - ‖x - c‖ * φ x) * p x) ^ 2 / ‖x - c‖ = …
    norm_num [k1, kr]; field_simp; /-> ⊢ (3 * y x - 100 * (1 - ‖x - c‖ * φ x) * p x) ^ 2 = 3 * y x * (100 * p x * 2 * (‖x - c‖ * φ x - 1) + 3 * y x) + 100 ^ 2 * p x ^ 2 * (1 - ‖x - c‖ * φ x * 2 + ‖x - c‖ ^ 2 * φ x ^ 2) -/ ring)
  --> this : 0 ≤ 2 * (((ip 1) (φ * p)) y - ((ip (k1 0 c)) p) y) + 3e-2 * ((ip (k1 0 c)) y) y + 100 / 3 * (((ip (k1 0 c)) p) p - 2 * ((ip φ) p) p + ((ip (k1 1 c * (φ * φ))) p) p)
  norm_num [Res] at this ⊢; /-> this : 0 ≤ … + 3 / 100 * ((ip (k1 0 c)) y) y + …  ⊢ 2 * ((ip (k1 0 c)) p) y ≤ 2 * ((ip 1) (φ * p)) y + 3 / 100 * ((ip (k1 0 c)) y) y + (((ip (k1 0 c)) p) p - 2 * ((ip φ) p) p + ((ip (k1 1 c * (φ * φ))) p) p) / (3 / 100) -/ linarith
def Rn (A : ℕ) : Ga := fun k => if k = 2 then (if A = 0 then 0.646 else if A = 1 then -0.341 else -1.218) else if k = 3 then (if A = 0 then 0.628 else if A = 1 then -1.336 else 2.828) else 0
def Zn (A : ℕ) : ℝ := if A < 2 then 4 else 1
def et (A : ℕ) : ℝ := if A < 2 then 0.000985 else 0.002216
def fp (x : Space) : ℝ := exp (-1.2*‖x-cen (Rn 2)‖^2)
def fG : Ga := fun k => if k = 0 then π*(5/6)*√(π*(5/6)) else if k = 1 then 5/6 else Rn 2 k
lemma fG_pos : 0 < fG 1 := by simp [fG]
lemma fp_eq : fp = gf fG := by
  ext x; change _ = π*(5/6)*√(π*(5/6))*nk (5/6) (‖x-cen (Rn 2)‖^2)
  --> x : Space  ⊢ fp x = π * (5 / 6) * √(π * (5 / 6)) * nk (5 / 6) (‖x - cen (Rn 2)‖ ^ 2)
  rw [nk, mul_div_cancel₀ _ (by positivity), fp]; congr 1; /-> ⊢ -1.2 * ‖x - cen (Rn 2)‖ ^ 2 = -‖x - cen (Rn 2)‖ ^ 2 / (5 / 6) -/ ring
lemma fp_dec : Dec fp := fp_eq ▸ (gf_nice fG_pos).dec
def h1 : BF F1 := TT-∑ A ∈ range 3, Zn A•ip (k1 0 (cen (Rn A)))
def hl : BF F1 := h1-(1.4:ℝ)•ip fp
def Bump (N : ℕ) (G : ℕ → Ga) (κ α : ℝ) : Prop := (∀ b < N, 0 < G b 0 ∧ 0 < G b 1) ∧ ∀ x, 1.03*∑ A ∈ range 3, Zn A*cp (et A) (cen (Rn A)) x+1.4*fp x ≤ κ+∑ b ∈ range N, gf (G b) x ∧ ∑ b ∈ range N, G b 1*gf (G b) x ≤ α
def phT (φ : ℕ → F1) : F1 := ∑ A ∈ range 3, Zn A•φ A+(1.4:ℝ)•fp
def hR (φ : ℕ → F1) : BF F1 := hl-∑ A ∈ range 3, (Zn A/0.03)•Res (cen (Rn A)) (φ A)
lemma phT_GS {φ : ℕ → F1} (h : ∀ A < 3, φ A ∈ GS) : phT φ ∈ GS := GS.add_mem (lc_mem GS h Zn) (GS.smul_mem _ (fp_eq ▸ gf_GS fG_pos))
lemma count_core {N G κ α} (B : Bump N G κ α) {φ : ℕ → F1} (h : ∀ A < 3, φ A ∈ GS) {β θ : ℝ} (b : 0 < β) (t : α+β+θ+0.021 ≤ 1) {p y X ρ : F1} (gp : p ∈ GS) (ny : Nice y) (nX : X ∈ GS) (s : ℕ → ℝ) (hs : ∀ b, ip 1 (nd (G b 1) (cen (G b))) y = s b) (r : ρ = phT φ*p+lc N (fun b => gf (G b)) s+X) :
    hR φ p p-(DD 0 ρ ρ/(2*π)-2*ip 1 ρ p+TT p p)/β+∑ b ∈ range N, G b 0*s b^2+2*ip 1 X y-κ*ip 1 y y+θ*TT y y ≤ hl (p+y) (p+y) := by
  have ep (A) : 0 < et A := by unfold et; /-> ⊢ 0 < if A < 2 then 985e-6 else 2216e-6 -/ positivity
  have dy := ny.dec; have np := GS_nice gp
  --> dy : Dec y;  np : Nice p
  have nb (b) (k : b ∈ range N) := (nd_nice (B.1 b (mem_range.1 k)).2 (cen (G b))).dec
  --> nb : ∀ b ∈ range N, Dec (nd (G b 1) (cen (G b)))
  have a1 := (((HI.sum (range 3) fun A _ => ((pot_cp (ep A) (cen (Rn A))).hi dy dy).mul (Zn A)).mul 1.03).add ((fp_dec.pot.hi dy dy).mul 1.4)).le (((dy.hi dy).mul κ).add (HI.sum _ fun b k => ((nb b k).pot.hi dy dy).mul (G b 0))) fun x => by
    --> x : Space
    --> ⊢ 1.03 * ∑ i ∈ range 3, Zn i * (cp (et i) (cen (Rn i)) x * (y x * y x)) + 1.4 * (fp x * (y x * y x)) ≤ κ * (y x * y x) + ∑ i ∈ range N, G i 0 * (nd (G i 1) (cen (G i)) x * (y x * y x))
    have := mul_le_mul_of_nonneg_right (B.2 x).1 (mul_self_nonneg (y x))
    --> this : (1.03 * ∑ A ∈ range 3, Zn A * cp (et A) (cen (Rn A)) x + 1.4 * fp x) * (y x * y x) ≤ (κ + ∑ b ∈ range N, gf (G b) x) * (y x * y x)
    simpa only [add_mul, mul_assoc, sum_mul, gf, Pi.smul_apply, smul_eq_mul] using this
  --> a1 : 1.03 * ∑ i ∈ range 3, Zn i * ((ip (cp (et i) (cen (Rn i)))) y) y + 1.4 * ((ip fp) y) y ≤ κ * ((ip 1) y) y + ∑ i ∈ range N, G i 0 * ((ip (nd (G i 1) (cen (G i)))) y) y
  have a2 := (HI.sum _ fun b k => (((nb b k).hi (gs_dec ny)).mul (G b 1)).mul (G b 0)).le ((show HI (gs y) _ from TT_hi ny ny).mul α) fun x => by
    --> x : Space  ⊢ ∑ i ∈ range N, G i 0 * (G i 1 * (nd (G i 1) (cen (G i)) x * gs y x)) ≤ α * gs y x
    refine le_trans (le_of_eq ?_) (mul_le_mul_of_nonneg_right (B.2 x).2 (gs_nn y x))
    --> ⊢ … = (∑ b ∈ range N, G b 1 * gf (G b) x) * gs y x
    rw [sum_mul]; /-> ⊢ … = ∑ i ∈ range N, G i 1 * gf (G i) x * gs y x -/ exact sumc fun b _ => by simp [gf]; /-> b : ℕ;  x✝ : b < N  ⊢ G b 0 * (G b 1 * (nd (G b 1) (cen (G b)) x * gs y x)) = G b 1 * (G b 0 * nd (G b 1) (cen (G b)) x) * gs y x -/ ring
  --> a2 : ∑ i ∈ range N, G i 0 * (G i 1 * ((ip 1) (nd (G i 1) (cen (G i)))) (gs y)) ≤ α * (TT y) y
  have a3 := sum_le_sum fun b k => mul_le_mul_of_nonneg_left (poinc (B.1 b (mem_range.1 k)).2 (cen (G b)) ny) (B.1 b (mem_range.1 k)).1.le
  --> a3 : ∑ i ∈ range N, G i 0 * ((ip (nd (G i 1) (cen (G i)))) y) y ≤ ∑ i ∈ range N, G i 0 * (((ip 1) (nd (G i 1) (cen (G i)))) y ^ 2 + G i 1 * ((ip 1) (nd (G i 1) (cen (G i)))) (gs y))
  simp only [hs, mul_add, sum_add_distrib] at a3
  --> a3 : … ≤ ∑ x ∈ range N, G x 0 * s x ^ 2 + ∑ x ∈ range N, G x 0 * (G x 1 * ((ip 1) (nd (G x 1) (cen (G x)))) (gs y))
  have a4 : 2*ip 1 ρ y-2*TT p y-β*TT y y ≤ (DD 0 ρ ρ/(2*π)-2*ip 1 ρ p+TT p p)/β := by
    have := dual (ρ := ρ) (r ▸ GS.add_mem (GS.add_mem (GS_mul (phT_GS h) gp) (lc_mem GS (fun b k => gf_GS (B.1 b k).2) s)) nX) (np.add (ny.smul β))
    --> this : 2 * ((ip 1) ρ) (p + β • y) ≤ (TT (p + β • y)) (p + β • y) + ((DD 0) ρ) ρ / (2 * π)
    rw [le_div_iff₀ b]; simp [TT_comm y p] at this; /-> this : 2 * (((ip 1) ρ) p + β * ((ip 1) ρ) y) ≤ (TT p) p + β * (TT p) y + β * ((TT p) y + β * (TT y) y) + ((DD 0) ρ) ρ / (2 * π)  ⊢ (2 * ((ip 1) ρ) y - 2 * (TT p) y - β * (TT y) y) * β ≤ ((DD 0) ρ) ρ / (2 * π) - 2 * ((ip 1) ρ) p + (TT p) p -/ linarith
  have a5 : ip 1 ρ y = ∑ A ∈ range 3, Zn A*ip 1 (φ A*p) y+1.4*ip fp p y+∑ b ∈ range N, G b 0*s b^2+ip 1 X y := by
    rw [show ip fp p y = ip 1 (fp*p) y by simp [ip_def, mul_assoc]]
    --> ⊢ ((ip 1) ρ) y = … + 1.4 * ((ip 1) (fp * p)) y + ∑ b ∈ range N, G b 0 * s b ^ 2 + ((ip 1) X) y
    simp [r, phT, add_mul, sum_mul, lc_l, gf, hs]; /-> ⊢ ∑ x ∈ range N, s x * (G x 0 * s x) = ∑ b ∈ range N, G b 0 * s b ^ 2 -/ exact sumc fun _ _ => by ring
  have a6 (A) := hardy ny (cen (Rn A)) (ep A)
  --> a6 : ∀ (A : ℕ), ((ip (k1 0 (cen (Rn A)))) y) y ≤ ((ip (cp (et A) (cen (Rn A)))) y) y + et A * (2 * (TT y) y)
  have a7 (A) (k) := res_le (cen (Rn A)) (GS_nice (h A k)).dec np.dec dy
  --> a7 : ∀ A < 3, 2 * ((ip (k1 0 (cen (Rn A)))) p) y ≤ 2 * ((ip 1) (φ A * p)) y + 3e-2 * ((ip (k1 0 (cen (Rn A)))) y) y + ((Res (cen (Rn A)) (φ A)) p) p / 3e-2
  have b0 := a6 0; have b1 := a6 1; have b2 := a6 2; have c0 := a7 0 (by simp); have c1 := a7 1 (by simp); have c2 := a7 2 (by simp)
  --> b0 : ((ip (k1 0 (cen (Rn 0)))) y) y ≤ ((ip (cp (et 0) (cen (Rn 0)))) y) y + et 0 * (2 * (TT y) y)
  --> b1 : ((ip (k1 0 (cen (Rn 1)))) y) y ≤ ((ip (cp (et 1) (cen (Rn 1)))) y) y + et 1 * (2 * (TT y) y)
  --> b2 : ((ip (k1 0 (cen (Rn 2)))) y) y ≤ ((ip (cp (et 2) (cen (Rn 2)))) y) y + et 2 * (2 * (TT y) y)
  --> c0 : 2 * ((ip (k1 0 (cen (Rn 0)))) p) y ≤ 2 * ((ip 1) (φ 0 * p)) y + 3e-2 * ((ip (k1 0 (cen (Rn 0)))) y) y + ((Res (cen (Rn 0)) (φ 0)) p) p / 3e-2
  --> c1 : 2 * ((ip (k1 0 (cen (Rn 1)))) p) y ≤ 2 * ((ip 1) (φ 1 * p)) y + 3e-2 * ((ip (k1 0 (cen (Rn 1)))) y) y + ((Res (cen (Rn 1)) (φ 1)) p) p / 3e-2
  --> c2 : 2 * ((ip (k1 0 (cen (Rn 2)))) p) y ≤ 2 * ((ip 1) (φ 2 * p)) y + 3e-2 * ((ip (k1 0 (cen (Rn 2)))) y) y + ((Res (cen (Rn 2)) (φ 2)) p) p / 3e-2
  have T := TT_nn ny; have T2 := mul_le_mul_of_nonneg_right t T
  --> T : 0 ≤ (TT y) y;  T2 : (α + β + θ + 21e-3) * (TT y) y ≤ 1 * (TT y) y
  norm_num [hR, hl, h1, sum_range_succ, Zn, et, ip_comm _ y p, TT_comm y p] at a1 a5 b0 b1 b2 c0 c1 c2 T2 ⊢
  --> a1 : 103 / 100 * (4 * ((ip (cp (197 / 200000) (cen (Rn 0)))) y) y + 4 * ((ip (cp (197 / 200000) (cen (Rn 1)))) y) y + ((ip (cp (277 / 125000) (cen (Rn 2)))) y) y) + 7 / 5 * ((ip fp) y) y ≤ …
  --> a5 : ((ip 1) ρ) y = 4 * ((ip 1) (φ 0 * p)) y + 4 * ((ip 1) (φ 1 * p)) y + ((ip 1) (φ 2 * p)) y + 7 / 5 * ((ip fp) p) y + ∑ b ∈ range N, G b 0 * s b ^ 2 + ((ip 1) X) y
  --> b0 : ((ip (k1 0 (cen (Rn 0)))) y) y ≤ ((ip (cp (197 / 200000) (cen (Rn 0)))) y) y + 197 / 200000 * (2 * (TT y) y)
  --> b1 : ((ip (k1 0 (cen (Rn 1)))) y) y ≤ ((ip (cp (197 / 200000) (cen (Rn 1)))) y) y + 197 / 200000 * (2 * (TT y) y)
  --> b2 : ((ip (k1 0 (cen (Rn 2)))) y) y ≤ ((ip (cp (277 / 125000) (cen (Rn 2)))) y) y + 277 / 125000 * (2 * (TT y) y)
  --> c0 : 2 * ((ip (k1 0 (cen (Rn 0)))) p) y ≤ 2 * ((ip 1) (φ 0 * p)) y + 3 / 100 * ((ip (k1 0 (cen (Rn 0)))) y) y + ((Res (cen (Rn 0)) (φ 0)) p) p / (3 / 100)
  --> c1 : 2 * ((ip (k1 0 (cen (Rn 1)))) p) y ≤ 2 * ((ip 1) (φ 1 * p)) y + 3 / 100 * ((ip (k1 0 (cen (Rn 1)))) y) y + ((Res (cen (Rn 1)) (φ 1)) p) p / (3 / 100)
  --> c2 : 2 * ((ip (k1 0 (cen (Rn 2)))) p) y ≤ 2 * ((ip 1) (φ 2 * p)) y + 3 / 100 * ((ip (k1 0 (cen (Rn 2)))) y) y + ((Res (cen (Rn 2)) (φ 2)) p) p / (3 / 100)
  --> T2 : (α + β + θ + 21 / 1000) * (TT y) y ≤ (TT y) y  ⊢ (long)
  linarith
def co (e : ℕ → F1) : F1 →ₗ[ℝ] ℕ → ℝ := .pi fun i => ip 1 (e i)
lemma co_ap (e x i) : co e x i = ip 1 (e i) x := rfl
variable {n : ℕ} {e : ℕ → F1}
lemma ON.co (o : ON n e) (c) {i} (h : i < n) : ip 1 (e i) (lc n e c) = c i := by
  rw [lc_r, sumc fun j k => by rw [o.2 i h j k]]; /-> ⊢ (∑ i_1 ∈ range n, c i_1 * if i = i_1 then 1 else 0) = c i -/ simp [h]
lemma ON.ip (o : ON n e) (c d) : Z.ip 1 (lc n e c) (lc n e d) = ∑ i ∈ range n, c i*d i := by
  rw [lc_l]; /-> ⊢ ∑ i ∈ range n, c i * ((Z.ip 1) (e i)) ((lc n e) d) = ∑ i ∈ range n, c i * d i -/ exact sumc fun i h => by rw [o.co d h]
def Qj (n : ℕ) (e : ℕ → F1) : F1 →ₗ[ℝ] F1 := .id-lc n e ∘ₗ co e
lemma ON.Q (o : ON n e) (c x) : Z.ip 1 (lc n e c) (Qj n e x) = 0 := by
  simp [Qj, o.ip]; /-> ⊢ ((Z.ip 1) ((lc n e) c)) x - ∑ i ∈ range n, c i * (Z.co e) x i = 0 -/ simp [lc_l, co_ap]
lemma lc_lc {V : Type} [AddCommGroup V] [Module ℝ V] (L : (ℕ → ℝ) →ₗ[ℝ] V) (m) (A : ℕ → ℕ → ℝ) (c) : lc m (fun i => L (A i)) c = L (lc m A c) := by simp [lc_def]
def Aj (n : ℕ) (e : ℕ → F1) (A : ℕ → ℕ → ℝ) : F1 →ₗ[ℝ] F1 := lc n e ∘ₗ lc n A ∘ₗ co e
def tau (n : ℕ) (e : ℕ → F1) (A : ℕ → ℕ → ℝ) (ε : ℝ) : BF F1 := TT.compl₁₂ (Qj n e+Aj n e A) (Qj n e+Aj n e A)+ε⁻¹•(ip 1).compl₁₂ (Aj n e A) (Aj n e A)
def DP (n : ℕ) (e : ℕ → F1) (ε : ℝ) : BF F1 := (2*π)⁻¹•DD 0+ε•∑ i ∈ range n, (LinearMap.mul ℝ ℝ).compl₁₂ (ip 1 (e i)) (ip 1 (e i))
lemma DP_def (n e ε f g) : DP n e ε f g = DD 0 f g/(2*π)+ε*∑ i ∈ range n, ip 1 (e i) f*ip 1 (e i) g := by simp [DP]; /-> ⊢ π⁻¹ * 2⁻¹ * ((DD 0) f) g = ((DD 0) f) g / (2 * π) -/ ring
lemma tau_dual (o : ON n e) (A) {ε} (p : 0 < ε) {ρ x} (r : ρ ∈ GS) (a : Nice x) : 2*ip 1 ρ (Qj n e x) ≤ tau n e A ε x x+DP n e ε ρ ρ := by
  have h := dual r (f := Qj n e x+Aj n e A x) ((a.sub (lc_mem NS o.1 _)).add (lc_mem NS o.1 _))
  --> h : 2 * ((ip 1) ρ) ((Qj n e) x + (Aj n e A) x) ≤ (TT ((Qj n e) x + (Aj n e A) x)) ((Qj n e) x + (Aj n e A) x) + ((DD 0) ρ) ρ / (2 * π)
  have k : 0 ≤ 2*ip 1 (Aj n e A x) ρ+ε⁻¹*ip 1 (Aj n e A x) (Aj n e A x)+ε*∑ i ∈ range n, ip 1 (e i) ρ*ip 1 (e i) ρ := by
    simp only [Aj, LinearMap.comp_apply]; generalize lc n A _ = c
    --> c : ℕ → ℝ  ⊢ 0 ≤ 2 * ((ip 1) ((lc n e) c)) ρ + ε⁻¹ * ((ip 1) ((lc n e) c)) ((lc n e) c) + …
    rw [o.ip, lc_l]; simp only [mul_sum, ← sum_add_distrib]
    --> ⊢ 0 ≤ ∑ x ∈ range n, (2 * (c x * ((ip 1) (e x)) ρ) + ε⁻¹ * (c x * c x) + ε * (((ip 1) (e x)) ρ * ((ip 1) (e x)) ρ))
    exact sum_nonneg fun i _ => (show 0 ≤ (c i+ε*ip 1 (e i) ρ)^2/ε by positivity).trans_eq (by field_simp; /-> i : ℕ;  x✝ : i ∈ range n  ⊢ (c i + ε * ((ip 1) (e i)) ρ) ^ 2 = c i * (ε * ((ip 1) (e i)) ρ * 2 + c i) + ε ^ 2 * ((ip 1) (e i)) ρ ^ 2 -/ ring)
  simp [tau, DP_def, ip_comm 1 ρ (Aj _ _ _ _)] at h ⊢; linarith
def PSD (n : ℕ) (M : ℕ → ℕ → ℝ) : Prop := ∀ x, 0 ≤ bf n M x x
def pv (n : ℕ) (e : ℕ → F1) (A : ℕ → ℕ → ℝ) (i : ℕ) : F1 := e i-lc n e (A i)
lemma count_fin (o : ON n e) (eg : ∀ i < n, e i ∈ GS) {N G κ α} (B : Bump N G κ α) {φ : ℕ → F1} (h : ∀ A < 3, φ A ∈ GS) {β θ : ℝ} (b : 0 < β) (t : α+β+θ+0.021 ≤ 1) (ε : ℝ) (A Y H C U D : ℕ → ℕ → ℝ) (ρ : ℕ → F1)
    (hρ : ∀ i, ρ i = (if i < n then phT φ*pv n e A i else gf (G (i-n)))+lc n e (Y i))
    (hC : ∀ i < n, ∀ j < n, C i j = hR φ (pv n e A i) (pv n e A j)-TT (pv n e A i) (pv n e A j)/β-(κ+θ/ε)*ip 1 (lc n e (A i)) (lc n e (A j))-H i j)
    (hU : ∀ i < n+N, ∀ j < n, U i j = ip 1 (ρ i) (pv n e A j)/β+ip 1 (lc n e (Y i)) (lc n e (A j)))
    (hD : ∀ i < n+N, ∀ j < n+N, D i j = DD 0 (ρ i) (ρ j))
    (P : PSD (n+N) fun i j => (if i < n then (if j < n then C i j else 0) else if i = j then G (i-n) 0 else 0)+(if j < n then U i j else 0)+(if i < n then U j i else 0)-D i j/(2*π*β)) {x : F1} (a : Nice x) :
    bf n H (co e x) (co e x)-κ*(ip 1 x x-∑ i ∈ range n, co e x i^2)+θ*tau n e A ε x x ≤ hl x x := by
  set c := co e x
  --> ⊢ ((bf n H) c) c - κ * (((ip 1) x) x - ∑ i ∈ range n, c i ^ 2) + θ * ((tau n e A ε) x) x ≤ (hl x) x
  let p := lc n (pv n e A) c
  let y := Qj n e x+Aj n e A x
  have py : p+y = x := by
    simp only [p, y, Qj, Aj, LinearMap.comp_apply, ← lc_lc]; /-> ⊢ (lc n (pv n e A)) c + ((LinearMap.id - lc n e ∘ₗ co e) x + (lc n fun i => (lc n e) (A i)) ((co e) x)) = x -/ simp [lc_def n _ c, lc_def n _ (co e x), pv, smul_sub, c]
  have gp : p ∈ GS := lc_mem GS (fun i k => GS.sub_mem (eg i k) (lc_mem GS eg _)) _
  let s (b) := ip 1 (nd (G b 1) (cen (G b))) y
  obtain ⟨z, z1, z2⟩ : ∃ z : ℕ → ℝ, (∀ i ∈ range n, z i = c i) ∧ ∀ b, z (n+b) = s b := ⟨fun i => if i < n then c i else s (i-n), by simp +contextual, by simp⟩
  simp only [mem_range] at z1
  --> z1 : ∀ i < n, z i = c i
  let X := lc (n+N) (fun i => lc n e (Y i)) z
  have K := count_core B h b t (y := y) (X := X) (ρ := lc (n+N) ρ z) gp ((a.sub (lc_mem NS o.1 _)).add (lc_mem NS o.1 _)) (lc_mem GS (fun i _ => lc_mem GS eg _) _) s (fun _ => rfl) (by
    --> ⊢ (lc (n + N) ρ) z = phT φ * p + (lc N fun b => gf (G b)) s + X
    simp only [X, lc_def (n+N), hρ, smul_add, sum_add_distrib]; congr 1
    --> ⊢ (∑ x ∈ range (n + N), z x • if x < n then phT φ * pv n e A x else gf (G (x - n))) = …
    simp +contextual [sum_range_add, z2, p, lc_def, mul_sum]; /-> ⊢ (∑ x ∈ range n, if x < n then z x • (phT φ * pv n e A x) else z x • gf (G (x - n))) = ∑ x ∈ range n, c x • (phT φ * pv n e A x) -/ exact sumc fun i k => by simp [k, z1])
  --> K : ((hR φ) p) p - (((DD 0) ((lc (n + N) ρ) z)) ((lc (n + N) ρ) z) / (2 * π) - 2 * ((ip 1) ((lc (n + N) ρ) z)) p + (TT p) p) / β + ∑ b ∈ range N, G b 0 * s b ^ 2 + 2 * ((ip 1) X) y - κ * ((ip 1) y) y + θ * (TT y) y ≤ (hl (p + y)) (p + y)
  rw [py] at K
  --> K : ((hR φ) p) p - (((DD 0) ((lc (n + N) ρ) z)) ((lc (n + N) ρ) z) / (2 * π) - 2 * ((ip 1) ((lc (n + N) ρ) z)) p + (TT p) p) / β + ∑ b ∈ range N, G b 0 * s b ^ 2 + 2 * ((ip 1) X) y - κ * ((ip 1) y) y + θ * (TT y) y ≤ (hl x) x
  have e1 : bf n C c c = hR φ p p-TT p p/β-(κ+θ/ε)*ip 1 (Aj n e A x) (Aj n e A x)-bf n H c c := by
    rw [bf_cg hC]; simp only [Aj, LinearMap.comp_apply, ← lc_lc, p, c, lc_bf _ n _ _ (co e x), bf_def, mul_sum, sum_div, ← sum_sub_distrib]
    exact sumc fun i _ => sumc fun j _ => by ring
  have e2 : ∑ i ∈ range (n+N), ∑ j ∈ range (n+N), z i*(if j < n then U i j else 0)*z j = ip 1 (lc (n+N) ρ z) p/β+ip 1 X (Aj n e A x) := by
    simp only [X, lc_l _ (n+N), sum_div, ← sum_add_distrib]; refine sumc fun i k => ?_
    --> i : ℕ;  k : i < n + N
    --> ⊢ … = z i * ((ip 1) (ρ i)) p / β + z i * ((ip 1) ((lc n e) (Y i))) ((Aj n e A) x)
    simp only [Aj, LinearMap.comp_apply, ← lc_lc, p, c, lc_r _ n _ (co e x), mul_sum, sum_div, ← sum_add_distrib]
    --> ⊢ … = ∑ x_1 ∈ range n, (z i * ((co e) x x_1 * ((ip 1) (ρ i)) (pv n e A x_1)) / β + z i * ((co e) x x_1 * ((ip 1) ((lc n e) (Y i))) ((lc n e) (A x_1))))
    simp [sum_range_add]; /-> ⊢ (∑ x ∈ range n, if x < n then z i * U i x * z x else 0) = … -/ exact sumc fun j l => by simp [l, z1, hU i k j l, c]; /-> j : ℕ;  l : j < n  ⊢ z i * (((ip 1) (ρ i)) (pv n e A j) / β + ((ip 1) ((lc n e) (Y i))) ((lc n e) (A j))) * (co e) x j = z i * ((co e) x j * ((ip 1) (ρ i)) (pv n e A j)) / β + z i * ((co e) x j * ((ip 1) ((lc n e) (Y i))) ((lc n e) (A j))) -/ ring
  have e3 : ∑ i ∈ range (n+N), ∑ j ∈ range (n+N), z i*(if i < n then U j i else 0)*z j = ∑ i ∈ range (n+N), ∑ j ∈ range (n+N), z i*(if j < n then U i j else 0)*z j := by
    rw [sum_comm]; /-> ⊢ ∑ y ∈ range (n + N), ∑ x ∈ range (n + N), (z x * if x < n then U y x else 0) * z y = … -/ exact sumc fun i _ => sumc fun j _ => by ring
  have e4 : ∑ i ∈ range (n+N), ∑ j ∈ range (n+N), z i*(D i j/(2*π*β))*z j = DD 0 (lc (n+N) ρ z) (lc (n+N) ρ z)/(2*π*β) := by
    simp only [lc_bf, bf_def, sum_div]; /-> ⊢ … = ∑ x ∈ range (n + N), ∑ i ∈ range (n + N), z x * ((DD 0) (ρ x)) (ρ i) * z i / (2 * π * β) -/ exact sumc fun i k => sumc fun j l => by rw [hD i k j l]; /-> i : ℕ;  k : i < n + N;  j : ℕ;  l : j < n + N  ⊢ z i * (((DD 0) (ρ i)) (ρ j) / (2 * π * β)) * z j = z i * ((DD 0) (ρ i)) (ρ j) * z j / (2 * π * β) -/ ring
  have e5 : ∑ i ∈ range (n+N), ∑ j ∈ range (n+N), z i*(if i < n then (if j < n then C i j else 0) else if i = j then G (i-n) 0 else 0)*z j = bf n C c c+∑ b ∈ range N, G b 0*s b^2 := by
    rw [sum_range_add, bf_def]; congr 1 <;> refine sumc fun i k => ?_
    --> i : ℕ;  k : i < n  ⊢ … = ∑ j ∈ range n, c i * C i j * c j
    · simp [k, sum_range_add]; /-> ⊢ (∑ x ∈ range n, if x < n then z i * C i x * z x else 0) = ∑ j ∈ range n, c i * C i j * c j -/ exact sumc fun j l => by simp [l, z1, k]
    --> i : ℕ;  k : i < N
    --> ⊢ ∑ j ∈ range (n + N), (z (n + i) * if n + i < n then if j < n then C (n + i) j else 0 else if n + i = j then G (n + i - n) 0 else 0) * z j = G i 0 * s i ^ 2
    · simp [k, z2]; /-> ⊢ s i * G i 0 * s i = G i 0 * s i ^ 2 -/ ring
  have P := P z
  --> P : 0 ≤ ((bf (n + N) …) z) z
  simp only [bf_def, mul_add, add_mul, mul_sub, sub_mul, sum_add_distrib, sum_sub_distrib] at P
  --> P : 0 ≤ ∑ x ∈ range (n + N), ∑ x_1 ∈ range (n + N), (z x * if x < n then if x_1 < n then C x x_1 else 0 else if x = x_1 then G (x - n) 0 else 0) * z x_1 + ∑ x ∈ range (n + N), ∑ x_1 ∈ range (n + N), (z x * if x_1 < n then U x x_1 else 0) * z x_1 + ∑ x ∈ range (n + N), ∑ x_1 ∈ range (n + N), (z x * if x < n then U x_1 x else 0) * z x_1 - ∑ x ∈ range (n + N), ∑ x_1 ∈ range (n + N), z x * (D x x_1 / (2 * π * β)) * z x_1
  rw [e3, e2, e4, e5, e1] at P
  --> P : 0 ≤ ((hR φ) p) p - (TT p) p / β - (κ + θ / ε) * ((ip 1) ((Aj n e A) x)) ((Aj n e A) x) - ((bf n H) c) c + ∑ b ∈ range N, G b 0 * s b ^ 2 + (((ip 1) ((lc (n + N) ρ) z)) p / β + ((ip 1) X) ((Aj n e A) x)) + (((ip 1) ((lc (n + N) ρ) z)) p / β + ((ip 1) X) ((Aj n e A) x)) - ((DD 0) ((lc (n + N) ρ) z)) ((lc (n + N) ρ) z) / (2 * π * β)
  have f1 : ip 1 X y = ip 1 X (Aj n e A x) := by simp only [y, map_add, X, lc_lc, o.Q, zero_add]
  have f2 : ip 1 y y = ip 1 x x-∑ i ∈ range n, c i^2+ip 1 (Aj n e A x) (Aj n e A x) := by
    have q : ip 1 (Aj n e A x) (Qj n e x) = 0 := o.Q _ _
    simp [y, q, ip_comm 1 (Qj n e x) (Aj n e A x)]
    --> ⊢ ((ip 1) ((Qj n e) x)) ((Qj n e) x) = ((ip 1) x) x - ∑ i ∈ range n, c i ^ 2
    simp [Qj, o.ip, ip_comm 1 x (lc _ _ _)]; /-> ⊢ ((ip 1) x) x - ((ip 1) ((lc n e) ((co e) x))) x - (((ip 1) ((lc n e) ((co e) x))) x - ∑ i ∈ range n, (co e) x i * (co e) x i) = … -/ simp [lc_l, co_ap, c, pow_two]
  rw [f1, f2] at K
  --> K : … + 2 * ((ip 1) X) ((Aj n e A) x) - κ * (((ip 1) x) x - ∑ i ∈ range n, c i ^ 2 + ((ip 1) ((Aj n e A) x)) ((Aj n e A) x)) + θ * (TT y) y ≤ (hl x) x
  rw [show tau n e A ε x x = TT y y+ε⁻¹*ip 1 (Aj n e A x) (Aj n e A x) from rfl]
  --> ⊢ … + θ * ((TT y) y + ε⁻¹ * ((ip 1) ((Aj n e A) x)) ((Aj n e A) x)) ≤ (hl x) x
  linear_combination K+P
end Z
end

end
section
set_option maxHeartbeats 1000000
noncomputable section
open MeasureTheory Finset Real Filter Topology Asymptotics
namespace Z
section
def sl (y : Space) : F2 →ₗ[ℝ] F1 := LinearMap.funLeft ℝ ℝ fun x => (x,y)
lemma sl_ap (y z x) : sl y z x = z (x,y) := rfl
def ct : F2 →ₗ[ℝ] F1 →ₗ[ℝ] F1 := LinearMap.mk₂ ℝ (fun z h y => ip 1 (sl y z) h) (by intros; ext; simp) (by intros; ext; simp) (by intros; ext; simp) (by intros; ext; /-> c✝ : ℝ;  m✝ : S2 → ℝ;  n✝ : Space → ℝ;  x✝ : Space  ⊢ ((ip 1) ((sl x✝) m✝)) (c✝ • n✝) = (c✝ • fun y => ((ip 1) ((sl y) m✝)) n✝) x✝ -/ simp)
lemma ct_ap (z h y) : ct z h y = ip 1 (sl y z) h := rfl
def ez (G : Ga) (w : ℝ) : F2 := fun p => gf G p.1*gf G p.2*nd w p.2 p.1
def blur (G : Ga) (w : ℝ) : Ga := fun k => if k = 1 then G 1+w else G k
def eQ (G : Ga) (w : ℝ) : Ga := gmul G (blur G w)
def ek (G : Ga) (w : ℝ) : ℝ := G 1/(G 1+w)
def mix (G : Ga) (w : ℝ) (m : Ga) : Ga := fun j => if j = 0 then m 0 else if j = 1 then ek G w*w+ek G w^2*m 1 else (1-ek G w)*G j+ek G w*m j
lemma cen_mix (G w m) : cen (mix G w m) = (1-ek G w)•cen G+ek G w•cen m := by
  ext i; /-> i : Fin 3  ⊢ (cen (mix G w m)).ofLp i = ((1 - ek G w) • cen G + ek G w • cen m).ofLp i -/ fin_cases i <;> simp [cen, mix]
def ES : Submodule ℝ F2 := .span ℝ {z | ∃ G w, 0 < G 1 ∧ 0 < w ∧ z = ez G w}
variable {G G' g h : Ga} {w w' : ℝ} {z z' : F2}
lemma gf_ap (G x) : gf G x = G 0*nd (G 1) (cen G) x := rfl
lemma eQ_pos (a : 0 < G 1) (b : 0 < w) : 0 < eQ G w 1 := gmul_pos a (add_pos a b)
lemma ek_pos (a : 0 < G 1) (b : 0 < w) : 0 < ek G w*w := by unfold ek; /-> ⊢ 0 < G 1 / (G 1 + w) * w -/ positivity
lemma mix_pos (a : 0 < G 1) (b : 0 < w) (c : 0 < h 1) : 0 < mix G w h 1 := add_pos_of_pos_of_nonneg (ek_pos a b) (by positivity)
lemma ez_sl (a : 0 < G 1) (b : 0 < w) (y) : sl y (ez G w) = gf (eQ G w) y•nd (ek G w*w) ((1-ek G w)•cen G+ek G w•y) := by
  ext x
  --> x : Space
  --> ⊢ (sl y) (ez G w) x = (gf (eQ G w) y • nd (ek G w * w) ((1 - ek G w) • cen G + ek G w • y)) x
  have h := nd_mul a b 1 (cen G) 0 y x
  --> h : nd (G 1) (cen G) x * nd w (0 + 1 • x) y = nd (w + 1 ^ 2 * G 1) (0 + 1 • cen G) y * nd (G 1 * w / (w + 1 ^ 2 * G 1)) ((w + 1 ^ 2 * G 1)⁻¹ • (w • cen G + (1 * G 1) • (y - 0))) x
  have e : (w+G 1)⁻¹•(w•cen G+G 1•y) = (1-ek G w)•cen G+ek G w•y := by unfold ek; /-> ⊢ (w + G 1)⁻¹ • (w • cen G + G 1 • y) = (1 - G 1 / (G 1 + w)) • cen G + (G 1 / (G 1 + w)) • y -/ match_scalars <;> field_simp <;> ring
  have f : G 1*w/(w+G 1) = ek G w*w := by unfold ek; /-> ⊢ G 1 * w / (w + G 1) = G 1 / (G 1 + w) * w -/ ring
  simp only [one_pow, one_mul, one_smul, zero_add, sub_zero, e, f] at h
  --> h : nd (G 1) (cen G) x * nd w x y = nd (w + G 1) (cen G) y * nd (ek G w * w) ((1 - ek G w) • cen G + ek G w • y) x
  rw [eQ, ← gf_mul (h := blur G w) a (add_pos a b)]
  --> ⊢ (sl y) (ez G w) x = ((gf G * gf (blur G w)) y • nd (ek G w * w) ((1 - ek G w) • cen G + ek G w • y)) x
  have k : gf (blur G w) y = G 0*nd (w+G 1) (cen G) y := by rw [add_comm]; /-> ⊢ gf (blur G w) y = G 0 * nd (G 1 + w) (cen G) y -/ rfl
  simp only [sl_ap, ez, Pi.smul_apply, Pi.mul_apply, smul_eq_mul, k, gf_ap G x, nd_comm w y x]
  --> ⊢ G 0 * nd (G 1) (cen G) x * gf G y * nd w x y = gf G y * (G 0 * nd (w + G 1) (cen G) y) * nd (ek G w * w) ((1 - ek G w) • cen G + ek G w • y) x
  linear_combination G 0*gf G y*h
lemma ez_ES (a : 0 < G 1) (b : 0 < w) : ez G w ∈ ES := Submodule.subset_span ⟨G,w,a,b,rfl⟩
lemma nd_GS {u} (a : 0 < u) (c) : nd u c ∈ GS := by
  let g : Ga := fun k => if k = 0 then 1 else if k = 1 then u else if k = 2 then c 0 else if k = 3 then c 1 else c 2
  have e : cen g = c := by ext i; /-> i : Fin 3  ⊢ (cen g).ofLp i = c.ofLp i -/ fin_cases i <;> simp [cen, g]
  have := gf_GS (g := g) a
  --> this : gf g ∈ GS
  rw [gf, e] at this; /-> this : g 0 • nd (g 1) c ∈ GS -/ simpa [g] using this
lemma ES_sl (a : z ∈ ES) (y) : sl y z ∈ GS := by
  refine (Submodule.span_le (p := GS.comap (sl y))).2 ?_ a
  --> ⊢ {z | ∃ G w, 0 < G 1 ∧ 0 < w ∧ z = ez G w} ⊆ ↑(Submodule.comap (sl y) GS)
  rintro _ ⟨G,w,a,b,rfl⟩; show sl y _ ∈ GS; rw [ez_sl a b]; /-> G : Ga;  w : ℝ;  a : 0 < G 1;  b : 0 < w  ⊢ gf (eQ G w) y • nd (ek G w * w) ((1 - ek G w) • cen G + ek G w • y) ∈ GS -/ exact GS.smul_mem _ (nd_GS (ek_pos a b) _)
lemma nd_sub (w x y) : nd w y x = nd w 0 (x-y) := by simp [nd]
lemma ES_dec (a : z ∈ ES) : Dec z := by
  refine (Submodule.span_le (p := DecS)).2 ?_ a
  --> ⊢ {z | ∃ G w, 0 < G 1 ∧ 0 < w ∧ z = ez G w} ⊆ ↑DecS
  rintro _ ⟨G,w,a,b,rfl⟩
  --> G : Ga;  w : ℝ;  a : 0 < G 1;  b : 0 < w  ⊢ ez G w ∈ ↑DecS
  obtain ⟨C,c⟩ := (nd_nice b 0).dec.bd
  --> C : ℝ;  c : ∀ (x : Space), |nd w 0 x| ≤ C
  refine ((gf_nice a).dec.tn (gf_nice a).dec).mulb (g := fun p : S2 => nd w p.2 p.1) ?_ ⟨C, fun p => by rw [nd_sub]; /-> p : S2  ⊢ |nd w 0 (p.1 - p.2)| ≤ C -/ exact c _⟩
  --> ⊢ Continuous fun p => nd w p.2 p.1
  unfold nd nk; /-> ⊢ Continuous fun p => rexp (-‖p.1 - p.2‖ ^ 2 / w) / (π * w * √(π * w)) -/ fun_prop
lemma ES_sym (a : z ∈ ES) (x y) : z (x,y) = z (y,x) := by
  induction a using Submodule.span_induction with
  --> h : x✝ ∈ {z | ∃ G w, 0 < G 1 ∧ 0 < w ∧ z = ez G w}  ⊢ x✝ (x, y) = x✝ (y, x)
  | mem _ h => obtain ⟨G,w,a,b,rfl⟩ := h; simp only [ez, nd_comm w x y]; /-> G : Ga;  w : ℝ;  a : 0 < G 1;  b : 0 < w  ⊢ gf G x * gf G y * nd w y x = gf G y * gf G x * nd w y x -/ ring
  --> ⊢ 0 (x, y) = 0 (y, x)
  | zero => rfl
  --> hx✝ : x✝ ∈ Submodule.span ℝ {z | ∃ G w, 0 < G 1 ∧ 0 < w ∧ z = ez G w}
  --> hy✝ : y✝ ∈ Submodule.span ℝ {z | ∃ G w, 0 < G 1 ∧ 0 < w ∧ z = ez G w};  a : x✝ (x, y) = x✝ (y, x)
  --> b : y✝ (x, y) = y✝ (y, x)  ⊢ (x✝ + y✝) (x, y) = (x✝ + y✝) (y, x)
  | add _ _ _ _ a b => simp [a,b]
  --> a✝ : ℝ;  hx✝ : x✝ ∈ Submodule.span ℝ {z | ∃ G w, 0 < G 1 ∧ 0 < w ∧ z = ez G w}
  --> a : x✝ (x, y) = x✝ (y, x)  ⊢ (a✝ • x✝) (x, y) = (a✝ • x✝) (y, x)
  | smul _ _ _ a => simp [a]
lemma ES_fub (a : z ∈ ES) {f g : F1} (b : Dec f) (c : Dec g) : HI (fun y => ip 1 (sl y z) f*g y) (ip 1 z (tn f g)) :=
  ((ES_dec a).hi (b.tn c)).fub fun y => (((GS_nice (ES_sl a y)).dec.hi b).mul (g y)).cg (fun x => by simp only [tn_ap, sl_ap]; ring) (by ring)
lemma ES_sw (a : z ∈ ES) {f g : F1} (b : Dec f) (c : Dec g) : ip 1 z (tn f g) = ip 1 z (tn g f) :=
  ((ES_dec a).hi (b.tn c)).swap.uq ((ES_dec a).hi (c.tn b)) fun p => by simp only [tn_ap, ES_sym a p.2 p.1]; /-> ⊢ z (p.1, p.2) * (f p.2 * g p.1) = z p * (g p.1 * f p.2) -/ ring
lemma ez_ct (a : 0 < G 1) (b : 0 < w) (c : 0 < h 1) : ct (ez G w) (gf h) = gf (mix G w (gmul (eQ G w) h)) := by
  ext x
  --> x : Space  ⊢ (ct (ez G w)) (gf h) x = gf (mix G w (gmul (eQ G w) h)) x
  have q := eQ_pos a b
  --> q : 0 < eQ G w 1
  rw [gf_ap, cen_mix]
  --> ⊢ (ct (ez G w)) (gf h) x = mix G w (gmul (eQ G w) h) 0 * nd (mix G w (gmul (eQ G w) h) 1) ((1 - ek G w) • cen G + ek G w • cen (gmul (eQ G w) h)) x
  refine ((GS_nice (ES_sl (ez_ES a b) x)).dec.hi (gf_nice c).dec).uq ((nd_conv (gmul_pos q c) (ek_pos a b) _ _ _ x).mul (gmul (eQ G w) h 0)) fun y => ?_
  --> y : Space
  --> ⊢ (sl x) (ez G w) y * gf h y = gmul (eQ G w) h 0 * (nd (gmul (eQ G w) h 1) (cen (gmul (eQ G w) h)) y * nd (ek G w * w) ((1 - ek G w) • cen G + ek G w • y) x)
  rw [sl_ap, ES_sym (ez_ES a b), ← sl_ap y (ez G w), ez_sl a b, ← mul_assoc, ← gf_ap, ← gf_mul q c]
  --> ⊢ (gf (eQ G w) y • nd (ek G w * w) ((1 - ek G w) • cen G + ek G w • y)) x * gf h y = (gf (eQ G w) * gf h) y * …
  simp; /-> ⊢ gf (eQ G w) y * … * gf h y = gf (eQ G w) y * gf h y * nd (ek G w * w) ((1 - ek G w) • cen G + ek G w • y) x -/ ring
lemma span2 {V W U : Type} [AddCommGroup V] [Module ℝ V] [AddCommGroup W] [Module ℝ W] [AddCommGroup U] [Module ℝ U] (B : V →ₗ[ℝ] W →ₗ[ℝ] U) (S : Submodule ℝ U) {s t x y} (a : x ∈ Submodule.span ℝ s) (b : y ∈ Submodule.span ℝ t) (h : ∀ x ∈ s, ∀ y ∈ t, B x y ∈ S) : B x y ∈ S := by
  have := Submodule.apply_mem_map₂ B a b
  rw [Submodule.map₂_span_span] at this
  exact Submodule.span_le.2 (Set.image2_subset_iff.2 h) this
lemma ES_ct (a : z ∈ ES) {f} (b : f ∈ GS) : ct z f ∈ GS := by
  refine span2 ct GS a b ?_
  --> ⊢ ∀ x ∈ {z | ∃ G w, 0 < G 1 ∧ 0 < w ∧ z = ez G w}, ∀ y ∈ {f | ∃ g, 0 < g 1 ∧ f = gf g}, (ct x) y ∈ GS
  rintro _ ⟨G,w,a,b,rfl⟩ _ ⟨h,c,rfl⟩; rw [ez_ct a b c]; /-> G : Ga;  w : ℝ;  a : 0 < G 1;  b : 0 < w;  h : Ga;  c : 0 < h 1  ⊢ gf (mix G w (gmul (eQ G w) h)) ∈ GS -/ exact gf_GS (mix_pos a b (gmul_pos (eQ_pos a b) c))
lemma GS_dec {f} (a : f ∈ GS) : Dec f := (GS_nice a).dec
lemma ct_ip (a : z ∈ ES) {f g : F1} (b : f ∈ GS) (c : Dec g) : ip 1 (ct z f) g = ip 1 z (tn f g) :=
  ((GS_dec (ES_ct a b)).hi c).uq (ES_fub a (GS_dec b) c) fun _ => rfl
lemma nd_DD {u v} (a : 0 < u) (b : 0 < v) (c d) : DD 0 (nd u c) (nd v d) = KK 0 (u+v) (‖c-d‖^2) :=
  (DD_hi 0 (nd_nice a c).dec (nd_nice b d).dec).uq (rel_hi a b c d (kr_m 0) (kr_nn 0) (kr_nd 0 (add_pos a b) _)) fun _ => rfl
lemma DD_conv {u v} (a : 0 < u) (b : 0 < v) (p : 0 < g 1) (q : 0 < h 1) (c d : Space) (k l : ℝ) :
    HI (fun y => gf g y*gf h y*DD 0 (nd u (c+k•y)) (nd v (d+l•y))) (gmul g h 0*KK 0 (u+v+(k-l)^2*gmul g h 1) (‖(c+k•cen (gmul g h))-(d+l•cen (gmul g h))‖^2)) := by
  have e (y : Space) : c+k•y-(d+l•y) = c-d+(k-l)•y := by module
  refine ((KK_conv 0 (gmul_pos p q) (add_pos a b) (k-l) (cen (gmul g h)) (c-d)).mul (gmul g h 0)).cg (fun y => ?_) (by rw [e])
  --> y : Space
  --> ⊢ … = gmul g h 0 * (nd (gmul g h 1) (cen (gmul g h)) y * KK 0 (u + v) (‖c - d + (k - l) • y‖ ^ 2))
  rw [← mul_assoc, ← gf_ap, ← gf_mul p q, nd_DD a b, e]; /-> ⊢ gf g y * gf h y * … = (gf g * gf h) y * KK 0 (u + v) (‖c - d + (k - l) • y‖ ^ 2) -/ rfl
lemma hi0 {X : Type} [MeasureSpace X] : HI (fun _ : X => 0) 0 := ⟨integrable_zero _ _ _, by simp⟩
lemma hi_span {V : Type} [AddCommGroup V] [Module ℝ V] {s : Set V} (F : V → F1) (r : V → ℝ) {x} (a : x ∈ Submodule.span ℝ s) (h : ∀ x ∈ s, HI (F x) (r x))
    (p : ∀ (c : ℝ) x x' y, F (c•x+x') y = c*F x y+F x' y := by intros; simp <;> ring) (q : ∀ (c : ℝ) x x', r (c•x+x') = c*r x+r x' := by intros; simp) : HI (F x) (r x) := by
  have p0 (y) : F 0 y = 0 := by simpa using p 1 0 0 y
  have q0 : r 0 = 0 := by simpa using q 1 0 0
  induction a using Submodule.span_induction with
  --> k : x✝ ∈ s  ⊢ HI (F x✝) (r x✝)
  | mem _ k => exact h _ k
  --> ⊢ HI (F 0) (r 0)
  | zero => exact hi0.cg p0 q0
  --> x' : V;  hy✝ : x' ∈ Submodule.span ℝ s;  a : HI (F x) (r x);  b : HI (F x') (r x')
  --> ⊢ HI (F (x + x')) (r (x + x'))
  | add x x' _ _ a b => exact (a.add b).cg (by simpa using p 1 x x') (by simpa using q 1 x x')
  --> c : ℝ;  a : HI (F x) (r x)  ⊢ HI (F (c • x)) (r (c • x))
  | smul c x _ a => exact (a.mul c).cg (by simpa [p0] using p c x 0) (by simpa [q0] using q c x 0)
lemma ES_DD (a : z ∈ ES) {f g : F1} (b : f ∈ GS) (c : g ∈ GS) : HI (fun y => DD 0 (sl y z) g*f y) (DD 0 (ct z f) g) := by
  refine hi_span (fun z y => DD 0 (sl y z) g*f y) (fun z => DD 0 (ct z f) g) a ?_
  --> ⊢ ∀ x ∈ {z | ∃ G w, 0 < G 1 ∧ 0 < w ∧ z = ez G w}, HI (fun y => ((DD 0) ((sl y) x)) g * f y) (((DD 0) ((ct x) f)) g)
  rintro z ⟨G,w,a,a',e⟩
  --> a✝ : z✝ ∈ ES;  G : Ga;  w : ℝ;  a : 0 < G 1;  a' : 0 < w;  e : z = ez G w
  --> ⊢ HI (fun y => ((DD 0) ((sl y) z)) g * f y) (((DD 0) ((ct z) f)) g)
  refine hi_span (fun f y => DD 0 (sl y z) g*f y) (fun f => DD 0 (ct z f) g) b ?_
  --> ⊢ ∀ x ∈ {f | ∃ g, 0 < g 1 ∧ f = gf g}, HI (fun y => ((DD 0) ((sl y) z)) g * x y) (((DD 0) ((ct z) x)) g)
  rintro f ⟨h,b,e'⟩
  --> b✝ : f✝ ∈ GS;  h : Ga;  b : 0 < h 1;  e' : f = gf h
  --> ⊢ HI (fun y => ((DD 0) ((sl y) z)) g * f y) (((DD 0) ((ct z) f)) g)
  refine hi_span (fun g y => DD 0 (sl y z) g*f y) (fun g => DD 0 (ct z f) g) c ?_
  --> ⊢ ∀ x ∈ {f | ∃ g, 0 < g 1 ∧ f = gf g}, HI (fun y => ((DD 0) ((sl y) z)) x * f y) (((DD 0) ((ct z) f)) x)
  rintro _ ⟨g,c,rfl⟩; subst e e'
  --> c✝ : g✝ ∈ GS;  g : Ga;  c : 0 < g 1
  --> ⊢ HI (fun y => ((DD 0) ((sl y) (ez G w))) (gf g) * gf h y) (((DD 0) ((ct (ez G w)) (gf h))) (gf g))
  refine ((DD_conv (ek_pos a a') c (eQ_pos a a') b ((1-ek G w)•cen G) (cen g) (ek G w) 0).mul (g 0)).cg (fun y => ?_) ?_
  --> y : Space
  --> ⊢ … = g 0 * (gf (eQ G w) y * gf h y * ((DD 0) (nd (ek G w * w) ((1 - ek G w) • cen G + ek G w • y))) (nd (g 1) (cen g + 0 • y)))
  · rw [ez_sl a a', show gf g = g 0•nd (g 1) (cen g) from rfl]; simp; /-> ⊢ g 0 * (gf (eQ G w) y * … (nd (g 1) (cen g))) * gf h y = g 0 * (gf (eQ G w) y * gf h y * ((DD 0) (nd (ek G w * w) ((1 - ek G w) • cen G + ek G w • y))) (nd (g 1) (cen g))) -/ ring
  --> ⊢ ((DD 0) ((ct (ez G w)) (gf h))) (gf g) = g 0 * (gmul (eQ G w) h 0 * KK 0 (ek G w * w + g 1 + (ek G w - 0) ^ 2 * gmul (eQ G w) h 1) (‖(1 - ek G w) • cen G + ek G w • cen (gmul (eQ G w) h) - (cen g + 0 • cen (gmul (eQ G w) h))‖ ^ 2))
  · rw [ez_ct a a' b, gf_DD 0 (mix_pos a a' (gmul_pos (eQ_pos a a') b)) c, ← d2_eq, cen_mix]
    --> ⊢ mix G w (gmul (eQ G w) h) 0 * g 0 * KK 0 (mix G w (gmul (eQ G w) h) 1 + g 1) (‖… - cen g‖ ^ 2) = g 0 * (gmul (eQ G w) h 0 * KK 0 (ek G w * w + g 1 + (ek G w - 0) ^ 2 * gmul (eQ G w) h 1) (‖(1 - ek G w) • cen G + ek G w • cen (gmul (eQ G w) h) - (cen g + 0 • cen (gmul (eQ G w) h))‖ ^ 2))
    simp [mix, add_right_comm _ (g 1)]; /-> ⊢ gmul (eQ G w) h 0 * g 0 * KK 0 (ek G w * w + ek G w ^ 2 * gmul (eQ G w) h 1 + g 1) … = g 0 * (gmul (eQ G w) h 0 * KK 0 (ek G w * w + ek G w ^ 2 * gmul (eQ G w) h 1 + g 1) (‖… - cen g‖ ^ 2)) -/ ring
def DY : F2 →ₗ[ℝ] F2 →ₗ[ℝ] F1 := LinearMap.mk₂ ℝ (fun z h y => DD 0 (sl y z) (sl y h)) (by intros; ext; simp) (by intros; ext; simp) (by intros; ext; simp) (by intros; ext; /-> x✝ : Space  ⊢ ((DD 0) ((sl x✝) m✝)) ((sl x✝) (c✝ • n✝)) = (c✝ • fun y => ((DD 0) ((sl y) m✝)) ((sl y) n✝)) x✝ -/ simp)
def D1 : BF F2 := DY.compr₂ J
lemma ez_DY (a : 0 < G 1) (b : 0 < w) (c : 0 < G' 1) (d : 0 < w') {m} (e : m = gmul (eQ G w) (eQ G' w')) : HI (DY (ez G w) (ez G' w')) (m 0*KK 0 (ek G w*w+ek G' w'*w'+(ek G w-ek G' w')^2*m 1) (d2 (mix G w m) (mix G' w' m))) := by
  rw [← d2_eq, cen_mix, cen_mix, e]
  --> ⊢ HI ((DY (ez G w)) (ez G' w')) (gmul (eQ G w) (eQ G' w') 0 * KK 0 (ek G w * w + ek G' w' * w' + (ek G w - ek G' w') ^ 2 * gmul (eQ G w) (eQ G' w') 1) (‖(1 - ek G w) • cen G + ek G w • cen (gmul (eQ G w) (eQ G' w')) - ((1 - ek G' w') • cen G' + ek G' w' • cen (gmul (eQ G w) (eQ G' w')))‖ ^ 2))
  refine (DD_conv (ek_pos a b) (ek_pos c d) (eQ_pos a b) (eQ_pos c d) _ _ _ _).cg (fun y => ?_) rfl
  --> y : Space
  --> ⊢ (DY (ez G w)) (ez G' w') y = gf (eQ G w) y * gf (eQ G' w') y * ((DD 0) (nd (ek G w * w) ((1 - ek G w) • cen G + ek G w • y))) (nd (ek G' w' * w') ((1 - ek G' w') • cen G' + ek G' w' • y))
  simp [DY, ez_sl a b, ez_sl c d]; /-> ⊢ gf (eQ G' w') y * (gf (eQ G w) y * …) = gf (eQ G w) y * gf (eQ G' w') y * ((DD 0) (nd (ek G w * w) ((1 - ek G w) • cen G + ek G w • y))) (nd (ek G' w' * w') ((1 - ek G' w') • cen G' + ek G' w' • y)) -/ ring
def IS : Submodule ℝ F1 where
  carrier := {f : F1 | Integrable f volume}
  add_mem' := by intro f g a b; simp only [Set.mem_setOf_eq] at *; /-> f g : Space → ℝ;  a : Integrable f volume;  b : Integrable g volume  ⊢ Integrable (f + g) volume -/ exact a.add b
  zero_mem' := integrable_zero _ _ _
  smul_mem' := by intro c f a; simp only [Set.mem_setOf_eq] at *; /-> c : ℝ;  f : Space → ℝ;  a : Integrable f volume  ⊢ Integrable (c • f) volume -/ exact a.smul c
lemma ES_D1 (a : z ∈ ES) (b : z' ∈ ES) : HI (fun y => DD 0 (sl y z) (sl y z')) (D1 z z') := by
  refine hiJ (span2 DY IS a b ?_)
  --> ⊢ ∀ x ∈ {z | ∃ G w, 0 < G 1 ∧ 0 < w ∧ z = ez G w}, ∀ y ∈ {z | ∃ G w, 0 < G 1 ∧ 0 < w ∧ z = ez G w}, (DY x) y ∈ IS
  rintro _ ⟨G,w,a,b,rfl⟩ _ ⟨G',w',c,d,rfl⟩; /-> G : Ga;  w : ℝ;  a : 0 < G 1;  b : 0 < w;  G' : Ga;  w' : ℝ;  c : 0 < G' 1;  d : 0 < w'  ⊢ (DY (ez G w)) (ez G' w') ∈ IS -/ exact (ez_DY a b c d rfl).1
def wG (w : ℝ) : Ga := fun k => if k = 0 then 1 else if k = 1 then w else 0
def dif (g h : Ga) : Ga := fun k => if k = 0 then g 0*h 0 else if k = 1 then g 1+h 1 else g k-h k
def rG (m : Ga) : ℝ := m 0*KK 1 (m 1) (m 2^2+m 3^2+m 4^2)
lemma wG_ap (w x y) : nd w y x = gf (wG w) (x-y) := by
  have : cen (wG w) = 0 := by ext i; /-> i : Fin 3  ⊢ (cen (wG w)).ofLp i = WithLp.ofLp 0 i -/ fin_cases i <;> simp [cen, wG]
  rw [gf_ap, this, nd_sub]; /-> ⊢ nd w 0 (x - y) = wG w 0 * nd (wG w 1) 0 (x - y) -/ simp [wG]
lemma rel_r (a : 0 < G 1) (b : 0 < g 1) (c : 0 < h 1) : J (fun p : S2 => k2 1 p*gf G (p.1-p.2)*gf g p.1*gf h p.2) = rG (gmul G (dif g h)) := by
  have q : 0 < dif g h 1 := add_pos b c
  have e : cen g-cen h = cen (dif g h) := by ext i; /-> i : Fin 3  ⊢ (cen g - cen h).ofLp i = (cen (dif g h)).ofLp i -/ fin_cases i <;> simp [cen, dif]
  have i := (pot_k1 1 0).hi (nd_nice a (cen G)).dec (nd_nice (add_pos b c) (cen g-cen h)).dec
  --> i : HI (fun x => k1 1 0 x * (nd (G 1) (cen G) x * nd (g 1 + h 1) (cen g - cen h) x)) (((ip (k1 1 0)) (nd (G 1) (cen G))) (nd (g 1 + h 1) (cen g - cen h)))
  have k := rel_hi b c (cen g) (cen h) (w := fun x => kr 1 x*nd (G 1) (cen G) x) ((kr_m 1).mul (nd_sm _ _).continuous.measurable) (fun x => mul_nonneg (kr_nn _ _) (nd_pos a _ _).le) (i.cg (fun x => by simp [k1, mul_assoc]) rfl)
  --> k : HI (fun p => kr 1 (p.1 - p.2) * nd (G 1) (cen G) (p.1 - p.2) * (nd (g 1) (cen g) p.1 * nd (h 1) (cen h) p.2)) (((ip (k1 1 0)) (nd (G 1) (cen G))) (nd (g 1 + h 1) (cen g - cen h)))
  refine ((k.mul (G 0*g 0*h 0)).cg (fun p => by simp only [gf_ap, k2]; ring) ?_).J
  --> ⊢ rG (gmul G (dif g h)) = G 0 * g 0 * h 0 * ((ip (k1 1 0)) (nd (G 1) (cen G))) (nd (g 1 + h 1) (cen g - cen h))
  rw [(i.mul (G 0*g 0*h 0)).uq ((kr_nd 1 (gmul_pos a q) (cen (gmul G (dif g h)))).mul (gmul G (dif g h) 0)) fun x => ?_]
  --> ⊢ rG (gmul G (dif g h)) = gmul G (dif g h) 0 * KK 1 (gmul G (dif g h) 1) (‖cen (gmul G (dif g h))‖ ^ 2)
  · rw [nsq]; /-> ⊢ rG (gmul G (dif g h)) = gmul G (dif g h) 0 * KK 1 (gmul G (dif g h) 1) ((cen (gmul G (dif g h))).ofLp 0 ^ 2 + (cen (gmul G (dif g h))).ofLp 1 ^ 2 + (cen (gmul G (dif g h))).ofLp 2 ^ 2) -/ rfl
  --> x : Space
  --> ⊢ G 0 * g 0 * h 0 * (k1 1 0 x * (nd (G 1) (cen G) x * nd (g 1 + h 1) (cen g - cen h) x)) = gmul G (dif g h) 0 * (kr 1 x * nd (gmul G (dif g h) 1) (cen (gmul G (dif g h))) x)
  · rw [mul_left_comm (gmul _ _ _), ← gf_ap, ← gf_mul a q, e]; simp [gf_ap, k1, dif]; /-> ⊢ G 0 * g 0 * h 0 * (kr 1 x * (nd (G 1) (cen G) x * nd (g 1 + h 1) (cen (dif g h)) x)) = kr 1 x * (G 0 * nd (G 1) (cen G) x * (g 0 * h 0 * nd (g 1 + h 1) (cen (dif g h)) x)) -/ ring
lemma ez_r (a : 0 < G 1) (b : 0 < w) (c : 0 < g 1) (d : 0 < h 1) : ip (k2 1) (ez G w) (tn (gf g) (gf h)) = rG (gmul (wG w) (dif (gmul G g) (gmul G h))) := by
  rw [← rel_r (G := wG w) b (gmul_pos a c) (gmul_pos a d), ← gf_mul a c, ← gf_mul a d, ip_def]; congr 1; ext p
  --> p : S2
  --> ⊢ (k2 1 * (ez G w * (tn (gf g)) (gf h))) p = k2 1 p * gf (wG w) (p.1 - p.2) * (gf G * gf g) p.1 * (gf G * gf h) p.2
  simp only [Pi.mul_apply, ez, tn_ap, wG_ap]; /-> ⊢ k2 1 p * (gf G p.1 * gf G p.2 * gf (wG w) (p.1 - p.2) * (gf g p.1 * gf h p.2)) = k2 1 p * gf (wG w) (p.1 - p.2) * (gf G p.1 * gf g p.1) * (gf G p.2 * gf h p.2) -/ ring
lemma ez_rr (a : 0 < G 1) (b : 0 < w) (c : 0 < G' 1) (d : 0 < w') : ip (k2 1) (ez G w) (ez G' w') = rG (gmul (gmul (wG w) (wG w')) (dif (gmul G G') (gmul G G'))) := by
  rw [← rel_r (gmul_pos (g := wG w) (h := wG w') b d) (gmul_pos a c) (gmul_pos a c), ← gf_mul a c, ← gf_mul (g := wG w) (h := wG w') b d, ip_def]; congr 1; ext p
  --> p : S2
  --> ⊢ (k2 1 * (ez G w * ez G' w')) p = k2 1 p * (gf (wG w) * gf (wG w')) (p.1 - p.2) * (gf G * gf G') p.1 * (gf G * gf G') p.2
  simp only [Pi.mul_apply, ez, wG_ap]; /-> ⊢ k2 1 p * (gf G p.1 * gf G p.2 * gf (wG w) (p.1 - p.2) * (gf G' p.1 * gf G' p.2 * gf (wG w') (p.1 - p.2))) = k2 1 p * (gf (wG w) (p.1 - p.2) * gf (wG w') (p.1 - p.2)) * (gf G p.1 * gf G' p.1) * (gf G p.2 * gf G' p.2) -/ ring
variable {n N : ℕ} {e : ℕ → F1} {ε : ℝ}
def DQ (n : ℕ) (e : ℕ → F1) (ε : ℝ) : BF F2 := (2*π)⁻¹•D1+∑ p ∈ range n, (ε•ip 1-DP n e ε).compl₁₂ (ct.flip (e p)) (ct.flip (e p))
lemma DQ_def (n e ε z z') : DQ n e ε z z' = D1 z z'/(2*π)+ε*∑ p ∈ range n, ip 1 (ct z (e p)) (ct z' (e p))-∑ p ∈ range n, DP n e ε (ct z (e p)) (ct z' (e p)) := by
  simp [DQ, mul_sum]; /-> ⊢ π⁻¹ * 2⁻¹ * (D1 z) z' + (∑ x ∈ range n, ε * ((ip 1) ((ct z) (e x))) ((ct z') (e x)) - ∑ x ∈ range n, ((DP n e ε) ((ct z) (e x))) ((ct z') (e x))) = (D1 z) z' / (2 * π) + ∑ i ∈ range n, ε * ((ip 1) ((ct z) (e i))) ((ct z') (e i)) - … -/ ring
lemma DP_comm {f g : F1} (a : Dec f) (b : Dec g) : DP n e ε f g = DP n e ε g f := by
  simp only [DP_def, DD_comm 0 a b, mul_comm (ip 1 _ f)]
lemma hi_l {V : Type} [AddCommGroup V] [Module ℝ V] (s : Finset ℕ) (a : ℕ → V) (L : Space → V →ₗ[ℝ] ℝ) {r : ℕ → ℝ} (h : ∀ j ∈ s, HI (fun y => L y (a j)*e j y) (r j)) : HI (fun y => L y (∑ j ∈ s, e j y•a j)) (∑ j ∈ s, r j) :=
  (HI.sum s h).cg (fun y => by simp [mul_comm]) rfl
lemma ON.hi1 {V : Type} [AddCommGroup V] [Module ℝ V] (o : ON N e) {s : Finset ℕ} (h : ∀ j ∈ s, j < N) (a : ℕ → V) (L : V →ₗ[ℝ] ℝ) {i} (k : i < N) : HI (fun y => L (∑ j ∈ s, e j y•a j)*e i y) (if i ∈ s then L (a i) else 0) := by
  refine (HI.sum s fun j m => ((o.1 j (h j m)).dec.hi (o.1 i k).dec).mul (L (a j))).cg (fun y => ?_) ?_
  --> y : Space  ⊢ L (∑ j ∈ s, e j y • a j) * e i y = ∑ i_1 ∈ s, L (a i_1) * (e i_1 y * e i y)
  · simp [sum_mul]; /-> ⊢ ∑ i_1 ∈ s, e i_1 y * L (a i_1) * e i y = ∑ i_1 ∈ s, L (a i_1) * (e i_1 y * e i y) -/ exact sum_congr rfl fun _ _ => by ring
  --> ⊢ (if i ∈ s then L (a i) else 0) = ∑ i_1 ∈ s, L (a i_1) * ((Z.ip 1) (e i_1)) (e i)
  · rw [sum_congr rfl fun j m => by rw [o.2 j (h j m) i k]]; /-> ⊢ (if i ∈ s then L (a i) else 0) = ∑ j ∈ s, L (a j) * if j = i then 1 else 0 -/ simp
lemma ON.hi2 {V : Type} [AddCommGroup V] [Module ℝ V] (o : ON N e) {s : Finset ℕ} (h : ∀ j ∈ s, j < N) (a : ℕ → V) (B : BF V) : HI (fun y => B (∑ j ∈ s, e j y•a j) (∑ j ∈ s, e j y•a j)) (∑ j ∈ s, B (a j) (a j)) :=
  hi_l s a (fun y => B (∑ j ∈ s, e j y•a j)) fun j m => (o.hi1 h a (B.flip (a j)) (h j m)).cg (fun _ => rfl) (by simp [m])
structure Ctx (n N : ℕ) (e : ℕ → F1) (ε : ℝ) (t : BF (ℕ → ℝ)) : Prop where
  n2 : 2 ≤ n
  le : n ≤ N
  o : ON N e
  g : ∀ i < n, e i ∈ GS
  d : ∀ ρ ∈ GS, ∀ v, 2*∑ i ∈ Ico n N, v i*ip 1 ρ (e i) ≤ t v v+DP n e ε ρ ρ
variable {t : BF (ℕ → ℝ)}
lemma Ctx.nn (c : Ctx n N e ε t) (v) : 0 ≤ t v v := by simpa using c.d 0 GS.zero_mem v
lemma Ctx.sc (c : Ctx n N e ε t) {σ : ℝ} (p : 0 < σ) {ρ} (r : ρ ∈ GS) (v) : 0 ≤ σ*t v v+2*∑ i ∈ Ico n N, v i*ip 1 ρ (e i)+DP n e ε ρ ρ/σ := by
  have := c.d ρ r ((-σ)•v)
  --> this : 2 * ∑ i ∈ Ico n N, (-σ • v) i * ((ip 1) ρ) (e i) ≤ (t (-σ • v)) (-σ • v) + ((DP n e ε) ρ) ρ
  simp only [map_smul, LinearMap.smul_apply, Pi.smul_apply, smul_eq_mul, mul_assoc, ← mul_sum] at this
  --> this : 2 * (-σ * ∑ i ∈ Ico n N, v i * ((ip 1) ρ) (e i)) ≤ -σ * (-σ * (t v) v) + ((DP n e ε) ρ) ρ
  exact (div_nonneg (sub_nonneg.2 this) p.le).trans_eq (by field_simp; /-> ⊢ σ ^ 2 * (t v) v + ((DP n e ε) ρ) ρ - -(σ * 2 * ∑ x ∈ Ico n N, v x * ((ip 1) ρ) (e x)) = σ * (σ * (t v) v + 2 * ∑ x ∈ Ico n N, v x * ((ip 1) ρ) (e x)) + ((DP n e ε) ρ) ρ -/ ring)
abbrev T2 := ℕ → ℕ → ℝ
def mat (e : ℕ → F1) : F2 →ₗ[ℝ] T2 := .pi fun i => .pi fun j => (ip 1).flip (tn (e i) (e j))
lemma mat_ap (e z i j) : mat e z i j = ip 1 z (tn (e i) (e j)) := rfl
lemma Ctx.qq (c : Ctx n N e ε t) {σ : ℝ} (p : 0 < σ) (a : z ∈ ES) (ξ : T2) : 0 ≤ σ*∑ j ∈ Ico n N, t (ξ j) (ξ j)+2*∑ j ∈ Ico n N, ∑ i ∈ Ico n N, mat e z j i*ξ j i+DQ n e ε z z/σ := by
  let P (y) := ∑ p ∈ range n, e p y•ct z (e p)
  have eg (p) (m : p ∈ range n) := c.g p (mem_range.1 m)
  --> eg : ∀ p ∈ range n, e p ∈ GS
  have zg (p) (m : p ∈ range n) := ES_ct a (eg p m)
  --> zg : ∀ p ∈ range n, (ct z) (e p) ∈ GS
  have pg (y) : P y ∈ GS := GS.sum_mem fun p m => GS.smul_mem _ (zg p m)
  have l1 : ∀ j ∈ range n, j < N := fun j m => (mem_range.1 m).trans_le c.le
  have l2 : ∀ j ∈ Ico n N, j < N := fun j m => (mem_Ico.1 m).2
  have h1 := c.o.hi2 l2 ξ t
  --> h1 : HI (fun y => (t (∑ j ∈ Ico n N, e j y • ξ j)) (∑ j ∈ Ico n N, e j y • ξ j)) (∑ j ∈ Ico n N, (t (ξ j)) (ξ j))
  have h2 := HI.sum _ fun j mj => HI.sum _ fun i mi => ((ES_fub a (c.o.1 i (l2 i mi)).dec (c.o.1 j (l2 j mj)).dec).sub (c.o.hi1 l1 (fun p => ct z (e p)) ((ip 1).flip (e i)) (l2 j mj))).mul (ξ j i)
  --> h2 : HI (fun x => ∑ i ∈ Ico n N, ∑ i_1 ∈ Ico n N, ξ i i_1 * (((ip 1) ((sl x) z)) (e i_1) * e i x - ((LinearMap.flip (ip 1)) (e i_1)) (∑ j ∈ range n, e j x • (ct z) (e j)) * e i x)) (∑ i ∈ Ico n N, ∑ i_1 ∈ Ico n N, ξ i i_1 * (((ip 1) z) ((tn (e i_1)) (e i)) - if i ∈ range n then ((LinearMap.flip (ip 1)) (e i_1)) ((ct z) (e i)) else 0))
  have h2 : HI (fun y => ∑ i ∈ Ico n N, (∑ j ∈ Ico n N, e j y•ξ j) i*ip 1 (sl y z-P y) (e i)) (∑ j ∈ Ico n N, ∑ i ∈ Ico n N, mat e z j i*ξ j i) := by
    refine h2.cg (fun y => ?_) (sum_congr rfl fun j mj => sum_congr rfl fun i mi => ?_)
    --> y : Space
    --> ⊢ … = ∑ i ∈ Ico n N, ∑ i_1 ∈ Ico n N, ξ i i_1 * (((ip 1) ((sl y) z)) (e i_1) * e i y - ((LinearMap.flip (ip 1)) (e i_1)) (∑ j ∈ range n, e j y • (ct z) (e j)) * e i y)
    · rw [sum_comm]; simp only [Finset.sum_apply, sum_mul, map_sub, LinearMap.sub_apply, LinearMap.flip_apply, Pi.smul_apply, smul_eq_mul, P]
      --> ⊢ ∑ x ∈ Ico n N, ∑ i ∈ Ico n N, e i y * ξ i x * (((ip 1) ((sl y) z)) (e x) - ((ip 1) (∑ p ∈ range n, e p y • (ct z) (e p))) (e x)) = ∑ y_1 ∈ Ico n N, ∑ x ∈ Ico n N, ξ x y_1 * (((ip 1) ((sl y) z)) (e y_1) * e x y - ((ip 1) …) (e y_1) * e x y)
      exact sum_congr rfl fun j mj => sum_congr rfl fun i mi => by ring
    --> j : ℕ;  mj : j ∈ Ico n N;  i : ℕ;  mi : i ∈ Ico n N
    --> ⊢ (mat e) z j i * ξ j i = ξ j i * (((ip 1) z) ((tn (e i)) (e j)) - if j ∈ range n then ((LinearMap.flip (ip 1)) (e i)) ((ct z) (e j)) else 0)
    · rw [if_neg (by simp at mj ⊢; omega), ES_sw a (c.o.1 i (l2 i mi)).dec (c.o.1 j (l2 j mj)).dec, mat_ap]; /-> ⊢ ((ip 1) z) ((tn (e j)) (e i)) * ξ j i = ξ j i * (((ip 1) z) ((tn (e j)) (e i)) - 0) -/ ring
  have h3 := c.o.hi2 l1 (fun p => ct z (e p)) (DP n e ε)
  --> h3 : HI (fun y => ((DP n e ε) (∑ j ∈ range n, e j y • (ct z) (e j))) (∑ j ∈ range n, e j y • (ct z) (e j))) (∑ j ∈ range n, ((DP n e ε) ((ct z) (e j))) ((ct z) (e j)))
  have h4 : HI (fun y => DP n e ε (sl y z) (P y)) (∑ p ∈ range n, DP n e ε (ct z (e p)) (ct z (e p))) := by
    refine hi_l _ _ (fun y => DP n e ε (sl y z)) fun p m => ?_
    --> p : ℕ;  m : p ∈ range n
    --> ⊢ HI (fun y => ((DP n e ε) ((sl y) z)) ((ct z) (e p)) * e p y) (((DP n e ε) ((ct z) (e p))) ((ct z) (e p)))
    refine (((ES_DD a (eg p m) (zg p m)).mul (1/(2*π))).add ((HI.sum _ fun i k => (ES_fub a (GS_dec (eg i k)) (GS_dec (eg p m))).mul (ip 1 (e i) (ct z (e p)))).mul ε)).cg (fun y => ?_) ?_
    --> y : Space
    --> ⊢ … = 1 / (2 * π) * (((DD 0) ((sl y) z)) ((ct z) (e p)) * e p y) + ε * ∑ i ∈ range n, ((ip 1) (e i)) ((ct z) (e p)) * (((ip 1) ((sl y) z)) (e i) * e p y)
    · rw [DP_def, add_mul, mul_assoc ε, sum_mul]; congr 1; ring; congr 1; /-> ⊢ ∑ i ∈ range n, ((ip 1) (e i)) ((sl y) z) * ((ip 1) (e i)) ((ct z) (e p)) * e p y = … -/ exact sum_congr rfl fun i _ => by rw [ip_comm 1 (sl y z)]; /-> i : ℕ;  x✝ : i ∈ range n  ⊢ … = ((ip 1) (e i)) ((ct z) (e p)) * (((ip 1) (e i)) ((sl y) z) * e p y) -/ ring
    --> ⊢ ((DP n e ε) ((ct z) (e p))) ((ct z) (e p)) = 1 / (2 * π) * ((DD 0) ((ct z) (e p))) ((ct z) (e p)) + ε * ∑ i ∈ range n, ((ip 1) (e i)) ((ct z) (e p)) * ((ip 1) z) ((tn (e i)) (e p))
    · rw [DP_def]; congr 1; ring; congr 1
      --> ⊢ ∑ i ∈ range n, ((ip 1) (e i)) ((ct z) (e p)) * ((ip 1) (e i)) ((ct z) (e p)) = …
      exact sum_congr rfl fun i k => by rw [ES_sw a (GS_dec (eg i k)) (GS_dec (eg p m)), ← ct_ip a (eg p m) (GS_dec (eg i k)), ip_comm]
  have h5 := ((ES_D1 a a).mul (1/(2*π))).add ((HI.sum _ fun p m => (GS_dec (zg p m)).hi (GS_dec (zg p m))).mul ε)
  --> h5 : HI (fun x => 1 / (2 * π) * ((DD 0) ((sl x) z)) ((sl x) z) + ε * ∑ i ∈ range n, (ct z) (e i) x * (ct z) (e i) x) (1 / (2 * π) * (D1 z) z + ε * ∑ i ∈ range n, ((ip 1) ((ct z) (e i))) ((ct z) (e i)))
  have h6 : HI (fun y => DP n e ε (sl y z-P y) (sl y z-P y)) (DQ n e ε z z) := by
    refine ((h5.sub (h4.mul 2)).add h3).cg (fun y => ?_) (by rw [DQ_def]; /-> ⊢ (D1 z) z / (2 * π) + ε * ∑ p ∈ range n, ((ip 1) ((ct z) (e p))) ((ct z) (e p)) - ∑ p ∈ range n, ((DP n e ε) ((ct z) (e p))) ((ct z) (e p)) = 1 / (2 * π) * (D1 z) z + ε * ∑ i ∈ range n, ((ip 1) ((ct z) (e i))) ((ct z) (e i)) - 2 * ∑ p ∈ range n, ((DP n e ε) ((ct z) (e p))) ((ct z) (e p)) + ∑ j ∈ range n, ((DP n e ε) ((ct z) (e j))) ((ct z) (e j)) -/ ring)
    --> y : Space
    --> ⊢ … = 1 / (2 * π) * ((DD 0) ((sl y) z)) ((sl y) z) + ε * ∑ i ∈ range n, (ct z) (e i) y * (ct z) (e i) y - 2 * ((DP n e ε) ((sl y) z)) (P y) + ((DP n e ε) (∑ j ∈ range n, e j y • (ct z) (e j))) (∑ j ∈ range n, e j y • (ct z) (e j))
    simp only [map_sub, LinearMap.sub_apply]
    --> ⊢ ((DP n e ε) ((sl y) z)) ((sl y) z) - ((DP n e ε) (P y)) ((sl y) z) - (((DP n e ε) ((sl y) z)) (P y) - ((DP n e ε) (P y)) (P y)) = …
    rw [DP_comm (GS_dec (pg y)) (GS_dec (ES_sl a y)), DP_def _ _ _ (sl y z) (sl y z)]
    --> ⊢ ((DD 0) ((sl y) z)) ((sl y) z) / (2 * π) + ε * ∑ i ∈ range n, ((ip 1) (e i)) ((sl y) z) * ((ip 1) (e i)) ((sl y) z) - ((DP n e ε) ((sl y) z)) (P y) - … = …
    simp only [ct_ap, ip_comm 1 (sl y z), P]; /-> ⊢ … - ((DP n e ε) ((sl y) z)) (∑ p ∈ range n, e p y • (ct z) (e p)) - (((DP n e ε) ((sl y) z)) (∑ p ∈ range n, e p y • (ct z) (e p)) - ((DP n e ε) (∑ p ∈ range n, e p y • (ct z) (e p))) (∑ p ∈ range n, e p y • (ct z) (e p))) = … + ε * ∑ i ∈ range n, ((ip 1) (e i)) ((sl y) z) * ((ip 1) (e i)) ((sl y) z) - 2 * ((DP n e ε) ((sl y) z)) (∑ p ∈ range n, e p y • (ct z) (e p)) + … -/ ring
  refine ((((h1.mul σ).add (h2.mul 2)).add (h6.mul σ⁻¹)).nn fun y => ?_).trans_eq (by ring)
  --> y : Space
  --> ⊢ 0 ≤ σ * (t (∑ j ∈ Ico n N, e j y • ξ j)) (∑ j ∈ Ico n N, e j y • ξ j) + 2 * ∑ i ∈ Ico n N, (∑ j ∈ Ico n N, e j y • ξ j) i * ((ip 1) ((sl y) z - P y)) (e i) + σ⁻¹ * ((DP n e ε) ((sl y) z - P y)) ((sl y) z - P y)
  exact (c.sc p (GS.sub_mem (ES_sl a y) (pg y)) (∑ j ∈ Ico n N, e j y•ξ j)).trans_eq (by ring)
def dt (n : ℕ) : BF T2 := LinearMap.mk₂ ℝ (fun x y => ∑ i ∈ range n, ∑ j ∈ range n, x i j*y i j) (by simp [add_mul, sum_add_distrib]) (by simp [mul_sum, mul_assoc]) (by simp [mul_add, sum_add_distrib]) (by intro c x y; /-> c : ℝ;  x y : T2  ⊢ ∑ i ∈ range n, ∑ j ∈ range n, x i j * (c • y) i j = c • ∑ i ∈ range n, ∑ j ∈ range n, x i j * y i j -/ simp [mul_sum, mul_left_comm _ c])
lemma dt_def (n x y) : dt n x y = ∑ i ∈ range n, ∑ j ∈ range n, x i j*y i j := rfl
def rp (n : ℕ) (e : ℕ → F1) (p : ℕ) : F2 × T2 →ₗ[ℝ] F1 := ct.flip (e p) ∘ₗ .fst _ _ _-lc n e ∘ₗ .proj p ∘ₗ .snd ℝ F2 T2
def TC (n : ℕ) (e : ℕ → F1) (ε : ℝ) (σ : ℕ → ℝ) : BF (F2 × T2) := ∑ p ∈ range n, (σ (min p 2))⁻¹•(DP n e ε).compl₁₂ (rp n e p) (rp n e p)+(4*σ 2)⁻¹•(DQ n e ε).compl₁₂ (.fst _ _ _) (.fst _ _ _)
lemma TC_def (n e ε σ z X z' X') : TC n e ε σ (z,X) (z',X') = ∑ p ∈ range n, DP n e ε (ct z (e p)-lc n e (X p)) (ct z' (e p)-lc n e (X' p))/σ (min p 2)+DQ n e ε z z'/(4*σ 2) := by
  simp only [TC, LinearMap.add_apply, LinearMap.sum_apply, LinearMap.smul_apply, div_eq_inv_mul]; /-> ⊢ ∑ x ∈ range n, (σ (min x 2))⁻¹ • ((LinearMap.compl₁₂ (DP n e ε) (rp n e x) (rp n e x)) (z, X)) (z', X') + (4 * σ 2)⁻¹ • ((LinearMap.compl₁₂ (DQ n e ε) (LinearMap.fst ℝ (S2 → ℝ) T2) (LinearMap.fst ℝ (S2 → ℝ) T2)) (z, X)) (z', X') = ∑ x ∈ range n, (σ (min x 2))⁻¹ * ((DP n e ε) ((ct z) (e x) - (lc n e) (X x))) ((ct z') (e x) - (lc n e) (X' x)) + (4 * σ 2)⁻¹ * ((DQ n e ε) z) z' -/ rfl
lemma Ctx.side (c : Ctx n N e ε t) {σ : ℕ → ℝ} (p : ∀ l, 0 < σ l) (a : z ∈ ES) (X ξ : T2) : 0 ≤ ∑ j ∈ range N, σ (min j 2)*t (ξ j) (ξ j)+2*∑ j ∈ range n, ∑ i ∈ Ico n N, mat e z j i*ξ j i+∑ j ∈ Ico n N, ∑ i ∈ Ico n N, mat e z j i*ξ j i+TC n e ε σ (z,X) (z,X) := by
  have h := c.qq (mul_pos two_pos (p 2)) a ξ
  --> h : 0 ≤ 2 * σ 2 * ∑ j ∈ Ico n N, (t (ξ j)) (ξ j) + 2 * ∑ j ∈ Ico n N, ∑ i ∈ Ico n N, (mat e) z j i * ξ j i + ((DQ n e ε) z) z / (2 * σ 2)
  have k : 0 ≤ ∑ j ∈ range n, (σ (min j 2)*t (ξ j) (ξ j)+2*∑ i ∈ Ico n N, mat e z j i*ξ j i+DP n e ε (ct z (e j)-lc n e (X j)) (ct z (e j)-lc n e (X j))/σ (min j 2)) := by
    refine sum_nonneg fun j m => ?_
    --> j : ℕ;  m : j ∈ range n
    --> ⊢ 0 ≤ σ (min j 2) * (t (ξ j)) (ξ j) + 2 * ∑ i ∈ Ico n N, (mat e) z j i * ξ j i + ((DP n e ε) ((ct z) (e j) - (lc n e) (X j))) ((ct z) (e j) - (lc n e) (X j)) / σ (min j 2)
    have g := c.g j (mem_range.1 m)
    --> g : e j ∈ GS
    refine (c.sc (p (min j 2)) (GS.sub_mem (ES_ct a g) (lc_mem GS c.g (X j))) (ξ j)).trans_eq ?_
    --> ⊢ σ (min j 2) * (t (ξ j)) (ξ j) + 2 * ∑ i ∈ Ico n N, ξ j i * ((ip 1) ((ct z) (e j) - (lc n e) (X j))) (e i) + … = σ (min j 2) * (t (ξ j)) (ξ j) + 2 * ∑ i ∈ Ico n N, (mat e) z j i * ξ j i + ((DP n e ε) ((ct z) (e j) - (lc n e) (X j))) ((ct z) (e j) - (lc n e) (X j)) / σ (min j 2)
    congr 3; refine sum_congr rfl fun i m => ?_
    --> i : ℕ;  m : i ∈ Ico n N
    --> ⊢ ξ j i * ((ip 1) ((ct z) (e j) - (lc n e) (X j))) (e i) = (mat e) z j i * ξ j i
    rw [mem_Ico] at m
    --> m : n ≤ i ∧ i < N
    rw [map_sub, LinearMap.sub_apply, ct_ip a g (c.o.1 i m.2).dec, lc_l, sum_eq_zero, mat_ap]; /-> ⊢ ξ j i * (((ip 1) z) ((tn (e j)) (e i)) - 0) = ((ip 1) z) ((tn (e j)) (e i)) * ξ j i -/ ring
    --> ⊢ ∀ x ∈ range n, X j x * ((ip 1) (e x)) (e i) = 0
    intro k l; rw [mem_range] at l; /-> k : ℕ;  l : k < n  ⊢ X j k * ((ip 1) (e k)) (e i) = 0 -/ rw [c.o.2 k (by omega) i m.2, if_neg (by omega), mul_zero]
  have l : ∑ j ∈ Ico n N, σ (min j 2)*t (ξ j) (ξ j) = σ 2*∑ j ∈ Ico n N, t (ξ j) (ξ j) := by
    rw [mul_sum]; /-> ⊢ ∑ j ∈ Ico n N, σ (min j 2) * (t (ξ j)) (ξ j) = ∑ i ∈ Ico n N, σ 2 * (t (ξ i)) (ξ i) -/ exact sum_congr rfl fun j m => by rw [min_eq_right (c.n2.trans (mem_Ico.1 m).1)]
  rw [TC_def, ← sum_range_add_sum_Ico _ c.le, l]
  --> ⊢ 0 ≤ ∑ k ∈ range n, σ (min k 2) * (t (ξ k)) (ξ k) + σ 2 * ∑ j ∈ Ico n N, (t (ξ j)) (ξ j) + … + … + (∑ p ∈ range n, ((DP n e ε) ((ct z) (e p) - (lc n e) (X p))) ((ct z) (e p) - (lc n e) (X p)) / σ (min p 2) + ((DQ n e ε) z) z / (4 * σ 2))
  simp only [sum_add_distrib, ← mul_sum] at k
  --> k : 0 ≤ ∑ x ∈ range n, σ (min x 2) * (t (ξ x)) (ξ x) + 2 * ∑ i ∈ range n, ∑ i_1 ∈ Ico n N, (mat e) z i i_1 * ξ i i_1 + ∑ x ∈ range n, ((DP n e ε) ((ct z) (e x) - (lc n e) (X x))) ((ct z) (e x) - (lc n e) (X x)) / σ (min x 2)
  linear_combination k+h/2
lemma Ctx.tail (c : Ctx n N e ε t) {σ : ℕ → ℝ} (p : ∀ l, 0 < σ l) (u : F2 × T2) (a : u.1 ∈ ES) (ξ : T2) : 0 ≤ ∑ j ∈ range N, σ (min j 2)*t (ξ · j) (ξ · j)+∑ j ∈ range N, σ (min j 2)*t (ξ j) (ξ j)+2*(dt N (mat e u.1) ξ-dt n (mat e u.1) ξ)+2*TC n e ε σ u u := by
  obtain ⟨z,X⟩ := u
  --> z : S2 → ℝ;  X : T2;  a : (z, X).1 ∈ ES
  --> ⊢ 0 ≤ … + 2 * (((dt N) ((mat e) (z, X).1)) ξ - ((dt n) ((mat e) (z, X).1)) ξ) + 2 * ((TC n e ε σ) (z, X)) (z, X)
  have h := c.side p a X ξ
  --> h : 0 ≤ ∑ j ∈ range N, σ (min j 2) * (t (ξ j)) (ξ j) + 2 * ∑ j ∈ range n, ∑ i ∈ Ico n N, (mat e) (z, X).1 j i * ξ j i + ∑ j ∈ Ico n N, ∑ i ∈ Ico n N, (mat e) (z, X).1 j i * ξ j i + ((TC n e ε σ) ((z, X).1, X)) ((z, X).1, X)
  have k := c.side p a X fun j i => ξ i j
  --> k : 0 ≤ (∑ j ∈ range N, σ (min j 2) * (t fun i => ξ i j) fun i => ξ i j) + 2 * ∑ j ∈ range n, ∑ i ∈ Ico n N, (mat e) (z, X).1 j i * ξ i j + ∑ j ∈ Ico n N, ∑ i ∈ Ico n N, (mat e) (z, X).1 j i * ξ i j + ((TC n e ε σ) ((z, X).1, X)) ((z, X).1, X)
  have s (s : Finset ℕ) (h : ∀ j ∈ s, j < N) : ∑ j ∈ s, ∑ i ∈ Ico n N, mat e z j i*ξ i j = ∑ i ∈ Ico n N, ∑ j ∈ s, mat e z i j*ξ i j := by
    rw [sum_comm]; /-> ⊢ ∑ y ∈ Ico n N, ∑ x ∈ s, (mat e) z x y * ξ y x = ∑ i ∈ Ico n N, ∑ j ∈ s, (mat e) z i j * ξ i j -/ exact sum_congr rfl fun i m => sum_congr rfl fun j l => congrArg (·*_) (ES_sw a (c.o.1 j (h j l)).dec (c.o.1 i (mem_Ico.1 m).2).dec)
  dsimp only at h k ⊢
  --> h : 0 ≤ … + 2 * ∑ j ∈ range n, ∑ i ∈ Ico n N, (mat e) z j i * ξ j i + ∑ j ∈ Ico n N, ∑ i ∈ Ico n N, (mat e) z j i * ξ j i + ((TC n e ε σ) (z, X)) (z, X)
  --> k : 0 ≤ … + 2 * ∑ j ∈ range n, ∑ i ∈ Ico n N, (mat e) z j i * ξ i j + ∑ j ∈ Ico n N, ∑ i ∈ Ico n N, (mat e) z j i * ξ i j + ((TC n e ε σ) (z, X)) (z, X)
  --> ⊢ 0 ≤ … + 2 * (((dt N) ((mat e) z)) ξ - ((dt n) ((mat e) z)) ξ) + 2 * ((TC n e ε σ) (z, X)) (z, X)
  rw [s _ fun j m => (mem_range.1 m).trans_le c.le, s (Ico n N) fun j m => (mem_Ico.1 m).2] at k
  --> k : 0 ≤ … + 2 * ∑ i ∈ Ico n N, ∑ j ∈ range n, (mat e) z i j * ξ i j + ∑ i ∈ Ico n N, ∑ j ∈ Ico n N, (mat e) z i j * ξ i j + ((TC n e ε σ) (z, X)) (z, X)
  simp only [dt_def, ← sum_range_add_sum_Ico _ c.le, sum_add_distrib] at h k ⊢
  --> h : 0 ≤ ∑ j ∈ range n, σ (min j 2) * (t (ξ j)) (ξ j) + ∑ j ∈ Ico n N, σ (min j 2) * (t (ξ j)) (ξ j) + … + … + ((TC n e ε σ) (z, X)) (z, X)
  --> k : 0 ≤ ((∑ j ∈ range n, …) + ∑ j ∈ Ico n N, σ (min j 2) * (t fun i => ξ i j) fun i => ξ i j) + … + … + ((TC n e ε σ) (z, X)) (z, X)
  --> ⊢ (long)
  linarith
lemma bazley (a : Dec z) (b : Dec z') : 2*ip 1 z z'-ip (k2 1) z z ≤ ip (k2 0) z' z' := by
  have h : ∀ᵐ p : S2, 0 < ‖p.1-p.2‖ := by
    refine (Measure.ae_prod_iff_ae_ae (measurableSet_lt (by fun_prop) (by fun_prop))).2 (.of_forall fun x => ?_)
    --> x : Space  ⊢ ∀ᵐ (y : Space), 0 < ‖(x, y).1 - (x, y).2‖
    simpa only [norm_sub_rev] using ae_np x
  refine sub_nonneg.1 ((((pot_k2 0).hi b b).sub (((a.hi b).mul 2).sub ((pot_k2 1).hi a a))).nna (h.mono fun p h => ?_))
  --> p : S2;  h : 0 < ‖p.1 - p.2‖
  --> ⊢ 0 ≤ k2 0 p * (z' p * z' p) - (2 * (z p * z' p) - k2 1 p * (z p * z p))
  simp only [k2, kr, if_true, one_ne_zero, if_false]
  --> ⊢ 0 ≤ 1 / ‖p.1 - p.2‖ * (z' p * z' p) - (2 * (z p * z' p) - ‖p.1 - p.2‖ * (z p * z p))
  exact (div_nonneg (sq_nonneg (z' p-‖p.1-p.2‖*z p)) h.le).trans_eq (by field_simp; /-> ⊢ (z' p - ‖p.1 - p.2‖ * z p) ^ 2 = z' p ^ 2 - ‖p.1 - p.2‖ * z p * (z' p * 2 - ‖p.1 - p.2‖ * z p) -/ ring)
end
end Z
end

end
section
set_option maxHeartbeats 1000000
noncomputable section
open MeasureTheory Finset Real Filter Topology Asymptotics
namespace Z
section
abbrev V1 := ℕ → ℝ
variable {n N : ℕ} {e : ℕ → F1} {ε : ℝ} {t : BF V1} {V : Type} [AddCommGroup V] [Module ℝ V]
def col (j : ℕ) : T2 →ₗ[ℝ] V1 := ⟨⟨fun ξ i => ξ i j, fun _ _ => rfl⟩, fun _ _ => rfl⟩
def two (N : ℕ) (F : ℕ → ℕ → BF V1) : BF T2 := ∑ j ∈ range N, (F 0 (min j 2)).compl₁₂ (col j) (col j)+∑ j ∈ range N, (F 1 (min j 2)).compl₁₂ (.proj j) (.proj j)
lemma two_def (N F ξ η) : two N F ξ η = ∑ j ∈ range N, F 0 (min j 2) (ξ · j) (η · j)+∑ j ∈ range N, F 1 (min j 2) (ξ j) (η j) := by
  simp only [two, LinearMap.add_apply, LinearMap.sum_apply]; /-> ⊢ ∑ d ∈ range N, ((LinearMap.compl₁₂ (F 0 (min d 2)) (col d) (col d)) ξ) η + ∑ d ∈ range N, ((LinearMap.compl₁₂ (F 1 (min d 2)) (LinearMap.proj d) (LinearMap.proj d)) ξ) η = … -/ rfl
def fn2 (N : ℕ) (e : ℕ → F1) : T2 →ₗ[ℝ] F2 := ⟨⟨fun ξ => ∑ i ∈ range N, ∑ j ∈ range N, ξ i j•tn (e i) (e j), by simp [add_smul, sum_add_distrib]⟩, by simp [smul_sum, mul_smul]⟩
lemma fn2_def (N e ξ) : fn2 N e ξ = ∑ i ∈ range N, ∑ j ∈ range N, ξ i j•tn (e i) (e j) := rfl
lemma fn2_dec (h : ∀ i < N, Dec (e i)) (ξ) : Dec (fn2 N e ξ) := DecS.sum_mem fun i a => DecS.sum_mem fun j b => DecS.smul_mem _ ((h i (mem_range.1 a)).tn (h j (mem_range.1 b)))
lemma fn2_ip (N e z ξ) : ip 1 z (fn2 N e ξ) = dt N (mat e z) ξ := by simp [fn2_def, dt_def, mat_ap, mul_comm]
def ww (N : ℕ) (e : ℕ → F1) : BF T2 := (ip (k2 0)).compl₁₂ (fn2 N e) (fn2 N e)
def bI (n a : ℕ) : ℕ := if a/n < 2 then a%n else a/n-2
def bJ (n a : ℕ) : ℕ := if a/n < 2 then a/n else a%n
lemma bIJ (h : 2 ≤ n) {a} (k : a < 4*n) : bI n a < n ∧ bJ n a < n := by
  have := Nat.mod_lt a (show 0 < n by omega)
  --> this : a % n < n
  have : a/n < 4 := Nat.div_lt_of_lt_mul (by omega)
  unfold bI bJ; /-> ⊢ (if a / n < 2 then a % n else a / n - 2) < n ∧ (if a / n < 2 then a / n else a % n) < n -/ split_ifs <;> omega
def bB (n : ℕ) (e : ℕ → F1) (a : ℕ) : F2 := tn (e (bI n a)) (e (bJ n a))
def be (n : ℕ) (ξ : T2) (a : ℕ) : ℝ := ξ (bI n a) (bJ n a)
lemma sum_blk (m n : ℕ) (f : ℕ → V) : ∑ a ∈ range (m*n), f a = ∑ b ∈ range m, ∑ i ∈ range n, f (b*n+i) := by
  induction m with
  --> ⊢ ∑ a ∈ range (0 * n), f a = ∑ b ∈ range 0, ∑ i ∈ range n, f (b * n + i)
  | zero => simp
  --> h : ∑ a ∈ range (m * n), f a = ∑ b ∈ range m, ∑ i ∈ range n, f (b * n + i)
  --> ⊢ ∑ a ∈ range ((m + 1) * n), f a = ∑ b ∈ range (m + 1), ∑ i ∈ range n, f (b * n + i)
  | succ m h => rw [Nat.succ_mul, sum_range_add, h, sum_range_succ]
lemma dm {i} (h : i < n) (b) : (b*n+i)/n = b ∧ (b*n+i)%n = i := (Nat.div_mod_unique (by omega)).2 ⟨by ring, h⟩
lemma sum_dm (m n : ℕ) (f : ℕ → ℕ → V) : ∑ a ∈ range (m*n), f (a/n) (a%n) = ∑ b ∈ range m, ∑ i ∈ range n, f b i := by
  rw [sum_blk]; /-> ⊢ ∑ b ∈ range m, ∑ i ∈ range n, f ((b * n + i) / n) ((b * n + i) % n) = ∑ b ∈ range m, ∑ i ∈ range n, f b i -/ exact sumc fun b _ => sumc fun i h => by rw [(dm h b).1, (dm h b).2]
lemma sum_cut (h : n ≤ N) {f : ℕ → V} (k : ∀ i < N, n ≤ i → f i = 0) : ∑ i ∈ range N, f i = ∑ i ∈ range n, f i :=
  (sum_subset (range_mono h) fun i a b => k i (by simpa using a) (by simpa using b)).symm
lemma sum_two (h : 2 ≤ N) (f : ℕ → ℝ) : ∑ i ∈ range N, (if i < 2 then f i else 0) = f 0+f 1 := by
  rw [sum_cut h fun i _ k => if_neg (by omega)]; /-> ⊢ (∑ i ∈ range 2, if i < 2 then f i else 0) = f 0 + f 1 -/ simp [sum_range_succ]
def MF (n : ℕ) (M : ℕ → T2) (s l : ℕ) : BF V1 := if l < 2 then bf n (M (2*s+l)) else 0
lemma two_MF (h : 2 ≤ N) (M ξ) : two N (MF n M) ξ ξ = bf (4*n) (fun a b => if a/n = b/n then M (a/n) (a%n) (b%n) else 0) (be n ξ) (be n ξ) := by
  have k (s j v) : MF n M s (min j 2) v v = if j < 2 then bf n (M (2*s+j)) v v else 0 := by
    rcases j with _|_|j <;> simp [MF]
  let x (b i) := ξ (if b < 2 then i else b-2) (if b < 2 then b else i)
  simp only [two_def, k, sum_two h]
  --> ⊢ ((((bf n (M (2 * 0 + 0))) fun x => ξ x 0) fun x => ξ x 0) + ((bf n (M (2 * 0 + 1))) fun x => ξ x 1) fun x => ξ x 1) + (((bf n (M (2 * 1 + 0))) (ξ 0)) (ξ 0) + ((bf n (M (2 * 1 + 1))) (ξ 1)) (ξ 1)) = …
  symm; refine (sum_dm 4 n fun b i => ∑ a ∈ range (4*n), x b i*(if b = a/n then M b i (a%n) else 0)*x (a/n) (a%n)).trans ?_
  --> ⊢ ∑ b ∈ range 4, ∑ i ∈ range n, ∑ a ∈ range (4 * n), (x b i * if b = a / n then M b i (a % n) else 0) * x (a / n) (a % n) = …
  rw [sumc fun b _ => sumc fun i _ => sum_dm 4 n fun c j => x b i*(if b = c then M b i j else 0)*x c j]
  --> ⊢ ∑ i ∈ range 4, ∑ i_1 ∈ range n, ∑ b ∈ range 4, ∑ i_2 ∈ range n, (x i i_1 * if i = b then M i i_1 i_2 else 0) * x b i_2 = …
  simp [sum_range_succ, x, bf_def, add_assoc]
lemma dt_bord (h : 2 ≤ n) (z : V1) (ξ) : dt n (fun i j => (if j < 2 then z (j*n+i) else 0)+(if i < 2 then z ((2+i)*n+j) else 0)) ξ = ∑ a ∈ range (4*n), z a*be n ξ a := by
  have := sum_dm 4 n fun b i => z (b*n+i)*ξ (if b < 2 then i else b-2) (if b < 2 then b else i)
  --> this : ∑ a ∈ range (4 * n), z (a / n * n + a % n) * ξ (if a / n < 2 then a % n else a / n - 2) (if a / n < 2 then a / n else a % n) = ∑ b ∈ range 4, ∑ i ∈ range n, z (b * n + i) * ξ (if b < 2 then i else b - 2) (if b < 2 then b else i)
  simp only [Nat.div_add_mod'] at this
  --> this : ∑ x ∈ range (4 * n), z x * ξ (if x / n < 2 then x % n else x / n - 2) (if x / n < 2 then x / n else x % n) = …
  refine Eq.trans ?_ this.symm
  --> ⊢ … = ∑ b ∈ range 4, ∑ i ∈ range n, z (b * n + i) * ξ (if b < 2 then i else b - 2) (if b < 2 then b else i)
  simp only [dt_def, add_mul (_ : ℝ), ite_mul, zero_mul, sum_add_distrib, sum_ite_irrel, sum_const_zero, sum_two h]
  --> ⊢ ∑ x ∈ range n, z (0 + x) * ξ x 0 + ∑ x ∈ range n, z (1 * n + x) * ξ x 1 + (∑ x ∈ range n, z ((2 + 0) * n + x) * ξ 0 x + ∑ x ∈ range n, z ((2 + 1) * n + x) * ξ 1 x) = …
  simp [sum_range_succ, add_assoc]
lemma chg (B : BF V) (s : ∀ x y, B x y = B y x) (p : ∀ x, 0 ≤ B x x) (K) (U : ℕ → V) (u ξ) : 0 ≤ B ξ ξ+2*∑ m ∈ range K, u m*B (U m) ξ+bf K (fun a b => B (U a) (U b)) u u := by
  have := p (ξ+lc K U u)
  --> this : 0 ≤ (B (ξ + (lc K U) u)) (ξ + (lc K U) u)
  rw [← lc_l, ← lc_bf]; simp only [map_add, LinearMap.add_apply, s ξ (lc K U u)] at this; /-> this : 0 ≤ (B ξ) ξ + (B ((lc K U) u)) ξ + ((B ((lc K U) u)) ξ + (B ((lc K U) u)) ((lc K U) u))  ⊢ 0 ≤ (B ξ) ξ + 2 * (B ((lc K U) u)) ξ + (B ((lc K U) u)) ((lc K U) u) -/ linarith
lemma bf_add (n) (A B : T2) (x y) : bf n (fun i j => A i j+B i j) x y = bf n A x y+bf n B x y := by simp [bf_def, mul_add, add_mul, sum_add_distrib]
lemma bf_sub (n) (A B : T2) (x y) : bf n (fun i j => A i j-B i j) x y = bf n A x y-bf n B x y := by simp [bf_def, mul_sub, sub_mul]
lemma bf_mul (n) (c : ℝ) (A : T2) (x y) : bf n (fun i j => c*A i j) x y = c*bf n A x y := by
  simp only [bf_def, mul_sum]; /-> ⊢ ∑ i ∈ range n, ∑ j ∈ range n, x i * (c * A i j) * y j = ∑ x_1 ∈ range n, ∑ i ∈ range n, c * (x x_1 * A x_1 i * y i) -/ exact sumc fun _ _ => sumc fun _ _ => by ring
lemma bf_if (n) (c : Prop) [Decidable c] (A : T2) (x y) : bf n (fun i j => if c then A i j else 0) x y = if c then bf n A x y else 0 := by split_ifs <;> simp [bf_def]
lemma bf_dg (n) (d x y : V1) : bf n (fun i j => if i = j then d i else 0) x y = ∑ i ∈ range n, d i*(x i*y i) := sumc fun i h => by simp [h]; /-> ⊢ x i * d i * y i = d i * (x i * y i) -/ ring
lemma bf_tr (n) (A : T2) (x y) : bf n A x y = bf n (fun i j => A j i) y x := by
  rw [bf_def, sum_comm]; /-> ⊢ ∑ y_1 ∈ range n, ∑ x_1 ∈ range n, x x_1 * A x_1 y_1 * y y_1 = ((bf n fun i j => A j i) y) x -/ exact sumc fun _ _ => sumc fun _ _ => by ring
def dot (n : ℕ) : BF V1 := bf n fun i j => if i = j then 1 else 0
lemma dot_def (n x y) : dot n x y = ∑ i ∈ range n, x i*y i := by simp [dot, bf_dg]
lemma dot_nn (n x) : 0 ≤ dot n x x := by rw [dot_def]; /-> ⊢ 0 ≤ ∑ i ∈ range n, x i * x i -/ exact sum_nonneg fun _ _ => mul_self_nonneg _
def CU (n : ℕ) (C : ℕ → T2) (U : T2) : T2 := fun i j => (if j < 2 then 0 else ∑ k ∈ range n, U k j*C 0 k i)+(if i < 2 then 0 else ∑ k ∈ range n, U i k*C 1 k j)
def CF (n : ℕ) (C : ℕ → T2) (s l : ℕ) : BF V1 := if l < 2 then 0 else bf n (C s)
lemma CU_eq (n C U ξ) : two n (CF n C) U ξ = dt n (CU n C U) ξ := by
  simp only [two_def, dt_def, CU, add_mul, sum_add_distrib]; congr 1
  --> ⊢ (∑ j ∈ range n, ((CF n C 0 (min j 2)) fun x => U x j) fun x => ξ x j) = ∑ x ∈ range n, ∑ x_1 ∈ range n, (if x_1 < 2 then 0 else ∑ k ∈ range n, U k x_1 * C 0 k x) * ξ x x_1
  rw [sum_comm]
  --> ⊢ … = ∑ y ∈ range n, ∑ x ∈ range n, (if y < 2 then 0 else ∑ k ∈ range n, U k y * C 0 k x) * ξ x y
  all_goals
    refine sumc fun j _ => ?_
    rcases j with _|_|j <;> simp [CF, bf_def, sum_mul]
    exact sum_comm
def BB (n : ℕ) (C : ℕ → T2) (σ : V1) (t : BF V1) (s l : ℕ) : BF V1 := CF n C s l+(1e-7:ℝ)•dot n+σ l•t
def Cas (N K : ℕ) (w : BF T2) (ok : T2 → Prop) (M B : ℕ → ℕ → BF V1) : Prop := (∀ s < 2, ∀ l v, 0 ≤ B s l v v) ∧ ∃ (l : ℕ → T2 →ₗ[ℝ] ℝ) (c : T2), (∀ u ξ, 0 ≤ two N B ξ ξ+2*∑ m ∈ range K, u m*l m ξ+bf K c u u) ∧ ∀ ξ, ok ξ → ∃ u, two N M ξ ξ+2*∑ m ∈ range K, u m*l m ξ+bf K c u u ≤ w ξ ξ
lemma Ctx.cas (c : Ctx n N e ε t) (K : ℕ) (fl : Prop) [Decidable fl] {σ : V1} (p : ∀ l, 0 < σ l) (Z z : ℕ → F2) (M C U X Rm : ℕ → T2) (Zb Y L W0 G R : T2) (sg : V1) (pi : ℕ → ℕ) (ok : T2 → Prop)
    (hZ : ∀ m < K, Dec (Z m)) (hz : ∀ m < K, z m ∈ ES) (z0 : ¬fl → ∀ m < K, z m = 0)
    (hP : ∀ m < K, ∀ i < N, ∀ j < N, n ≤ i ∨ n ≤ j → mat e (Z m) i j = mat e (z m) i j)
    (hC : ∀ s < 2, PSD n (C s) ∧ ∀ i j, C s i j = C s j i)
    (hRm : ∀ m < K, ∀ i < n, ∀ j < n, Rm m i j = mat e (Z m) i j-CU n C (U m) i j-((if j < 2 then Zb m (j*n+i) else 0)+(if i < 2 then Zb m ((2+i)*n+j) else 0)))
    (hW : ∀ a < 4*n, ∀ b < 4*n, W0 a b = 2*Y a b-ip (k2 1) (lc (4*n) (bB n e) (Y a)) (lc (4*n) (bB n e) (Y b)))
    (hG : ∀ m < K, ∀ b < 4*n, G m b = Zb m b-ip (k2 1) (Z m) (lc (4*n) (bB n e) (Y b)))
    (hR : ∀ a < K, ∀ b < K, R a b = ip (k2 1) (Z a) (Z b)+(dt n (CU n C (U a)) (U b)+10000000*dt n (Rm a) (Rm b)+if fl then 2*TC n e ε σ (z a,X a) (z b,X b) else 0))
    (hk : ∀ ξ, ok ξ → ∀ a < 4*n, pi a < 4*n ∧ be n ξ a = sg a*be n ξ (pi a))
    (P : PSD (4*n) fun a b => W0 a b+(∑ m ∈ range K, L a m*(2*G m b-∑ k ∈ range K, R m k*L b k))-(if a/n = b/n then M (a/n) (a%n) (b%n) else 0)+1000000000000000*((if a = b then 1 else 0)-(if pi a = b then sg a else 0))) :
    Cas N K (ww N e) ok (MF n M) (BB n C (fun l => if fl then σ l else 0) t) := by
  have cp (s) (h : s < 2) (l v) : 0 ≤ CF n C s l v v := by unfold CF; split_ifs; simp; /-> h✝ : ¬l < 2  ⊢ 0 ≤ ((bf n (C s)) v) v -/ exact (hC s h).1 v
  refine ⟨fun s h l v => ?_, fun m => dt N (mat e (z m))-dt n (mat e (z m))+dt n (CU n C (U m))+dt n (Rm m), fun a b => dt n (CU n C (U a)) (U b)+10000000*dt n (Rm a) (Rm b)+if fl then 2*TC n e ε σ (z a,X a) (z b,X b) else 0, fun u ξ => ?_, fun ξ o => ⟨lc (4*n) L (be n ξ), ?_⟩⟩
  --> s : ℕ;  h : s < 2;  l : ℕ;  v : V1  ⊢ 0 ≤ ((BB n C (fun l => if fl then σ l else 0) t s l) v) v
  · have := cp s h l v; have := dot_nn n v; have := c.nn v; have := p l
    --> this✝² : 0 ≤ ((CF n C s l) v) v;  this✝¹ : 0 ≤ ((dot n) v) v;  this✝ : 0 ≤ (t v) v;  this : 0 < σ l
    simp only [BB, LinearMap.add_apply, LinearMap.smul_apply, smul_eq_mul]; /-> ⊢ 0 ≤ ((CF n C s l) v) v + 1e-7 * ((dot n) v) v + (if fl then σ l else 0) * (t v) v -/ positivity
  --> u : ℕ → ℝ;  ξ : T2
  --> ⊢ 0 ≤ ((two N …) ξ) ξ + 2 * ∑ m ∈ range K, u m * ((fun m => (dt N) ((mat e) (z m)) - (dt n) ((mat e) (z m)) + (dt n) (CU n C (U m)) + (dt n) (Rm m)) m) ξ + ((bf K fun a b => ((dt n) (CU n C (U a))) (U b) + 10000000 * ((dt n) (Rm a)) (Rm b) + if fl then 2 * ((TC n e ε σ) (z a, X a)) (z b, X b) else 0) u) u
  · have cs (s) (h : s < 2) (l v w) : CF n C s l v w = CF n C s l w v := by
      unfold CF; split_ifs; simp; rw [bf_tr]; /-> h✝ : ¬l < 2  ⊢ ((bf n fun i j => C s j i) w) v = ((bf n (C s)) w) v -/ exact bf_cg (fun i _ j _ => (hC s h).2 j i) _ _
    have h1 := chg (two n (CF n C)) (fun x y => by simp only [two_def]; congr 1 <;> exact sumc fun _ _ => cs _ (by omega) _ _ _) (fun x => by rw [two_def]; apply add_nonneg <;> exact sum_nonneg fun _ _ => cp _ (by omega) _ _) K U u ξ
    --> h1 : 0 ≤ ((two n (CF n C)) ξ) ξ + 2 * ∑ m ∈ range K, u m * ((two n (CF n C)) (U m)) ξ + ((bf K fun a b => ((two n (CF n C)) (U a)) (U b)) u) u
    have h2 : two n (CF n C) ξ ξ ≤ two N (CF n C) ξ ξ := by
      simp only [two_def]; /-> ⊢ (∑ j ∈ range n, ((CF n C 0 (min j 2)) fun x => ξ x j) fun x => ξ x j) + ∑ j ∈ range n, ((CF n C 1 (min j 2)) (ξ j)) (ξ j) ≤ (∑ j ∈ range N, ((CF n C 0 (min j 2)) fun x => ξ x j) fun x => ξ x j) + ∑ j ∈ range N, ((CF n C 1 (min j 2)) (ξ j)) (ξ j) -/ apply add_le_add <;> exact sum_le_sum_of_subset_of_nonneg (range_mono c.le) fun _ _ _ => cp _ (by omega) _ _
    have h3 := chg (dt n) (fun x y => by simp only [dt_def, mul_comm]) (fun x => by rw [dt_def]; exact sum_nonneg fun _ _ => sum_nonneg fun _ _ => mul_self_nonneg _) K Rm u ((1e-7:ℝ)•ξ)
    --> h3 : 0 ≤ ((dt n) (1e-7 • ξ)) (1e-7 • ξ) + 2 * ∑ m ∈ range K, u m * ((dt n) (Rm m)) (1e-7 • ξ) + ((bf K fun a b => ((dt n) (Rm a)) (Rm b)) u) u
    have h4 : ∑ j ∈ range n, dot n (ξ j) (ξ j) ≤ ∑ j ∈ range N, dot n (ξ j) (ξ j) := sum_le_sum_of_subset_of_nonneg (range_mono c.le) fun _ _ _ => dot_nn _ _
    rw [sumc fun j _ => dot_def _ _ _, ← dt_def] at h4
    --> h4 : ((dt n) ξ) ξ ≤ ∑ j ∈ range N, ((dot n) (ξ j)) (ξ j)
    have h5 : 0 ≤ ∑ j ∈ range N, dot n (ξ · j) (ξ · j) := sum_nonneg fun _ _ => dot_nn _ _
    simp only [CU_eq] at h1 h2
    --> h1 : 0 ≤ ((dt n) (CU n C ξ)) ξ + 2 * ∑ x ∈ range K, u x * ((dt n) (CU n C (U x))) ξ + ((bf K fun a b => ((dt n) (CU n C (U a))) (U b)) u) u
    --> h2 : ((dt n) (CU n C ξ)) ξ ≤ ((two N (CF n C)) ξ) ξ
    simp only [map_smul, LinearMap.smul_apply, smul_eq_mul, mul_left_comm (u _), ← mul_sum] at h3
    --> h3 : 0 ≤ 1e-7 * (1e-7 * ((dt n) ξ) ξ) + 2 * (1e-7 * ∑ i ∈ range K, u i * ((dt n) (Rm i)) ξ) + …
    rw [two_def] at h2
    --> h2 : ((dt n) (CU n C ξ)) ξ ≤ (∑ j ∈ range N, ((CF n C 0 (min j 2)) fun x => ξ x j) fun x => ξ x j) + ∑ j ∈ range N, ((CF n C 1 (min j 2)) (ξ j)) (ξ j)
    simp only [two_def, BB, LinearMap.add_apply, LinearMap.sub_apply, LinearMap.smul_apply, smul_eq_mul, mul_add (u _), mul_sub (u _), sum_add_distrib, sum_sub_distrib, bf_add, bf_mul, bf_if, ← mul_sum]
    by_cases f : fl
    --> f : fl  ⊢ (long)
    · have e1 : (lc K (fun m => (z m,X m)) u).1 = lc K z u := by simp [lc_def, Prod.fst_sum]
      have h := c.tail p (lc K (fun m => (z m,X m)) u) (e1 ▸ lc_mem ES hz u) ξ
      --> h : 0 ≤ (∑ j ∈ range N, σ (min j 2) * (t fun x => ξ x j) fun x => ξ x j) + ∑ j ∈ range N, σ (min j 2) * (t (ξ j)) (ξ j) + 2 * (((dt N) ((mat e) ((lc K fun m => (z m, X m)) u).1)) ξ - ((dt n) ((mat e) ((lc K fun m => (z m, X m)) u).1)) ξ) + 2 * ((TC n e ε σ) ((lc K fun m => (z m, X m)) u)) ((lc K fun m => (z m, X m)) u)
      --> ⊢ (long)
      rw [e1, lc_bf] at h
      --> h : 0 ≤ … + 2 * (((dt N) ((mat e) ((lc K z) u))) ξ - ((dt n) ((mat e) ((lc K z) u))) ξ) + 2 * ((bf K fun i j => ((TC n e ε σ) (z i, X i)) (z j, X j)) u) u
      --> ⊢ (long)
      simp only [lc_def, map_sum, map_smul, LinearMap.sum_apply, LinearMap.smul_apply, smul_eq_mul] at h
      --> h : 0 ≤ … + 2 * (∑ x ∈ range K, u x * ((dt N) ((mat e) (z x))) ξ - ∑ x ∈ range K, u x * ((dt n) ((mat e) (z x))) ξ) + …
      --> ⊢ (long)
      simp only [if_pos f]; linarith
    --> f : ¬fl  ⊢ (long)
    · have q0 (N) : ∑ m ∈ range K, u m*dt N (mat e (z m)) ξ = 0 := sum_eq_zero fun m h => by simp [z0 f m (mem_range.1 h)]
      simp only [if_neg f, q0, zero_mul, sum_const_zero]; linarith
  --> ξ : T2;  o : ok ξ
  --> ⊢ ((two N (MF n M)) ξ) ξ + 2 * ∑ m ∈ range K, (lc (4 * n) L) (be n ξ) m * ((fun m => (dt N) ((mat e) (z m)) - (dt n) ((mat e) (z m)) + (dt n) (CU n C (U m)) + (dt n) (Rm m)) m) ξ + ((bf K fun a b => ((dt n) (CU n C (U a))) (U b) + 10000000 * ((dt n) (Rm a)) (Rm b) + if fl then 2 * ((TC n e ε σ) (z a, X a)) (z b, X b) else 0) ((lc (4 * n) L) (be n ξ))) ((lc (4 * n) L) (be n ξ)) ≤ ((ww N e) ξ) ξ
  · have l := c.le
    --> l : n ≤ N
    have ed (i) (h : i < N) := (c.o.1 i h).dec
    --> ed : ∀ i < N, Dec (e i)
    have bd (y) : Dec (lc (4*n) (bB n e) y) := lc_mem DecS (fun a h => (ed _ ((bIJ c.n2 h).1.trans_le l)).tn (ed _ ((bIJ c.n2 h).2.trans_le l))) y
    have P := P (be n ξ)
    --> P : 0 ≤ ((bf (4 * n) …) (be n ξ)) (be n ξ)
    rw [bf_add, bf_sub, bf_add, bf_mul, ← two_MF (c.n2.trans l), bf_cg hW, bf_sub, bf_mul, ← lc_bf, lc_lc] at P
    --> P : 0 ≤ 2 * ((bf (4 * n) Y) (be n ξ)) (be n ξ) - ((ip (k2 1)) ((lc (4 * n) (bB n e)) ((lc (4 * n) Y) (be n ξ)))) ((lc (4 * n) (bB n e)) ((lc (4 * n) Y) (be n ξ))) + ((bf (4 * n) fun a b => …) (be n ξ)) (be n ξ) - ((two N (MF n M)) ξ) ξ + 1000000000000000 * ((bf (4 * n) fun a b => (if a = b then 1 else 0) - if pi a = b then sg a else 0) (be n ξ)) (be n ξ)
    have p0 : bf (4*n) (fun a b => (if a = b then 1 else 0)-(if pi a = b then sg a else 0)) (be n ξ) (be n ξ) = 0 := (bf_def ..).trans <| sum_eq_zero fun a h => by
      --> a : ℕ;  h : a ∈ range (4 * n)
      --> ⊢ ∑ j ∈ range (4 * n), be n ξ a * ((if a = j then 1 else 0) - if pi a = j then sg a else 0) * be n ξ j = 0
      rw [mem_range] at h; obtain ⟨x,y⟩ := hk ξ o a h
      --> h : a < 4 * n;  x : pi a < 4 * n;  y : be n ξ a = sg a * be n ξ (pi a)
      simp [mul_sub, sub_mul, h, x]; /-> ⊢ be n ξ a * be n ξ a - be n ξ a * sg a * be n ξ (pi a) = 0 -/ linear_combination be n ξ a*y
    set β := be n ξ with hβ
    --> ⊢ ((two N (MF n M)) ξ) ξ + 2 * ∑ m ∈ range K, (lc (4 * n) L) β m * … + (… ((lc (4 * n) L) β)) ((lc (4 * n) L) β) ≤ ((ww N e) ξ) ξ
    set u := lc (4*n) L β with hu
    --> ⊢ ((two N (MF n M)) ξ) ξ + 2 * ∑ m ∈ range K, u m * … + (… u) u ≤ ((ww N e) ξ) ξ
    set y := lc (4*n) Y β with hy
    have b := bazley (z := lc (4*n) (bB n e) y+lc K Z u) (DecS.add_mem (bd y) (lc_mem DecS hZ u)) (fn2_dec ed ξ)
    --> b : 2 * ((ip 1) ((lc (4 * n) (bB n e)) y + (lc K Z) u)) ((fn2 N e) ξ) - ((ip (k2 1)) ((lc (4 * n) (bB n e)) y + (lc K Z) u)) ((lc (4 * n) (bB n e)) y + (lc K Z) u) ≤ ((ip (k2 0)) ((fn2 N e) ξ)) ((fn2 N e) ξ)
    simp only [map_add, LinearMap.add_apply, ip_comm (k2 1) (lc (4*n) _ y) (lc K Z u)] at b
    --> b : 2 * (((ip 1) ((lc (4 * n) (bB n e)) y)) ((fn2 N e) ξ) + ((ip 1) ((lc K Z) u)) ((fn2 N e) ξ)) - (((ip (k2 1)) ((lc (4 * n) (bB n e)) y)) ((lc (4 * n) (bB n e)) y) + ((ip (k2 1)) ((lc K Z) u)) ((lc (4 * n) (bB n e)) y) + (((ip (k2 1)) ((lc K Z) u)) ((lc (4 * n) (bB n e)) y) + ((ip (k2 1)) ((lc K Z) u)) ((lc K Z) u))) ≤ …
    have e1 : ip 1 (lc (4*n) (bB n e) y) (fn2 N e ξ) = bf (4*n) Y β β := by
      rw [lc_l, bf_def, sum_comm]; refine sumc fun a h => ?_
      --> a : ℕ;  h : a < 4 * n
      --> ⊢ y a * ((ip 1) (bB n e a)) ((fn2 N e) ξ) = ∑ x ∈ range (4 * n), β x * Y x a * β a
      obtain ⟨i,j⟩ := bIJ c.n2 h
      --> i : bI n a < n;  j : bJ n a < n
      have i := i.trans_le l; have j := j.trans_le l
      --> i : bI n a < N;  j : bJ n a < N
      rw [← sum_mul]; congr 1; /-> ⊢ y a = ∑ i ∈ range (4 * n), β i * Y i a -/ simp [y, lc_def]
      --> ⊢ ((ip 1) (bB n e a)) ((fn2 N e) ξ) = β a
      rw [fn2_ip, dt_def, sumc fun p a => sumc fun q b => by rw [mat_ap, bB, ip_tn (ed _ i) (ed _ j) (ed _ a) (ed _ b), c.o.2 _ i _ a, c.o.2 _ j _ b]]
      --> ⊢ ∑ i ∈ range N, ∑ i_1 ∈ range N, ((if bI n a = i then 1 else 0) * if bJ n a = i_1 then 1 else 0) * ξ i i_1 = β a
      simp [i, j, β, be]
    have e2 : bf (4*n) (fun a b => ∑ m ∈ range K, L a m*(2*G m b-∑ k ∈ range K, R m k*L b k)) β β = 2*dot K u (lc (4*n) (fun b m => Zb m b) β)-2*ip (k2 1) (lc K Z u) (lc (4*n) (bB n e) y)-bf K R u u := by
      rw [hu, hy, ← lc_lc (lc K Z), ← lc_lc (lc _ (bB n e)), lc_bf, lc_bf, lc_bf, ← bf_mul, ← bf_mul, ← bf_sub, ← bf_sub]
      --> ⊢ … = ((bf (4 * n) fun i j => (2 * ((dot K) (L i)) fun m => Zb m j) - 2 * ((ip (k2 1)) ((lc K Z) (L i))) ((lc (4 * n) (bB n e)) (Y j)) - ((bf K R) (L i)) (L j)) β) β
      refine bf_cg (fun a _ b h => ?_) _ _
      --> a : ℕ;  x✝ : a < 4 * n;  b : ℕ;  h : b < 4 * n
      --> ⊢ … = (2 * ((dot K) (L a)) fun m => Zb m b) - 2 * ((ip (k2 1)) ((lc K Z) (L a))) ((lc (4 * n) (bB n e)) (Y b)) - ((bf K R) (L a)) (L b)
      rw [dot_def, lc_l, bf_def, mul_sum, mul_sum, ← sum_sub_distrib, ← sum_sub_distrib]
      --> ⊢ … = ∑ x ∈ range K, (2 * (L a x * Zb x b) - 2 * (L a x * ((ip (k2 1)) (Z x)) ((lc (4 * n) (bB n e)) (Y b))) - ∑ j ∈ range K, L a x * R x j * L b j)
      exact sumc fun m k => by rw [hG m k b h]; simp only [mul_assoc, ← mul_sum]; /-> m : ℕ;  k : m < K  ⊢ L a m * (2 * (Zb m b - ((ip (k2 1)) (Z m)) ((lc (4 * n) (bB n e)) (Y b))) - ∑ k ∈ range K, R m k * L b k) = 2 * (L a m * Zb m b) - 2 * (L a m * ((ip (k2 1)) (Z m)) ((lc (4 * n) (bB n e)) (Y b))) - L a m * ∑ i ∈ range K, R m i * L b i -/ ring
    have e3 : ip 1 (lc K Z u) (fn2 N e ξ) = dot K u (lc (4*n) (fun b m => Zb m b) β)+∑ m ∈ range K, u m*(dt N (mat e (z m))-dt n (mat e (z m))+dt n (CU n C (U m))+dt n (Rm m)) ξ := by
      rw [lc_l, dot_def, ← sum_add_distrib]; refine sumc fun m h => ?_
      --> m : ℕ;  h : m < K
      --> ⊢ u m * ((ip 1) (Z m)) ((fn2 N e) ξ) = u m * (lc (4 * n) fun b m => Zb m b) β m + …
      rw [← mul_add, fn2_ip]; congr 1
      --> ⊢ ((dt N) ((mat e) (Z m))) ξ = (lc (4 * n) fun b m => Zb m b) β m + …
      have a1 : lc (4*n) (fun b m => Zb m b) β m = dt n (mat e (Z m)-CU n C (U m)-Rm m) ξ := by
        refine Eq.trans (by simp [lc_def, mul_comm, β]) ((dt_bord c.n2 (Zb m) ξ).symm.trans (sumc fun i a => sumc fun j b => ?_))
        --> i : ℕ;  a : i < n;  j : ℕ;  b : j < n
        --> ⊢ (fun i j => (if j < 2 then Zb m (j * n + i) else 0) + if i < 2 then Zb m ((2 + i) * n + j) else 0) i j * ξ i j = … i j * ξ i j
        simp only [Pi.sub_apply, hRm m h i a j b]; /-> ⊢ (… + …) * ξ i j = ((mat e) (Z m) i j - CU n C (U m) i j - ((mat e) (Z m) i j - CU n C (U m) i j - ((if j < 2 then Zb m (j * n + i) else 0) + if i < 2 then Zb m ((2 + i) * n + j) else 0))) * ξ i j -/ ring
      have a2 : dt N (mat e (Z m)-mat e (z m)) ξ = dt n (mat e (Z m)-mat e (z m)) ξ := by
        rw [dt_def, sum_cut l fun i a b => sum_eq_zero fun j k => by simp [hP m h i a j (mem_range.1 k) (.inl b)]]
        --> ⊢ ∑ i ∈ range n, ∑ j ∈ range N, ((mat e) (Z m) - (mat e) (z m)) i j * ξ i j = …
        exact sumc fun i a => sum_cut l fun j k b => by simp [hP m h i (by omega) j k (.inr b)]
      simp only [map_sub, LinearMap.add_apply, LinearMap.sub_apply] at a1 a2 ⊢; /-> a1 : (lc (4 * n) fun b m => Zb m b) β m = ((dt n) ((mat e) (Z m))) ξ - ((dt n) (CU n C (U m))) ξ - ((dt n) (Rm m)) ξ;  a2 : ((dt N) ((mat e) (Z m))) ξ - ((dt N) ((mat e) (z m))) ξ = ((dt n) ((mat e) (Z m))) ξ - ((dt n) ((mat e) (z m))) ξ  ⊢ ((dt N) ((mat e) (Z m))) ξ = (lc (4 * n) fun b m => Zb m b) β m + (((dt N) ((mat e) (z m))) ξ - ((dt n) ((mat e) (z m))) ξ + ((dt n) (CU n C (U m))) ξ + ((dt n) (Rm m)) ξ) -/ linarith
    rw [bf_cg hR, bf_add K, ← lc_bf] at e2
    --> e2 : … = … - (((ip (k2 1)) ((lc K Z) u)) ((lc K Z) u) + ((bf K fun i j => ((dt n) (CU n C (U i))) (U j) + 10000000 * ((dt n) (Rm i)) (Rm j) + if fl then 2 * ((TC n e ε σ) (z i, X i)) (z j, X j) else 0) u) u)
    have e4 : ww N e ξ ξ = ip (k2 0) (fn2 N e ξ) (fn2 N e ξ) := rfl
    have e5 : bf (4*n) (fun i j => Y i j) = bf (4*n) Y := rfl
    linarith
def Gd1 (N : ℕ) (w : BF T2) (ok : T2 → Prop) (F : ℕ → ℕ → BF V1) : Prop := ∀ ξ, ok ξ → two N F ξ ξ ≤ w ξ ξ
def GdW (N : ℕ) (w : BF T2) (ok : T2 → Prop) (F : ℕ → ℕ → BF V1) : Prop := ∀ ξ : ℕ → T2, (∀ j, 2 ≤ j → ok (ξ j)) → (∀ i j, ξ i j = -ξ j i) → 0 ≤ ∑ j ∈ Ico 2 N, (w (ξ j) (ξ j)-two N F (ξ j) (ξ j))
variable {w : BF T2} {ok : T2 → Prop} {F M B : ℕ → ℕ → BF V1}
lemma Gd1.W (h : Gd1 N w ok F) : GdW N w ok F := fun _ o _ => sum_nonneg fun j m => sub_nonneg.2 (h _ (o j (mem_Ico.1 m).1))
lemma Cas.g1 {K} (h : Cas N K w ok M B) (f : ∀ s < 2, ∀ l < 3, ∀ v, F s l v v = M s l v v-B s l v v) : Gd1 N w ok F := fun ξ o => by
  --> ⊢ ((two N F) ξ) ξ ≤ (w ξ) ξ
  obtain ⟨-,l,c,a,b⟩ := h; obtain ⟨u,b⟩ := b ξ o; have a := a u ξ
  --> l : ℕ → T2 →ₗ[ℝ] ℝ;  c : T2
  --> a✝ : ∀ (u : ℕ → ℝ) (ξ : T2), 0 ≤ ((two N B) ξ) ξ + 2 * ∑ m ∈ range K, u m * (l m) ξ + ((bf K c) u) u
  --> b✝ : ∀ (ξ : T2), ok ξ → ∃ u, ((two N M) ξ) ξ + 2 * ∑ m ∈ range K, u m * (l m) ξ + ((bf K c) u) u ≤ (w ξ) ξ
  --> u : ℕ → ℝ;  b : ((two N M) ξ) ξ + 2 * ∑ m ∈ range K, u m * (l m) ξ + ((bf K c) u) u ≤ (w ξ) ξ
  --> a : 0 ≤ ((two N B) ξ) ξ + 2 * ∑ m ∈ range K, u m * (l m) ξ + ((bf K c) u) u
  simp (disch := omega) only [two_def, f, sum_sub_distrib] at a b ⊢; linarith
lemma cs_sum (B : BF V) (p : ∀ x, 0 ≤ B x x) (S : Finset ℕ) (u : V1) (x : ℕ → V) (X : V) : B (∑ j ∈ S, u j•x j) X+B X (∑ j ∈ S, u j•x j)-(∑ j ∈ S, u j^2)*B X X ≤ ∑ j ∈ S, B (x j) (x j) := by
  simp only [map_sum, LinearMap.sum_apply, sum_mul, ← sum_add_distrib, ← sum_sub_distrib]
  --> ⊢ ∑ x_1 ∈ S, ((B (u x_1 • x x_1)) X + (B X) (u x_1 • x x_1) - u x_1 ^ 2 * (B X) X) ≤ ∑ j ∈ S, (B (x j)) (x j)
  exact sum_le_sum fun j _ => by have := p (x j-u j•X); simp only [map_sub, map_smul, LinearMap.sub_apply, LinearMap.smul_apply, smul_eq_mul] at this ⊢; /-> j : ℕ;  x✝ : j ∈ S;  this : 0 ≤ (B (x j)) (x j) - u j * (B X) (x j) - u j * ((B (x j)) X - u j * (B X) X)  ⊢ u j * (B (x j)) X + u j * (B X) (x j) - u j ^ 2 * (B X) X ≤ (B (x j)) (x j) -/ linarith
lemma wedge (B : BF V) (p : ∀ x, 0 ≤ B x x) (S : Finset ℕ) (u : V1) (x : ℕ → ℕ → V) (a : ∀ i j, x i j = -x j i) (X : ℕ → V) {s : ℝ} (hs : ∑ j ∈ S, u j^2 = s) (h : ∀ i, ∑ j ∈ S, u j•x j i = s•X i) : 2*(s*∑ i ∈ S, B (X i) (X i)) ≤ ∑ j ∈ S, ∑ i ∈ S, B (x j i) (x j i) := by
  let f (i j) := B (u j•x j i) (X i)+B (X i) (u j•x j i)-u j^2*B (X i) (X i)+B (u i•X i) (u j•X j)
  have k : ∑ j ∈ S, ∑ i ∈ S, (f i j+f j i) ≤ ∑ j ∈ S, ∑ i ∈ S, B (x j i) (x j i) := sum_le_sum fun j _ => sum_le_sum fun i _ => by
    --> j : ℕ;  x✝¹ : j ∈ S;  i : ℕ;  x✝ : i ∈ S  ⊢ f i j + f j i ≤ (B (x j i)) (x j i)
    have := p (x j i-u j•X i+u i•X j)
    --> this : 0 ≤ (B (x j i - u j • X i + u i • X j)) (x j i - u j • X i + u i • X j)
    simp only [f, a i j, map_neg, LinearMap.neg_apply, map_add, LinearMap.add_apply, map_sub, map_smul, LinearMap.sub_apply, LinearMap.smul_apply, smul_eq_mul] at this ⊢; linarith
  have l (i) : ∑ j ∈ S, f i j = s*B (X i) (X i)+B (u i•X i) (∑ j ∈ S, u j•X j) := by
    simp only [f, sum_add_distrib, sum_sub_distrib, ← LinearMap.sum_apply, ← map_sum, ← sum_mul, h, hs]; /-> ⊢ (B (s • X i)) (X i) + (B (X i)) (s • X i) - s * (B (X i)) (X i) + (B (u i • X i)) (∑ x ∈ S, u x • X x) = s * (B (X i)) (X i) + (B (u i • X i)) (∑ x ∈ S, u x • X x) -/ simp
  simp only [sum_add_distrib] at k; rw [sum_comm] at k
  --> k : ∑ y ∈ S, ∑ x ∈ S, f y x + ∑ x ∈ S, ∑ x_1 ∈ S, f x x_1 ≤ ∑ j ∈ S, ∑ i ∈ S, (B (x j i)) (x j i)
  simp only [l, sum_add_distrib, ← mul_sum, ← LinearMap.sum_apply, ← map_sum] at k
  --> k : s * ∑ i ∈ S, (B (X i)) (X i) + (B (∑ j ∈ S, u j • X j)) (∑ j ∈ S, u j • X j) + (s * ∑ i ∈ S, (B (X i)) (X i) + (B (∑ j ∈ S, u j • X j)) (∑ j ∈ S, u j • X j)) ≤ …
  linarith [p (∑ j ∈ S, u j•X j)]
lemma Cas.gW (h : Cas N 1 w ok M B) (n2 : 2 ≤ N) (f : ∀ s < 2, ∀ l < 3, ∀ v, F s l v v = M s l v v-(if s = 1 ∧ l = 2 then 1/2 else 1)*B s l v v) : GdW N w ok F := fun ξ o an => by
  --> ⊢ 0 ≤ ∑ j ∈ Ico 2 N, ((w (ξ j)) (ξ j) - ((two N F) (ξ j)) (ξ j))
  obtain ⟨p,l,c,a,b⟩ := h
  --> p : ∀ s < 2, ∀ (l : ℕ) (v : V1), 0 ≤ ((B s l) v) v;  l : ℕ → T2 →ₗ[ℝ] ℝ;  c : T2
  --> a : ∀ (u : ℕ → ℝ) (ξ : T2), 0 ≤ ((two N B) ξ) ξ + 2 * ∑ m ∈ range 1, u m * (l m) ξ + ((bf 1 c) u) u
  --> b : ∀ (ξ : T2), ok ξ → ∃ u, ((two N M) ξ) ξ + 2 * ∑ m ∈ range 1, u m * (l m) ξ + ((bf 1 c) u) u ≤ (w ξ) ξ
  choose! u b using fun j h => b _ (o j h)
  --> u : ℕ → ℕ → ℝ
  --> b : ∀ (j : ℕ), 2 ≤ j → ((two N M) (ξ j)) (ξ j) + 2 * ∑ m ∈ range 1, u j m * (l m) (ξ j) + ((bf 1 c) (u j)) (u j) ≤ (w (ξ j)) (ξ j)
  let B' (s l) : BF V1 := if s = 1 ∧ l = 2 then 0 else B s l
  have e1 (ξ) : two N B ξ ξ = two N B' ξ ξ+∑ i ∈ Ico 2 N, B 1 2 (ξ i) (ξ i) := by
    simp only [two_def, add_assoc]; congr 1
    --> ⊢ ∑ j ∈ range N, ((B 1 (min j 2)) (ξ j)) (ξ j) = ∑ j ∈ range N, ((B' 1 (min j 2)) (ξ j)) (ξ j) + …
    simp only [← sum_range_add_sum_Ico _ n2, add_assoc, ← sum_add_distrib]; congr 1
    --> ⊢ ∑ j ∈ Ico 2 N, ((B 1 (min j 2)) (ξ j)) (ξ j) = ∑ x ∈ Ico 2 N, (((B' 1 (min x 2)) (ξ x)) (ξ x) + ((B 1 2) (ξ x)) (ξ x))
    exact sum_congr rfl fun i m => by simp [B', (mem_Ico.1 m).1]
  have e2 (ξ) : two N F ξ ξ = two N M ξ ξ-(two N B ξ ξ+two N B' ξ ξ)/2 := by
    have f : ∀ s < 2, ∀ l < 3, ∀ v, F s l v v = M s l v v-(B s l v v+B' s l v v)/2 := fun s a l b v => by rw [f s a l b]; simp only [B']; split_ifs <;> simp; ring
    simp (disch := omega) only [two_def, f, sum_sub_distrib, sum_add_distrib, ← sum_div]; ring
  have p' (ξ) : 0 ≤ two N B' ξ ξ := by
    rw [two_def]; /-> ⊢ 0 ≤ (∑ j ∈ range N, ((B' 0 (min j 2)) fun x => ξ x j) fun x => ξ x j) + ∑ j ∈ range N, ((B' 1 (min j 2)) (ξ j)) (ξ j) -/ apply add_nonneg <;> exact sum_nonneg fun _ _ => by unfold B'; split_ifs <;> first | exact p _ (by omega) _ _ | simp
  have k : ∑ j ∈ Ico 2 N, (two N B' (ξ j) (ξ j)+1/2*∑ i ∈ Ico 2 N, B 1 2 (ξ j i) (ξ j i)+2*l 0 (u j 0•ξ j)+c 0 0*u j 0^2) ≤ ∑ j ∈ Ico 2 N, (w (ξ j) (ξ j)-two N F (ξ j) (ξ j)) := sum_le_sum fun j m => by
    --> j : ℕ;  m : j ∈ Ico 2 N
    --> ⊢ ((two N B') (ξ j)) (ξ j) + 1 / 2 * ∑ i ∈ Ico 2 N, ((B 1 2) (ξ j i)) (ξ j i) + 2 * (l 0) (u j 0 • ξ j) + c 0 0 * u j 0 ^ 2 ≤ (w (ξ j)) (ξ j) - ((two N F) (ξ j)) (ξ j)
    have := b j (mem_Ico.1 m).1; simp only [bf_def, sum_range_one] at this; rw [e2, e1, map_smul, smul_eq_mul]; /-> this : ((two N M) (ξ j)) (ξ j) + 2 * (u j 0 * (l 0) (ξ j)) + u j 0 * c 0 0 * u j 0 ≤ (w (ξ j)) (ξ j)  ⊢ … + 2 * (u j 0 * (l 0) (ξ j)) + c 0 0 * u j 0 ^ 2 ≤ (w (ξ j)) (ξ j) - (((two N M) (ξ j)) (ξ j) - (((two N B') (ξ j)) (ξ j) + ∑ i ∈ Ico 2 N, ((B 1 2) (ξ j i)) (ξ j i) + ((two N B') (ξ j)) (ξ j)) / 2) -/ linarith
  refine le_trans ?_ k
  --> ⊢ 0 ≤ ∑ j ∈ Ico 2 N, (((two N B') (ξ j)) (ξ j) + 1 / 2 * ∑ i ∈ Ico 2 N, ((B 1 2) (ξ j i)) (ξ j i) + 2 * (l 0) (u j 0 • ξ j) + c 0 0 * u j 0 ^ 2)
  simp only [sum_add_distrib, ← mul_sum, ← map_sum]
  --> ⊢ 0 ≤ ∑ x ∈ Ico 2 N, ((two N B') (ξ x)) (ξ x) + 1 / 2 * ∑ i ∈ Ico 2 N, ∑ i_1 ∈ Ico 2 N, ((B 1 2) (ξ i i_1)) (ξ i i_1) + 2 * (l 0) (∑ x ∈ Ico 2 N, u x 0 • ξ x) + c 0 0 * ∑ i ∈ Ico 2 N, u i 0 ^ 2
  generalize hs : ∑ j ∈ Ico 2 N, u j 0^2 = s
  --> s : ℝ;  hs : ∑ j ∈ Ico 2 N, u j 0 ^ 2 = s  ⊢ 0 ≤ … + c 0 0 * s
  by_cases s0 : s = 0
  --> s0 : s = 0
  · have : ∑ j ∈ Ico 2 N, u j 0•ξ j = 0 := sum_eq_zero fun j m => by
      --> j : ℕ;  m : j ∈ Ico 2 N  ⊢ u j 0 • ξ j = 0
      have := (sum_eq_zero_iff_of_nonneg fun _ _ => sq_nonneg _).1 (hs.trans s0) j m; simp at this; /-> this : u j 0 = 0 -/ simp [this]
    rw [this, s0, map_zero, mul_zero, mul_zero, add_zero, add_zero]
    --> ⊢ 0 ≤ ∑ x ∈ Ico 2 N, ((two N B') (ξ x)) (ξ x) + 1 / 2 * ∑ i ∈ Ico 2 N, ∑ i_1 ∈ Ico 2 N, ((B 1 2) (ξ i i_1)) (ξ i i_1)
    exact add_nonneg (sum_nonneg fun _ _ => p' _) (mul_nonneg (by norm_num) (sum_nonneg fun _ _ => sum_nonneg fun _ _ => p _ (by omega) _ _))
  --> s0 : ¬s = 0
  have sp : 0 ≤ s := hs ▸ sum_nonneg fun _ _ => sq_nonneg _
  obtain ⟨X,hX⟩ : ∃ X, ∑ j ∈ Ico 2 N, u j 0•ξ j = s•X := ⟨_, (smul_inv_smul₀ s0 _).symm⟩
  have h1 := cs_sum _ p' (Ico 2 N) (u · 0) ξ X
  --> h1 : ((two N B') (∑ j ∈ Ico 2 N, u j 0 • ξ j)) X + ((two N B') X) (∑ j ∈ Ico 2 N, u j 0 • ξ j) - (∑ j ∈ Ico 2 N, u j 0 ^ 2) * ((two N B') X) X ≤ ∑ j ∈ Ico 2 N, ((two N B') (ξ j)) (ξ j)
  have h2 := wedge _ (p 1 (by omega) 2) (Ico 2 N) (u · 0) ξ an X hs fun i => by simpa using congrFun hX i
  --> h2 : 2 * (s * ∑ i ∈ Ico 2 N, ((B 1 2) (X i)) (X i)) ≤ ∑ j ∈ Ico 2 N, ∑ i ∈ Ico 2 N, ((B 1 2) (ξ j i)) (ξ j i)
  have h3 := mul_nonneg sp (a 1 X)
  --> h3 : 0 ≤ s * (((two N B) X) X + 2 * ∑ m ∈ range 1, 1 m * (l m) X + ((bf 1 c) 1) 1)
  rw [e1] at h3
  --> h3 : 0 ≤ s * (((two N B') X) X + ∑ i ∈ Ico 2 N, ((B 1 2) (X i)) (X i) + 2 * ∑ m ∈ range 1, 1 m * (l m) X + ((bf 1 c) 1) 1)
  simp only [hX, hs, map_smul, LinearMap.smul_apply, smul_eq_mul, bf_def, sum_range_one, Pi.one_apply] at h1 h3 ⊢
  --> h1 : s * ((two N B') X) X + s * ((two N B') X) X - s * ((two N B') X) X ≤ ∑ j ∈ Ico 2 N, ((two N B') (ξ j)) (ξ j)
  --> h3 : 0 ≤ s * (((two N B') X) X + ∑ i ∈ Ico 2 N, ((B 1 2) (X i)) (X i) + 2 * (1 * (l 0) X) + 1 * c 0 0 * 1)
  --> ⊢ 0 ≤ … + 2 * (s * (l 0) X) + c 0 0 * s
  linarith
end
end Z
end

end
section
set_option maxHeartbeats 1000000
noncomputable section
open MeasureTheory Finset Real Filter Topology Asymptotics
namespace Z
open Numerics
def pg (i : ℕ) : F1 := gf (gG i)
def ee (i : ℕ) : F1 := lc nP pg (gE i)
lemma gGp (i) : 0 < gG i 1 := exp_pos _
lemma pgG (i) : pg i ∈ GS := gf_GS (gGp i)
lemma eeG (i) : ee i ∈ GS := lc_mem _ (fun p _ => pgG p) _
lemma dlt_eq (i j) : dlt i j = if i = j then 1 else 0 := rfl
lemma xK0_eq {u : ℝ} (p : 0 < u) (d) : xK0 u d = KK 0 u d := by
  have s := sqrt_pos.2 p
  --> s : 0 < √u
  simp only [xK0, KK, if_true, K0, EE]; split_ifs with h
  --> h : d / u < 1e-9  ⊢ 2 / √π * boys 0 (d / u) / √u = 2 / √π * ∫ (t : ℝ) in 0..(√u)⁻¹, rexp (-d * t ^ 2)
  · have := intervalIntegral.integral_comp_mul_left (a:=0) (b:=1) (fun t => exp (-d*t^2)) (inv_ne_zero s.ne')
    --> this : ∫ (x : ℝ) in 0..1, rexp (-d * ((√u)⁻¹ * x) ^ 2) = (√u)⁻¹⁻¹ • ∫ (x : ℝ) in (√u)⁻¹ * 0..(√u)⁻¹ * 1, rexp (-d * x ^ 2)
    have e : ∀ t : ℝ, -d*((√u)⁻¹*t)^2 = -(d/u)*t^2 := fun t => by rw [mul_pow, inv_pow, sq_sqrt p.le]; /-> t : ℝ  ⊢ -d * (u⁻¹ * t ^ 2) = -(d / u) * t ^ 2 -/ ring
    simp only [e, mul_zero, mul_one, inv_inv, smul_eq_mul] at this
    --> this : ∫ (x : ℝ) in 0..1, rexp (-(d / u) * x ^ 2) = √u * ∫ (x : ℝ) in 0..(√u)⁻¹, rexp (-d * x ^ 2)
    simp only [boys, mul_zero, pow_zero, one_mul, this]; /-> ⊢ 2 / √π * (√u * ∫ (x : ℝ) in 0..(√u)⁻¹, rexp (-d * x ^ 2)) / √u = 2 / √π * ∫ (x : ℝ) in 0..(√u)⁻¹, rexp (-d * x ^ 2) -/ field_simp
  --> h : ¬d / u < 1e-9  ⊢ erf √(d / u) / √d = 2 / √π * ∫ (t : ℝ) in 0..(√u)⁻¹, rexp (-d * t ^ 2)
  · have q : 0 < d := (div_pos_iff_of_pos_right p).1 (by linarith)
    have r := sqrt_pos.2 q
    --> r : 0 < √d
    have := intervalIntegral.integral_comp_mul_left (a:=0) (b:=(√u)⁻¹) (fun t => exp (-t^2)) r.ne'
    --> this : ∫ (x : ℝ) in 0..(√u)⁻¹, rexp (-(√d * x) ^ 2) = (√d)⁻¹ • ∫ (x : ℝ) in √d * 0..√d * (√u)⁻¹, rexp (-x ^ 2)
    have e : ∀ t : ℝ, -(√d*t)^2 = -d*t^2 := fun t => by rw [mul_pow, sq_sqrt q.le]; /-> t : ℝ  ⊢ -(d * t ^ 2) = -d * t ^ 2 -/ ring
    simp only [e, mul_zero, smul_eq_mul] at this
    --> this : ∫ (x : ℝ) in 0..(√u)⁻¹, rexp (-d * x ^ 2) = (√d)⁻¹ * ∫ (x : ℝ) in 0..√d * (√u)⁻¹, rexp (-x ^ 2)
    rw [this, Numerics.erf, sqrt_div q.le, div_eq_mul_inv (√d)]; ring
lemma xK1_eq {u : ℝ} (p : 0 < u) (d) : xK1 u d = KK 1 u d := by rw [xK1, xK0_eq p]; /-> ⊢ (d + u / 2) * KK 0 u d + √(u / π) * rexp (-d / u) = KK 1 u d -/ rfl
lemma xD_eq (a b : Ga) (p : 0 < a 1) (q : 0 < b 1) : xD (a 0) (a 1) (a 2) (a 3) (a 4) (b 0) (b 1) (b 2) (b 3) (b 4) = DD 0 (gf a) (gf b) := by
  rw [gf_DD 0 p q, xD, xK0_eq (add_pos p q)]; /-> ⊢ a 0 * b 0 * KK 0 (a 1 + b 1) ((a 2 - b 2) ^ 2 + (a 3 - b 3) ^ 2 + (a 4 - b 4) ^ 2) = a 0 * b 0 * KK 0 (a 1 + b 1) (d2 a b) -/ rfl
lemma xov_eq (a b : Ga) (p : 0 < a 1) (q : 0 < b 1) : xov (a 0) (a 1) (a 2) (a 3) (a 4) (b 0) (b 1) (b 2) (b 3) (b 4) = ip 1 (gf a) (gf b) := (gf_ov p q).symm
lemma gS_eq (i j) : gS i j = ip 1 (pg i) (pg j) := xov_eq _ _ (gGp i) (gGp j)
lemma gSe_eq (i j) : gSe i j = ip 1 (pg j) (ee i) := by simp only [gSe, ee, lc_r, gS_eq]
lemma gD_eq (i j) : gD i j = DD 0 (ee i) (ee j) := by
  rw [ee, lc_l]; /-> ⊢ gD i j = ∑ i_1 ∈ range nP, gE i i_1 * ((DD 0) (pg i_1)) (ee j) -/ simp only [gD, gD1, gD0, ee, lc_r, xD_eq _ _ (gGp _) (gGp _), pg]
lemma DDc (k) {a b} (p : a ∈ GS) (q : b ∈ GS) : DD k a b = DD k b a := DD_comm k (GS_dec p) (GS_dec q)
lemma eeON (f : Facts) : ON nP ee := by
  obtain ⟨v, hv⟩ : ∃ v : ℕ → F1, ∀ i, v i = lc nP pg fun p => gA i (nP+p) := ⟨_, fun _ => rfl⟩
  have A : ∀ i j, gA i j = (if j < nP then ∑ p ∈ range nP, gE0 j p*gS1 i p else gE0 i (j-nP))-∑ k ∈ range i, gA k i/gA k k*gA k j := fun i j => by
    --> i j : ℕ
    --> ⊢ gA i j = (if j < nP then ∑ p ∈ range nP, gE0 j p * gS1 i p else gE0 i (j - nP)) - ∑ k ∈ range i, gA k i / gA k k * gA k j
    rw [gA]; congr 1; /-> ⊢ (∑ k ∈ range i, if k < i then gA k i / gA k k * gA k j else 0) = ∑ k ∈ range i, gA k i / gA k k * gA k j -/ exact sumc fun k h => by simp [h]
  have V : ∀ i, v i = lc nP pg (gE0 i)-lc i v fun k => gA k i/gA k k := fun i => by
    --> i : ℕ  ⊢ v i = (lc nP pg) (gE0 i) - (lc i v) fun k => gA k i / gA k k
    rw [funext hv, lc_lc, ← map_sub]; dsimp only; congr 1; ext p; rw [A]; /-> p : ℕ  ⊢ (if nP + p < nP then ∑ p_1 ∈ range nP, gE0 (nP + p) p_1 * gS1 i p_1 else gE0 i (nP + p - nP)) - ∑ k ∈ range i, gA k i / gA k k * gA k (nP + p) = (gE0 i - (lc i fun x p => gA x (nP + p)) fun k => gA k i / gA k k) p -/ simp [lc_def]
  have B : ∀ i, ∀ j < nP, ip 1 (v i) (lc nP pg (gE0 j)) = gA i j := fun i => by
    --> i : ℕ  ⊢ ∀ j < nP, ((ip 1) (v i)) ((lc nP pg) (gE0 j)) = gA i j
    induction i using Nat.strong_induction_on with | _ i ih =>
    --> ih : ∀ m < i, ∀ j < nP, ((ip 1) (v m)) ((lc nP pg) (gE0 j)) = gA m j
    intro j h; rw [V, A i j, if_pos h, map_sub, LinearMap.sub_apply]; congr 1
    --> j : ℕ;  h : j < nP
    --> ⊢ ((ip 1) ((lc nP pg) (gE0 i))) ((lc nP pg) (gE0 j)) = ∑ p ∈ range nP, gE0 j p * gS1 i p
    · rw [lc_r]; /-> ⊢ ∑ i_1 ∈ range nP, gE0 j i_1 * ((ip 1) ((lc nP pg) (gE0 i))) (pg i_1) = ∑ p ∈ range nP, gE0 j p * gS1 i p -/ simp only [lc_l, gS1, gS_eq]
    --> j : ℕ;  h : j < nP
    --> ⊢ ((ip 1) ((lc i v) fun k => gA k i / gA k k)) ((lc nP pg) (gE0 j)) = ∑ k ∈ range i, gA k i / gA k k * gA k j
    · rw [lc_l]; /-> ⊢ ∑ i_1 ∈ range i, gA i_1 i / gA i_1 i_1 * ((ip 1) (v i_1)) ((lc nP pg) (gE0 j)) = … -/ exact sumc fun k l => by rw [ih k l j h]
  have C : ∀ i < nP, (∀ k < i, ip 1 (v k) (v i) = 0) ∧ ip 1 (v i) (v i) = gA i i := fun i => by
    --> i : ℕ  ⊢ i < nP → (∀ k < i, ((ip 1) (v k)) (v i) = 0) ∧ ((ip 1) (v i)) (v i) = gA i i
    induction i using Nat.strong_induction_on with | _ i ih =>
    --> ih : ∀ m < i, m < nP → (∀ k < m, ((ip 1) (v k)) (v m) = 0) ∧ ((ip 1) (v m)) (v m) = gA m m
    intro h
    --> h : i < nP
    have E : ∀ k, ip 1 (v k) (v i) = gA k i-∑ l ∈ range i, gA l i/gA l l*ip 1 (v k) (v l) := fun k => by rw [V i, map_sub, B k i h, lc_r]
    have z : ∀ k < i, ip 1 (v k) (v i) = 0 := fun k l => by
      --> k : ℕ;  l : k < i  ⊢ ((ip 1) (v k)) (v i) = 0
      rw [E, sum_eq_single_of_mem k (mem_range.2 l), (ih k l (by omega)).2, div_mul_cancel₀ _ (f.gA k (by omega)).ne', sub_self]
      --> ⊢ ∀ b ∈ range i, b ≠ k → gA b i / gA b b * ((ip 1) (v k)) (v b) = 0
      intro b m n; rw [mem_range] at m
      --> b : ℕ;  m : b < i;  n : b ≠ k
      rcases n.lt_or_gt with n|n
      --> n : b < k
      · rw [ip_comm, (ih k l (by omega)).1 b n, mul_zero]
      --> n : k < b
      · rw [(ih b m (by omega)).1 k n, mul_zero]
    exact ⟨z, by rw [E, sum_eq_zero fun l m => by rw [ip_comm, z l (mem_range.1 m), mul_zero], sub_zero]⟩
  have E : ∀ i, ee i = (√(gA i i))⁻¹•v i := fun i => by rw [hv, ← map_smul, ee]; congr 1; ext p; /-> i p : ℕ  ⊢ gE i p = ((√(gA i i))⁻¹ • fun p => gA i (nP + p)) p -/ simp [gE, div_eq_inv_mul]
  refine ⟨fun i _ => GS_nice (eeG i), fun i a j b => ?_⟩
  --> i : ℕ;  a : i < nP;  j : ℕ;  b : j < nP  ⊢ ((ip 1) (ee i)) (ee j) = if i = j then 1 else 0
  simp only [E, map_smul, LinearMap.smul_apply, smul_eq_mul]
  --> ⊢ (√(gA j j))⁻¹ * ((√(gA i i))⁻¹ * ((ip 1) (v i)) (v j)) = if i = j then 1 else 0
  rcases lt_trichotomy i j with h|rfl|h
  --> h : i < j
  · simp [(C j b).1 i h, h.ne]
  --> b : i < nP  ⊢ (√(gA i i))⁻¹ * ((√(gA i i))⁻¹ * ((ip 1) (v i)) (v i)) = if i = i then 1 else 0
  · rw [(C i a).2, ← mul_assoc, ← mul_inv, mul_self_sqrt (f.gA i a).le]; /-> ⊢ (gA i i)⁻¹ * gA i i = if i = i then 1 else 0 -/ simp [(f.gA i a).ne']
  --> h : j < i
  · rw [ip_comm]; /-> ⊢ (√(gA j j))⁻¹ * ((√(gA i i))⁻¹ * ((ip 1) (v j)) (v i)) = if i = j then 1 else 0 -/ simp [(C i a).1 j h, h.ne']
lemma pg_perp (f : Facts) {x : F1} (h : ∀ i < nP, ip 1 (ee i) x = 0) {p} (l : p < nP) : ip 1 (pg p) x = 0 := by
  let A : Matrix (Fin nP) (Fin nP) ℝ := .of fun i p => gE i p
  let B : Matrix (Fin nP) (Fin nP) ℝ := .of fun p j => ip 1 (pg p) (ee j)
  have a : A*B = 1 := by
    ext i j; have := (eeON f).2 i i.2 j j.2; rw [ee, lc_l, sum_range] at this
    --> i j : Fin nP;  this : ∑ i_1, gE ↑i ↑i_1 * ((ip 1) (pg ↑i_1)) (ee ↑j) = if ↑i = ↑j then 1 else 0
    --> ⊢ (A * B) i j = 1 i j
    simpa [Matrix.mul_apply, A, B, Matrix.one_apply, Fin.ext_iff] using this
  have b : A.mulVec (fun p => ip 1 (pg p) x) = 0 := by
    ext i; have := h i i.2; /-> i : Fin nP;  this : ((ip 1) (ee ↑i)) x = 0  ⊢ A.mulVec (fun p => ((ip 1) (pg ↑p)) x) i = 0 i -/ rwa [ee, lc_l, sum_range] at this
  have c := congrArg B.mulVec b
  --> c : B.mulVec (A.mulVec fun p => ((ip 1) (pg ↑p)) x) = B.mulVec 0
  rw [Matrix.mulVec_mulVec, mul_eq_one_comm.1 a, Matrix.one_mulVec, Matrix.mulVec_zero] at c
  --> c : (fun p => ((ip 1) (pg ↑p)) x) = 0
  exact congrFun c ⟨p, l⟩
lemma pG_eq (P) : pG P = gmul (gG (pa P)) (gG (pb P)) := rfl
lemma pGp (P) : 0 < pG P 1 := gmul_pos (gGp (pa P)) (gGp (pb P))
lemma pG_px (f : Facts) {i j} (a : i < nP) (b : j < nP) : gf (pG (px i j)) = pg i*pg j := by
  rw [pG_eq, ← gf_mul (gGp _) (gGp _)]
  --> ⊢ gf (gG (pa (px i j))) * gf (gG (pb (px i j))) = pg i * pg j
  rcases (f.px i a j b).2 with ⟨p,q⟩|⟨p,q⟩ <;> rw [p, q, pg, pg]; /-> p : pa (px i j) = j;  q : pb (px i j) = i  ⊢ gf (gG j) * gf (gG i) = gf (gG i) * gf (gG j) -/ ring
lemma tb_eq (o r c) : tb o r c = DD o (gf (pG (fP r c))) (gf (pG (fQ r c))) := by
  rw [tb, tbR, tbC, pC, xD_eq _ _ (pGp _) (pGp _)]; split_ifs with h
  --> h : o = 0
  --> ⊢ ((DD 0) (gf (pG (fP r c)))) (gf (pG (fQ r c))) = ((DD o) (gf (pG (fP r c)))) (gf (pG (fQ r c)))
  · rw [h]
  --> h : ¬o = 0  ⊢ pR (((DD 0) (gf (pG (fP r c)))) (gf (pG (fQ r c)))) (fP r c) (fQ r c) = …
  · simp only [gf_DD _ (pGp _) (pGp _), pR, xR, KK, h, if_true, if_false, d2]; ring
lemma er1_eq (o) {P Q} (a : P < nM) (b : Q ≤ P) : er1 o P Q = DD o (gf (pG P)) (gf (pG Q)) := by
  rw [er1]; split_ifs with h <;> rw [tb_eq, fP, fQ]
  --> h : 2 * P ≤ nM
  --> ⊢ ((DD o) (gf (pG (if Q ≤ P then P else nM - P)))) (gf (pG (if Q ≤ P then Q else nM + 1 - Q))) = ((DD o) (gf (pG P))) (gf (pG Q))
  · simp [b]
  --> h : ¬2 * P ≤ nM
  --> ⊢ ((DD o) (gf (pG (if nM + 1 - Q ≤ nM - P then nM - P else nM - (nM - P))))) (gf (pG (if nM + 1 - Q ≤ nM - P then nM + 1 - Q else nM + 1 - (nM + 1 - Q)))) = ((DD o) (gf (pG P))) (gf (pG Q))
  · rw [if_neg (by omega), if_neg (by omega), Nat.sub_sub_self a.le, Nat.sub_sub_self (by omega)]
lemma er_pG (o) {P Q} (a : P < nM) (b : Q < nM) : er o P Q = DD o (gf (pG P)) (gf (pG Q)) := by
  rw [er]; split_ifs with h
  --> h : Q ≤ P  ⊢ er1 o P Q = ((DD o) (gf (pG P))) (gf (pG Q))
  · exact er1_eq o a h
  --> h : ¬Q ≤ P  ⊢ er1 o Q P = ((DD o) (gf (pG P))) (gf (pG Q))
  · rw [er1_eq o b (by omega), DDc o (gf_GS (pGp _)) (gf_GS (pGp _))]
lemma er_eq (f : Facts) (o) {i j k l} (a : i < nP) (b : j < nP) (c : k < nP) (d : l < nP) : er o (px i j) (px k l) = DD o (pg i*pg j) (pg k*pg l) := by
  rw [er_pG o (f.px i a j b).1 (f.px k c l d).1, pG_px f a b, pG_px f c d]
lemma mul_lc (a : F1) (n e x) : a*lc n e x = lc n (fun i => a*e i) x := by simp [lc_def, mul_sum]
lemma lc_mul (a : F1) (n e x) : lc n e x*a = lc n (fun i => e i*a) x := by simp [lc_def, sum_mul]
end Z
end

end
section
set_option maxHeartbeats 1000000
noncomputable section
open MeasureTheory Finset Real Filter Topology Asymptotics
namespace Z
open Numerics
def Cel (v k i : ℕ) (x : ℝ) : Prop := i < bm v k+1 ∧ (i = 0 ∨ bP v k (i-1) ≤ x) ∧ (i = bm v k ∨ x ≤ bP v k i)
lemma exCel (v k x) : ∃ i, Cel v k i x := by
  classical
  have h : ∃ i, i = bm v k ∨ x ≤ bP v k i := ⟨_, .inl rfl⟩
  refine ⟨Nat.find h, Nat.lt_succ_of_le (Nat.find_min' h (.inl rfl)), ?_, Nat.find_spec h⟩
  --> ⊢ Nat.find h = 0 ∨ bP v k (Nat.find h - 1) ≤ x
  by_cases z : Nat.find h = 0
  --> z : Nat.find h = 0
  · exact .inl z
  --> z : ¬Nat.find h = 0
  exact .inr (not_le.1 (not_or.1 (Nat.find_min h (m := Nat.find h-1) (by omega))).2).le
lemma dmn_nn (v k i c) : 0 ≤ dmn v k i c := by unfold dmn; /-> ⊢ 0 ≤ max (max (if i = 0 then 0 else bP v k (i - 1) - c) (if i = bm v k then 0 else c - bP v k i)) 0 ^ 2 -/ positivity
lemma Cel.dm {v k i x} (h : Cel v k i x) (c) : dmn v k i c ≤ (x-c)^2 := by
  unfold dmn
  --> ⊢ max (max (if i = 0 then 0 else bP v k (i - 1) - c) (if i = bm v k then 0 else c - bP v k i)) 0 ^ 2 ≤ (x - c) ^ 2
  rw [← sq_abs (x-c)]
  --> ⊢ … ≤ |x - c| ^ 2
  refine pow_le_pow_left₀ (by simp) (max_le (max_le ?_ ?_) (by simp)) _
  --> ⊢ (if i = 0 then 0 else bP v k (i - 1) - c) ≤ |x - c|
  · split_ifs with z
    --> z : i = 0  ⊢ 0 ≤ |x - c|
    · simp
    --> z : ¬i = 0  ⊢ bP v k (i - 1) - c ≤ |x - c|
    linarith [h.2.1.resolve_left z, le_abs_self (x-c)]
  --> ⊢ (if i = bm v k then 0 else c - bP v k i) ≤ |x - c|
  · split_ifs with z
    --> z : i = bm v k  ⊢ 0 ≤ |x - c|
    · simp
    --> z : ¬i = bm v k  ⊢ c - bP v k i ≤ |x - c|
    linarith [h.2.2.resolve_left z, neg_abs_le (x-c)]
lemma bGp (v b) : 0 < bG v b 1 := by simp [bG, exp_pos]
lemma bGm (v b) : 0 < bG v b 0 := by simp [bG, exp_pos]
lemma bwp (v b) : 0 < bw v b := by
  have := bGp v b; have := bGm v b; unfold bw; /-> this✝ : 0 < bG v b 1;  this : 0 < bG v b 0  ⊢ 0 < bG v b 0 / (π * bG v b 1 * √(π * bG v b 1)) -/ positivity
def gax (v b k : ℕ) (x : ℝ) : ℝ := exp (-(x-bG v b (k+2))^2/bG v b 1)
lemma gaxp (v b k x) : 0 < gax v b k x := exp_pos _
lemma gf_ax (v b) (x : Space) : gf (bG v b) x = bw v b*(gax v b 0 (x 0)*gax v b 1 (x 1)*gax v b 2 (x 2)) := by
  have : ‖x-cen (bG v b)‖^2 = (x 0-bG v b 2)^2+(x 1-bG v b 3)^2+(x 2-bG v b 4)^2 := by simp [nsq, cen]
  simp only [gf, gax, ← exp_add, nd, nk, Pi.smul_apply, smul_eq_mul, this, bw]
  --> ⊢ bG v b 0 * (rexp (-((x.ofLp 0 - bG v b 2) ^ 2 + (x.ofLp 1 - bG v b 3) ^ 2 + (x.ofLp 2 - bG v b 4) ^ 2) / bG v b 1) / (π * bG v b 1 * √(π * bG v b 1))) = bG v b 0 / (π * bG v b 1 * √(π * bG v b 1)) * rexp (-(x.ofLp 0 - bG v b (0 + 2)) ^ 2 / bG v b 1 + -(x.ofLp 1 - bG v b (1 + 2)) ^ 2 / bG v b 1 + -(x.ofLp 2 - bG v b (2 + 2)) ^ 2 / bG v b 1)
  ring_nf
lemma Cel.lo (f : Facts) {v k i x b} (h : Cel v k i x) (a : v < 2) (c : k < 3) (d : b < 3392) : (bL v k i b:ℝ) ≤ 16777216*(if k = 0 then bw v b else 1)*gax v b k x := by
  have p := bwp v b; have q := gaxp v b k x; have r := bGp v b
  --> p : 0 < bw v b;  q : 0 < gax v b k x;  r : 0 < bG v b 1
  rcases (f.bLH b d v a k c i h.1).1 with z|z
  --> z : bL v k i b = 0
  · rw [z, Nat.cast_zero]; /-> ⊢ 0 ≤ (16777216 * if k = 0 then bw v b else 1) * gax v b k x -/ positivity
  --> z : ↑(bL v k i b) ≤ blo v k i b
  refine z.trans ?_
  --> ⊢ blo v k i b ≤ (16777216 * if k = 0 then bw v b else 1) * gax v b k x
  unfold blo; push_cast
  --> ⊢ (… * if i = 0 ∨ i = bm v k then 0 else rexp (-max (bP v k i - bG v b (k + 2)) (bG v b (k + 2) - bP v k (i - 1)) ^ 2 / bG v b 1)) ≤ (16777216 * if k = 0 then bw v b else 1) * gax v b k x
  refine mul_le_mul_of_nonneg_left ?_ (by positivity)
  --> ⊢ (if i = 0 ∨ i = bm v k then 0 else …) ≤ gax v b k x
  split_ifs with y
  --> y : i = 0 ∨ i = bm v k  ⊢ 0 ≤ gax v b k x
  · exact q.le
  --> y : ¬(i = 0 ∨ i = bm v k)
  --> ⊢ rexp (-max (bP v k i - bG v b (k + 2)) (bG v b (k + 2) - bP v k (i - 1)) ^ 2 / bG v b 1) ≤ gax v b k x
  have s := h.2.1.resolve_left (by tauto); have t := h.2.2.resolve_left (by tauto)
  --> s : bP v k (i - 1) ≤ x;  t : x ≤ bP v k i
  refine exp_le_exp.2 (div_le_div_of_nonneg_right (neg_le_neg (sq_le_sq' ?_ ?_)) r.le)
  --> ⊢ -max (bP v k i - bG v b (k + 2)) (bG v b (k + 2) - bP v k (i - 1)) ≤ x - bG v b (k + 2)
  · exact neg_le.2 (le_max_of_le_right (by linarith))
  --> ⊢ x - bG v b (k + 2) ≤ max (bP v k i - bG v b (k + 2)) (bG v b (k + 2) - bP v k (i - 1))
  · exact le_max_of_le_left (by linarith)
lemma Cel.hi (f : Facts) {v k i x b} (h : Cel v k i x) (a : v < 2) (c : k < 3) (d : b < 3392) : 16777216*(if k = 0 then 64*bG v b 1*bw v b else 1)*gax v b k x ≤ bH v k i b := by
  have p := bwp v b; have r := bGp v b
  --> p : 0 < bw v b;  r : 0 < bG v b 1
  refine le_trans ?_ (f.bLH b d v a k c i h.1).2
  --> ⊢ (16777216 * if k = 0 then 64 * bG v b 1 * bw v b else 1) * gax v b k x ≤ bhi v k i b
  unfold bhi; push_cast
  --> ⊢ … ≤ (16777216 * if k = 0 then 64 * bG v b 1 * bw v b else 1) * rexp (-dmn v k i (bG v b (k + 2)) / bG v b 1)
  exact mul_le_mul_of_nonneg_left (exp_le_exp.2 (div_le_div_of_nonneg_right (neg_le_neg (h.dm _)) r.le)) (by positivity)
lemma sum32 (n : ℕ) (g : ℕ → ℝ) : ∑ b ∈ range (32*n), g b = ∑ c ∈ range n, ∑ b ∈ range 32, g (32*c+b) := by
  induction n with
  --> ⊢ ∑ b ∈ range (32 * 0), g b = ∑ c ∈ range 0, ∑ b ∈ range 32, g (32 * c + b)
  | zero => simp
  --> h : ∑ b ∈ range (32 * n), g b = ∑ c ∈ range n, ∑ b ∈ range 32, g (32 * c + b)
  --> ⊢ ∑ b ∈ range (32 * (n + 1)), g b = ∑ c ∈ range (n + 1), ∑ b ∈ range 32, g (32 * c + b)
  | succ n h => rw [Nat.mul_succ, sum_range_add, h, sum_range_succ _ n]
lemma xRn_eq : xRn = Rn := by
  funext a k; /-> a k : ℕ  ⊢ xRn a k = Rn a k -/ simp only [xRn, Rn]
lemma xZ_eq : xZ = Zn := by
  funext a; /-> a : ℕ  ⊢ xZ a = Zn a -/ simp only [xZ, Zn]
lemma theBump (f : Facts) {v} (a : v < 2) : Bump (32*bn v) (bG v) (kap v) (bal v) := by
  refine ⟨fun b _ => ⟨bGm v b, bGp v b⟩, fun x => ?_⟩
  --> x : Space
  --> ⊢ 1.03 * ∑ A ∈ range 3, Zn A * cp (et A) (cen (Rn A)) x + 1.4 * fp x ≤ kap v + ∑ b ∈ range (32 * bn v), gf (bG v b) x ∧ ∑ b ∈ range (32 * bn v), bG v b 1 * gf (bG v b) x ≤ bal v
  obtain ⟨i, hi⟩ := exCel v 0 (x 0)
  --> i : ℕ;  hi : Cel v 0 i (x.ofLp 0)
  obtain ⟨j, hj⟩ := exCel v 1 (x 1)
  --> j : ℕ;  hj : Cel v 1 j (x.ofLp 1)
  obtain ⟨k, hk⟩ := exCel v 2 (x 2)
  --> k : ℕ;  hk : Cel v 2 k (x.ofLp 2)
  have m := f.bm v a; have n := f.bn v a; have i1 := hi.1
  --> m : bm v 0 < 508;  n : bn v ≤ 106;  i1 : i < bm v 0 + 1
  have h := (f.bcol i (by omega) v a).resolve_left (by omega) j hj.1
  --> h : bcol v i j = 0
  unfold bcol at h
  have h := sum_eq_zero_iff.1 h k (mem_range.2 hk.1)
  obtain ⟨p, q⟩ := (Ne.ite_eq_left_iff zero_ne_one).1 h
  beta_reduce at p q
  have L (b) (d : b < 3392) : ((bL v 0 i b*bL v 1 j b/16777216*bL v 2 k b:ℕ):ℝ) ≤ gf (bG v b) x*281474976710656 := by
    have r := hi.lo f a (by omega) d; have s := hj.lo f a (by omega) d; have t := hk.lo f a (by omega) d
    --> r : ↑(bL v 0 i b) ≤ (16777216 * if 0 = 0 then bw v b else 1) * gax v b 0 (x.ofLp 0)
    --> s : ↑(bL v 1 j b) ≤ (16777216 * if 1 = 0 then bw v b else 1) * gax v b 1 (x.ofLp 1)
    --> t : ↑(bL v 2 k b) ≤ (16777216 * if 2 = 0 then bw v b else 1) * gax v b 2 (x.ofLp 2)
    have := bwp v b; have := gaxp v b 0 (x 0); have := gaxp v b 1 (x 1)
    --> this✝¹ : 0 < bw v b;  this✝ : 0 < gax v b 0 (x.ofLp 0);  this : 0 < gax v b 1 (x.ofLp 1)
    norm_num at r s t
    --> r : ↑(bL v 0 i b) ≤ 16777216 * bw v b * gax v b 0 (x.ofLp 0)
    --> s : ↑(bL v 1 j b) ≤ 16777216 * gax v b 1 (x.ofLp 1)
    --> t : ↑(bL v 2 k b) ≤ 16777216 * gax v b 2 (x.ofLp 2)
    rw [Nat.cast_mul]; grw [Nat.cast_div_le]; push_cast
    --> ⊢ ↑(bL v 0 i b) * ↑(bL v 1 j b) / 16777216 * ↑(bL v 2 k b) ≤ gf (bG v b) x * 281474976710656
    grw [r, s, t, gf_ax]; /-> ⊢ 16777216 * bw v b * gax v b 0 (x.ofLp 0) * (16777216 * gax v b 1 (x.ofLp 1)) / 16777216 * (16777216 * gax v b 2 (x.ofLp 2)) ≤ bw v b * (gax v b 0 (x.ofLp 0) * gax v b 1 (x.ofLp 1) * gax v b 2 (x.ofLp 2)) * 281474976710656 -/ exact le_of_eq (by ring)
  have U (b) (d : b < 3392) : 18014398509481984*(bG v b 1*gf (bG v b) x) ≤ (((bH v 0 i b*bH v 1 j b/16777216+1)*bH v 2 k b:ℕ):ℝ) := by
    have r := hi.hi f a (by omega) d; have s := hj.hi f a (by omega) d; have t := hk.hi f a (by omega) d
    --> r : (16777216 * if 0 = 0 then 64 * bG v b 1 * bw v b else 1) * gax v b 0 (x.ofLp 0) ≤ ↑(bH v 0 i b)
    --> s : (16777216 * if 1 = 0 then 64 * bG v b 1 * bw v b else 1) * gax v b 1 (x.ofLp 1) ≤ ↑(bH v 1 j b)
    --> t : (16777216 * if 2 = 0 then 64 * bG v b 1 * bw v b else 1) * gax v b 2 (x.ofLp 2) ≤ ↑(bH v 2 k b)
    have := gaxp v b 2 (x 2); have := gaxp v b 1 (x 1)
    --> this✝ : 0 < gax v b 2 (x.ofLp 2);  this : 0 < gax v b 1 (x.ofLp 1)
    norm_num at r s t
    --> r : 16777216 * (64 * bG v b 1 * bw v b) * gax v b 0 (x.ofLp 0) ≤ ↑(bH v 0 i b)
    --> s : 16777216 * gax v b 1 (x.ofLp 1) ≤ ↑(bH v 1 j b)
    --> t : 16777216 * gax v b 2 (x.ofLp 2) ≤ ↑(bH v 2 k b)
    have z (n : ℕ) : (n:ℝ)/16777216 ≤ (n/16777216+1:ℕ) := by
      rw [div_le_iff₀ (by norm_num)]; norm_cast; /-> ⊢ n ≤ (n / 16777216 + 1) * 16777216 -/ omega
    rw [Nat.cast_mul]; grw [← z]; push_cast
    --> ⊢ 18014398509481984 * (bG v b 1 * gf (bG v b) x) ≤ ↑(bH v 0 i b) * ↑(bH v 1 j b) / 16777216 * ↑(bH v 2 k b)
    grw [← t, ← s, ← r, gf_ax]; /-> ⊢ 18014398509481984 * (bG v b 1 * (bw v b * (gax v b 0 (x.ofLp 0) * gax v b 1 (x.ofLp 1) * gax v b 2 (x.ofLp 2)))) ≤ 16777216 * (64 * bG v b 1 * bw v b) * gax v b 0 (x.ofLp 0) * (16777216 * gax v b 1 (x.ofLp 1)) / 16777216 * (16777216 * gax v b 2 (x.ofLp 2)) -/ exact le_of_eq (by ring)
  constructor
  --> ⊢ 1.03 * ∑ A ∈ range 3, Zn A * cp (et A) (cen (Rn A)) x + 1.4 * fp x ≤ kap v + ∑ b ∈ range (32 * bn v), gf (bG v b) x
  · rcases p with p|p
    --> p : (∑ a ∈ range 3, bZ a / max (√(bD v 0 i a + bD v 1 j a + bD v 2 k a)) (xet a) + 1.4 * bF v 0 i * bF v 1 j * bF v 2 k - bK v) * 281474976710656 ≤ ↑(∑ c ∈ range (bn v), if (∑ b ∈ range 32, (bH v 0 i (32 * c + b) * bH v 1 j (32 * c + b) / 16777216 + 1)) * bHs v k c < 1000000000000000 then 0 else ∑ b ∈ range 32, bL v 0 i (32 * c + b) * bL v 1 j (32 * c + b) / 16777216 * bL v 2 k (32 * c + b))
    all_goals
      have p' := p.trans (show _ ≤ (∑ b ∈ range (32*bn v), gf (bG v b) x)*281474976710656 by
        rw [sum_mul, sum32, Nat.cast_sum]
        refine sum_le_sum fun c hc => ?_
        split_ifs
        · rw [Nat.cast_zero]; exact sum_nonneg fun b _ => mul_nonneg (mul_pos (bGm _ _) (nd_pos (bGp _ _) _ _)).le (by norm_num)
        rw [Nat.cast_sum]
        exact sum_le_sum fun b hb => L _ (by rw [mem_range] at hb hc; omega))
      have D (A) : bD v 0 i A+bD v 1 j A+bD v 2 k A ≤ ‖x-cen (Rn A)‖^2 := by
        simpa [nsq, cen, bD, xRn_eq] using add_le_add (add_le_add (hi.dm (Rn A 2)) (hj.dm (Rn A 3))) (hk.dm (Rn A 4))
      have F : fp x ≤ bF v 0 i*bF v 1 j*bF v 2 k := by
        simp only [fp, bF, ← exp_add, exp_le_exp]; have := D 2; norm_num; linarith
      have V : 1.03*∑ A ∈ range 3, Zn A*cp (et A) (cen (Rn A)) x ≤ ∑ A ∈ range 3, bZ A/max (√(bD v 0 i A+bD v 1 j A+bD v 2 k A)) (xet A) := by
        rw [mul_sum]; refine sum_le_sum fun A _ => ?_
        have e : xet A = et A := by norm_num [xet, et]
        have z : bZ A = 1.03*Zn A := by norm_num [bZ, xZ_eq]
        rw [e, z, cp, ← mul_assoc, mul_one_div]
        exact div_le_div_of_nonneg_left (by unfold Zn; positivity) (lt_max_of_lt_right (by unfold et; positivity)) (max_le_max (sqrt_le_iff.2 ⟨norm_nonneg _, D A⟩) le_rfl)
      unfold bK at p'; push_cast at p'
      linarith only [p', F, V]
  --> ⊢ ∑ b ∈ range (32 * bn v), bG v b 1 * gf (bG v b) x ≤ bal v
  · rcases q with q|q
    --> q : (∑ c ∈ range (bn v), if (∑ b ∈ range 32, (bH v 0 i (32 * c + b) * bH v 1 j (32 * c + b) / 16777216 + 1)) * bHs v k c < 200000000000000 then (∑ b ∈ range 32, (bH v 0 i (32 * c + b) * bH v 1 j (32 * c + b) / 16777216 + 1)) * bHs v k c else ∑ b ∈ range 32, (bH v 0 i (32 * c + b) * bH v 1 j (32 * c + b) / 16777216 + 1) * bH v 2 k (32 * c + b)) ≤ bA v
    all_goals
      have r := (Nat.cast_le.2 q).trans (f.bA v a)
      have s := le_trans (show 18014398509481984*∑ b ∈ range (32*bn v), bG v b 1*gf (bG v b) x ≤ _ by
        rw [mul_sum, sum32, Nat.cast_sum]
        refine sum_le_sum fun c hc => (sum_le_sum fun b hb => U _ (by rw [mem_range] at hb hc; omega)).trans ?_
        rw [← Nat.cast_sum, Nat.cast_le]
        split_ifs
        · rw [sum_mul]; exact sum_le_sum fun b hb => Nat.mul_le_mul_left _ (single_le_sum (f := fun b => bH v 2 k (32*c+b)) (fun _ _ => Nat.zero_le _) hb)
        · rfl) r
      push_cast at s; linarith only [s]
end Z
end

end
section
set_option maxHeartbeats 1000000
noncomputable section
open MeasureTheory Finset Real Filter Topology Asymptotics
namespace Z
open Numerics
def bb (b q : ℕ) : F2 := if b < 2 then tn (pg q) (ee b) else tn (ee (b-2)) (pg q)
def BO : ℕ → F2 := bB nP ee
lemma tn_lc (a : F1) (n e x) : tn a (lc n e x) = lc n (fun i => tn a (e i)) x := by simp [lc_def]
lemma lc_tn (a : F1) (n e x) : tn (lc n e x) a = lc n (fun i => tn (e i) a) x := by simp [lc_def]
lemma BO_eq (a) : BO a = lc nP (bb (a/nP)) (gE (a%nP)) := by
  unfold BO bB bI bJ bb; split_ifs
  --> h✝ : a / nP < 2
  --> ⊢ (tn (ee (a % nP))) (ee (a / nP)) = (lc nP fun q => (tn (pg q)) (ee (a / nP))) (gE (a % nP))
  · exact lc_tn ..
  --> h✝ : ¬a / nP < 2
  --> ⊢ (tn (ee (a / nP - 2))) (ee (a % nP)) = (lc nP fun q => (tn (ee (a / nP - 2))) (pg q)) (gE (a % nP))
  · exact tn_lc ..
lemma hH_eq (f : Facts) (c) {i k l} (a : i < nP) (b : k < nP) (d : l < nP) : hH i c (px k l) = DD 1 (pg i*ee c) (pg k*pg l) := by
  rw [ee, mul_lc, lc_l]; /-> ⊢ hH i c (px k l) = ∑ i_1 ∈ range nP, gE c i_1 * ((DD 1) (pg i * pg i_1)) (pg k * pg l) -/ exact sumc fun j h => by rw [er_eq f 1 a h b d]
lemma r1_eq (f : Facts) (c) {i j p} (a : i < nP) (b : j < nP) (d : p < nP) : r1 i j c p = ip (k2 1) (tn (pg i) (pg j)) (bb c p) := by
  unfold r1 bb; split_ifs <;> rw [ip_k2]
  --> h✝ : c < 2  ⊢ hH j c (px i p) = ((DD 1) (pg i * pg p)) (pg j * ee c)
  · rw [hH_eq f _ b a d, DDc 1 (GS_mul (pgG _) (eeG _)) (GS_mul (pgG _) (pgG _))]
  --> h✝ : ¬c < 2  ⊢ hH i (c - 2) (px j p) = ((DD 1) (pg i * ee (c - 2))) (pg j * pg p)
  · exact hH_eq f _ a b d
lemma r2_eq (f : Facts) (b c) {p q} (a : p < nP) (d : q < nP) : r2 p b c q = ip (k2 1) (bb b p) (bb c q) := by
  rw [r2, bb]; split_ifs
  --> h✝ : b < 2  ⊢ ∑ j ∈ range nP, gE b j * r1 p j c q = ((ip (k2 1)) ((tn (pg p)) (ee b))) (bb c q)
  · rw [ee, tn_lc, lc_l]; /-> ⊢ ∑ j ∈ range nP, gE b j * r1 p j c q = ∑ i ∈ range nP, gE b i * ((ip (k2 1)) ((tn (pg p)) (pg i))) (bb c q) -/ exact sumc fun j h => by rw [r1_eq f c a h d]
  --> h✝ : ¬b < 2
  --> ⊢ ∑ j ∈ range nP, gE (b - 2) j * r1 j p c q = ((ip (k2 1)) ((tn (ee (b - 2))) (pg p))) (bb c q)
  · rw [ee, lc_tn, lc_l]; /-> ⊢ … = ∑ i ∈ range nP, gE (b - 2) i * ((ip (k2 1)) ((tn (pg i)) (pg p))) (bb c q) -/ exact sumc fun j h => by rw [r1_eq f c h a d]
lemma r4_eq (f : Facts) (a b) : r4 a b = ip (k2 1) (BO a) (BO b) := by
  rw [BO_eq a, lc_l]; refine sumc fun p h => ?_; congr 1
  --> p : ℕ;  h : p < nP  ⊢ r3 p (a / nP) b = ((ip (k2 1)) (bb (a / nP) p)) (BO b)
  rw [BO_eq, lc_r]; /-> ⊢ r3 p (a / nP) b = ∑ i ∈ range nP, gE (b % nP) i * ((ip (k2 1)) (bb (a / nP) p)) (bb (b / nP) i) -/ exact sumc fun q k => by rw [r2_eq f _ _ h k]
def EZ (t : ℕ) : F2 := ez (eG t) (ew t)
lemma eGp (t) : 0 < eG t 1 := exp_pos _
lemma ewp (t) : 0 < ew t := exp_pos _
lemma EZE (t) : EZ t ∈ ES := ez_ES (eGp t) (ewp t)
lemma eZ_eq (t i) : eZ t i = mix (eG t) (ew t) (gmul (eQ (eG t) (ew t)) (gG i)) := rfl
lemma eZp (t i) : 0 < eZ t i 1 := by rw [eZ_eq]; /-> ⊢ 0 < mix (eG t) (ew t) (gmul (eQ (eG t) (ew t)) (gG i)) 1 -/ exact mix_pos (eGp t) (ewp t) (gmul_pos (eQ_pos (eGp t) (ewp t)) (gGp i))
lemma eZ_ct (t i) : gf (eZ t i) = ct (EZ t) (pg i) := by rw [eZ_eq]; /-> ⊢ gf (mix (eG t) (ew t) (gmul (eQ (eG t) (ew t)) (gG i))) = (ct (EZ t)) (pg i) -/ exact (ez_ct (eGp t) (ewp t) (gGp i)).symm
lemma xrG_eq (a : Ga) (p : 0 < a 1) : xrG (a 0) (a 1) (a 2) (a 3) (a 4) = rG a := by rw [xrG, xK1_eq p]; /-> ⊢ a 0 * KK 1 (a 1) (a 2 ^ 2 + a 3 ^ 2 + a 4 ^ 2) = rG a -/ rfl
lemma difp {a b : Ga} (p : 0 < a 1) (q : 0 < b 1) : 0 < dif a b 1 := add_pos p q
def TR (o : ℕ) (z : F2) (a b : F1) : ℝ := if o = 0 then ip 1 (ct z a) b else if o = 1 then DD 0 (ct z a) b else ip (k2 1) z (tn a b)
lemma eT_eq (t o i j) : eT t o i j = TR o (EZ t) (pg i) (pg j) := by
  rw [eT, TR, xov_eq _ _ (eZp t i) (gGp j), xD_eq _ _ (eZp t i) (gGp j), eZ_ct]; congr 2
  --> ⊢ xrG (edm t i j 0) (edm t i j 1) (edm t i j 2) (edm t i j 3) (edm t i j 4) = ((ip (k2 1)) (EZ t)) ((tn (pg i)) (pg j))
  have : edm t i j = gmul (wG (ew t)) (dif (gmul (eG t) (gG i)) (gmul (eG t) (gG j))) := rfl
  rw [this, xrG_eq _ (gmul_pos (g:=wG (ew t)) (ewp t) (difp (gmul_pos (eGp t) (gGp i)) (gmul_pos (eGp t) (gGp j))))]
  --> ⊢ rG (gmul (wG (ew t)) (dif (gmul (eG t) (gG i)) (gmul (eG t) (gG j)))) = …
  exact (ez_r (eGp t) (ewp t) (gGp i) (gGp j)).symm
lemma eRR_eq (s t) : eRR s t = ip (k2 1) (EZ s) (EZ t) := by
  have : eGm s t = gmul (gmul (wG (ew s)) (wG (ew t))) (dif (gmul (eG s) (eG t)) (gmul (eG s) (eG t))) := rfl
  have p := gmul_pos (eGp s) (eGp t)
  --> p : 0 < gmul (eG s) (eG t) 1
  rw [eRR, this, xrG_eq _ (gmul_pos (gmul_pos (g:=wG (ew s)) (h:=wG (ew t)) (ewp s) (ewp t)) (difp p p))]
  --> ⊢ rG (gmul (gmul (wG (ew s)) (wG (ew t))) (dif (gmul (eG s) (eG t)) (gmul (eG s) (eG t)))) = ((ip (k2 1)) (EZ s)) (EZ t)
  exact (ez_rr (eGp s) (ewp s) (eGp t) (ewp t)).symm
lemma eD1_eq (s t) : eD1 s t = D1 (EZ s) (EZ t) := by
  have e : eqq s t = gmul (eQ (eG s) (ew s)) (eQ (eG t) (ew t)) := rfl
  have p : 0 < eqq s t 1 := by rw [e]; /-> ⊢ 0 < gmul (eQ (eG s) (ew s)) (eQ (eG t) (ew t)) 1 -/ exact gmul_pos (eQ_pos (eGp s) (ewp s)) (eQ_pos (eGp t) (ewp t))
  have q : ∀ s, 0 < eK s*ew s := fun s => ek_pos (eGp s) (ewp s)
  rw [eD1, xK0_eq (add_pos_of_pos_of_nonneg (add_pos (q s) (q t)) (by positivity))]
  --> ⊢ eqq s t 0 * KK 0 (eK s * ew s + eK t * ew t + (eK s - eK t) ^ 2 * eqq s t 1) (xd2 (eqm s s t 0) (eqm s s t 1) (eqm s s t 2) (eqm s s t 3) (eqm s s t 4) (eqm t s t 0) (eqm t s t 1) (eqm t s t 2) (eqm t s t 3) (eqm t s t 4)) = (D1 (EZ s)) (EZ t)
  exact (ez_DY (eGp s) (ewp s) (eGp t) (ewp t) e).J.symm
def Qw (B : BF F1) (o : ℕ) : BF F2 := ∑ p ∈ range nP, ewo o p•B.compl₁₂ (ct.flip (ee p)) (ct.flip (ee p))
lemma Qw_def (B o z y) : Qw B o z y = ∑ p ∈ range nP, ewo o p*B (ct z (ee p)) (ct y (ee p)) := by simp [Qw]
lemma Qw_eq (B o z y) : Qw B o z y = ∑ i ∈ range nP, ∑ j ∈ range nP, eWt i j o*B (ct z (pg i)) (ct y (pg j)) := by
  have := fun p => lc_bf (B.compl₁₂ (ct z) (ct y)) nP pg pg (gE p) (gE p)
  --> this : ∀ (p : ℕ), ((LinearMap.compl₁₂ B (ct z) (ct y)) ((lc nP pg) (gE p))) ((lc nP pg) (gE p)) = ((bf nP fun i j => ((LinearMap.compl₁₂ B (ct z) (ct y)) (pg i)) (pg j)) (gE p)) (gE p)
  simp only [LinearMap.compl₁₂_apply] at this
  --> this : ∀ (p : ℕ), (B ((ct z) ((lc nP pg) (gE p)))) ((ct y) ((lc nP pg) (gE p))) = ((bf nP fun i j => (B ((ct z) (pg i))) ((ct y) (pg j))) (gE p)) (gE p)
  simp only [Qw_def, ee, this, bf_def, eWt, mul_sum, sum_mul]
  --> ⊢ ∑ x ∈ range nP, ∑ x_1 ∈ range nP, ∑ i ∈ range nP, ewo o x * (gE x x_1 * (B ((ct z) (pg x_1))) ((ct y) (pg i)) * gE x i) = ∑ x ∈ range nP, ∑ j ∈ range nP, ∑ i ∈ range nP, ewo o i * gE i x * gE i j * (B ((ct z) (pg x))) ((ct y) (pg j))
  rw [sum_comm]; refine sumc fun i _ => ?_; rw [sum_comm]; /-> i : ℕ;  x✝ : i < nP  ⊢ ∑ y_1 ∈ range nP, ∑ x ∈ range nP, ewo o x * (gE x i * (B ((ct z) (pg i))) ((ct y) (pg y_1)) * gE x y_1) = ∑ j ∈ range nP, ∑ i_1 ∈ range nP, ewo o i_1 * gE i_1 i * gE i_1 j * (B ((ct z) (pg i))) ((ct y) (pg j)) -/ exact sumc fun j _ => sumc fun p _ => by ring
lemma eQ3_eq (s t) : eQ3 s t = (Qw (DD 0) 0+Qw (ip 1) 1) (EZ s) (EZ t) := by
  have a : ∀ s t, eQ1 s t = (Qw (DD 0) 0+Qw (ip 1) 1) (EZ s) (EZ t) := fun s t => by
    --> ⊢ eQ1 s t = ((Qw (DD 0) 0 + Qw (ip 1) 1) (EZ s)) (EZ t)
    simp only [eQ1, LinearMap.add_apply, Qw_eq, xov_eq _ _ (eZp _ _) (eZp _ _), xD_eq _ _ (eZp _ _) (eZp _ _), eZ_ct]
  have b : eQ1 t s = eQ1 s t := by
    simp only [a, LinearMap.add_apply, Qw_def]; congr 1 <;> refine sumc fun p _ => ?_
    --> p : ℕ;  x✝ : p < nP
    --> ⊢ ewo 0 p * ((DD 0) ((ct (EZ t)) (ee p))) ((ct (EZ s)) (ee p)) = ewo 0 p * ((DD 0) ((ct (EZ s)) (ee p))) ((ct (EZ t)) (ee p))
    · rw [DDc 0 (ES_ct (EZE _) (eeG _)) (ES_ct (EZE _) (eeG _))]
    --> p : ℕ;  x✝ : p < nP
    --> ⊢ ewo 1 p * ((ip 1) ((ct (EZ t)) (ee p))) ((ct (EZ s)) (ee p)) = ewo 1 p * ((ip 1) ((ct (EZ s)) (ee p))) ((ct (EZ t)) (ee p))
    · rw [ip_comm]
  rw [← a]; simp only [eQ3, eQ2, b]; /-> ⊢ (if eset s = eset t then if t ≤ s then if t ≤ s ∧ eset s = eset t then eQ1 s t else 0 else if s ≤ t ∧ eset t = eset s then eQ1 s t else 0 else eQ1 s t) = eQ1 s t -/ split_ifs <;> first | omega | rfl
def zf (g : ℕ) : F2 := lc (ne (ck g)) (fun t => EZ (eo (ck g)+t)) (zd g)
lemma zfE (g) : zf g ∈ ES := lc_mem _ (fun _ _ => EZE _) _
lemma zf0 {g} (h : ne (ck g) = 0) : zf g = 0 := by simp [zf, h, lc_def]
lemma zf_bf (B : BF F2) (g h) : B (zf g) (zf h) = ∑ s ∈ range (ne (ck g)), ∑ t ∈ range (ne (ck h)), zd g s*B (EZ (eo (ck g)+s)) (EZ (eo (ck h)+t))*zd h t := by
  rw [zf, lc_l]; simp only [zf, lc_r, mul_sum]; /-> ⊢ ∑ x ∈ range (ne (ck g)), ∑ i ∈ range (ne (ck h)), zd g x * (zd h i * (B (EZ (eo (ck g) + x))) (EZ (eo (ck h) + i))) = … -/ exact sumc fun _ _ => sumc fun _ _ => by ring
lemma zT_eq (g o i j) : zT g o i j = TR o (zf g) (pg i) (pg j) := by
  simp only [zT, eT_eq, TR, zf]; split_ifs <;> simp [lc_def]
lemma z2_eq (g o i j) : z2 g o i j = TR o (zf g) (ee i) (ee j) := by
  have a : ∀ x, ∑ p ∈ range nP, gE j p*TR o (zf g) x (pg p) = TR o (zf g) x (ee j) := fun x => by unfold TR ee; /-> x : Space → ℝ  ⊢ (∑ p ∈ range nP, gE j p * if o = 0 then ((ip 1) ((ct (zf g)) x)) (pg p) else if o = 1 then ((DD 0) ((ct (zf g)) x)) (pg p) else ((ip (k2 1)) (zf g)) ((tn x) (pg p))) = if o = 0 then ((ip 1) ((ct (zf g)) x)) ((lc nP pg) (gE j)) else if o = 1 then ((DD 0) ((ct (zf g)) x)) ((lc nP pg) (gE j)) else ((ip (k2 1)) (zf g)) ((tn x) ((lc nP pg) (gE j))) -/ split_ifs <;> simp [lc_def]
  simp only [z2, z1, zT_eq, a]; generalize ee j = x; unfold TR ee; /-> x : Space → ℝ  ⊢ (∑ x_1 ∈ range nP, gE i x_1 * if o = 0 then ((ip 1) ((ct (zf g)) (pg x_1))) x else if o = 1 then ((DD 0) ((ct (zf g)) (pg x_1))) x else ((ip (k2 1)) (zf g)) ((tn (pg x_1)) x)) = if o = 0 then ((ip 1) ((ct (zf g)) ((lc nP pg) (gE i)))) x else if o = 1 then ((DD 0) ((ct (zf g)) ((lc nP pg) (gE i)))) x else ((ip (k2 1)) (zf g)) ((tn ((lc nP pg) (gE i))) x) -/ split_ifs <;> simp [lc_def]
lemma zz_eq (g o i j) : zz g o i j = TR o (zf g) (ee i) (ee j) := by
  rw [zz]; split_ifs with h; simp [zf0 h, TR]; /-> h : ¬ne (ck g) = 0  ⊢ z2 g o i j = TR o (zf g) (ee i) (ee j) -/ exact z2_eq ..
lemma DP_ee (f : Facts) (x) {i} (h : i < nP) : DP nP ee 0.045 x (ee i) = DD 0 x (ee i)/(2*π)+0.045*ip 1 x (ee i) := by
  rw [DP_def, sumc fun j k => by rw [(eeON f).2 j k i h]]; /-> ⊢ (((DD 0) x) (ee i) / (2 * π) + 45e-3 * ∑ i_1 ∈ range nP, ((ip 1) (ee i_1)) x * if i_1 = i then 1 else 0) = … -/ simp [h, ip_comm 1 x]
lemma zTC_eq (f : Facts) (g h) : zTC g h = TC nP ee 0.045 sig (zf g, zX g) (zf h, zX h) := by
  have B : ∀ g p, ∀ i < nP, zB g p i = DP nP ee 0.045 (ct (zf g) (ee p)) (ee i) := fun g p i l => by rw [DP_ee f _ l, zB, z2_eq, z2_eq]; /-> p i : ℕ;  l : i < nP  ⊢ TR 1 (zf g) (ee p) (ee i) / (2 * π) + 45e-3 * TR 0 (zf g) (ee p) (ee i) = ((DD 0) ((ct (zf g)) (ee p))) (ee i) / (2 * π) + 45e-3 * ((ip 1) ((ct (zf g)) (ee p))) (ee i) -/ rfl
  have X : ∀ p, ∀ i < nP, zXB h p i = DP nP ee 0.045 (ee i) (ct (zf h) (ee p)-lc nP ee (zX h p)) := fun p i l => by
    --> p i : ℕ;  l : i < nP
    --> ⊢ zXB h p i = ((DP nP ee 45e-3) (ee i)) ((ct (zf h)) (ee p) - (lc nP ee) (zX h p))
    rw [zXB, map_sub, lc_r, B h p i l, DP_comm (GS_dec (ES_ct (zfE _) (eeG _))) (GS_dec (eeG _))]; congr 1
    --> ⊢ ∑ j ∈ range nP, zX h p j * zDe i j = ∑ i_1 ∈ range nP, zX h p i_1 * ((DP nP ee 45e-3) (ee i)) (ee i_1)
    exact sumc fun j k => by rw [DP_ee f _ k, zDe, gD_eq, (eeON f).2 i l j k, dlt]
  have Q := zf_bf (Qw (DD 0) 0+Qw (ip 1) 1+(8*π*sig 2)⁻¹•D1) g h
  --> Q : ((Qw (DD 0) 0 + Qw (ip 1) 1 + (8 * π * sig 2)⁻¹ • D1) (zf g)) (zf h) = ∑ s ∈ range (ne (ck g)), ∑ t ∈ range (ne (ck h)), zd g s * ((Qw (DD 0) 0 + Qw (ip 1) 1 + (8 * π * sig 2)⁻¹ • D1) (EZ (eo (ck g) + s))) (EZ (eo (ck h) + t)) * zd h t
  simp only [LinearMap.add_apply, LinearMap.smul_apply, smul_eq_mul, inv_mul_eq_div] at Q
  --> Q : ((Qw (DD 0) 0) (zf g)) (zf h) + ((Qw (ip 1) 1) (zf g)) (zf h) + (D1 (zf g)) (zf h) / (8 * π * sig 2) = ∑ x ∈ range (ne (ck g)), ∑ x_1 ∈ range (ne (ck h)), zd g x * (((Qw (DD 0) 0) (EZ (eo (ck g) + x))) (EZ (eo (ck h) + x_1)) + ((Qw (ip 1) 1) (EZ (eo (ck g) + x))) (EZ (eo (ck h) + x_1)) + (D1 (EZ (eo (ck g) + x))) (EZ (eo (ck h) + x_1)) / (8 * π * sig 2)) * zd h x_1
  simp only [zTC, eQ3_eq, eD1_eq, LinearMap.add_apply]
  rw [← Q, TC_def, DQ_def, Qw_def, Qw_def, add_sub_assoc, add_div, show D1 (zf g) (zf h)/(2*π)/(4*sig 2) = D1 (zf g) (zf h)/(8*π*sig 2) by ring, add_comm (D1 _ _/_), ← add_assoc, ← add_assoc _ _ (D1 _ _/_)]
  congr 1
  rw [mul_sum _ _ (0.045:ℝ), ← sum_sub_distrib, sum_div, ← sum_add_distrib, ← sum_add_distrib, ← sum_add_distrib]
  refine sumc fun p _ => ?_
  --> p : ℕ;  x✝ : p < nP  ⊢ (long)
  have a : ∑ i ∈ range nP, zX h p i*zB g p i = DP nP ee 0.045 (ct (zf g) (ee p)) (lc nP ee (zX h p)) := by rw [lc_r]; /-> ⊢ ∑ i ∈ range nP, zX h p i * zB g p i = ∑ i ∈ range nP, zX h p i * … (ee i) -/ exact sumc fun i l => by rw [B g p i l]
  have b : ∑ i ∈ range nP, zX g p i*zXB h p i = DP nP ee 0.045 (lc nP ee (zX g p)) (ct (zf h) (ee p)-lc nP ee (zX h p)) := by rw [lc_l]; /-> ⊢ … = ∑ i ∈ range nP, zX g p i * ((DP nP ee 45e-3) (ee i)) … -/ exact sumc fun i l => by rw [X p i l]
  have c : DP nP ee 0.045 (ct (zf g) (ee p)) (ct (zf h) (ee p)) = DD 0 (ct (zf g) (ee p)) (ct (zf h) (ee p))/(2*π)+0.045*∑ i ∈ range nP, z2 g 0 p i*z2 h 0 p i := by
    simp only [DP_def, z2_eq, TR, if_true, ip_comm 1 (ee _) (ct _ _)]
  rw [a, b]; simp only [map_sub, LinearMap.sub_apply, c, ewo, ewt, if_true, one_ne_zero, if_false]; ring
def zp (g : ℕ) : F2 := ∑ p ∈ range nP, ∑ s ∈ range (nr (ck g) p), zc g p s•tn (pg p) (pg (pJ (ck g) p s))
def ZZ (g : ℕ) : F2 := zp g+zf g+lc nB BO (zv g)
lemma zp_l (B : BF F2) (g y) : B (zp g) y = ∑ p ∈ range nP, ∑ s ∈ range (nr (ck g) p), zc g p s*B (tn (pg p) (pg (pJ (ck g) p s))) y := by simp [zp]
lemma pJl {p} (h : p < nP) (k s) : pJ k p s < nP := Nat.mod_lt _ (by omega)
lemma pgD (i) : Dec (pg i) := GS_dec (pgG i)
lemma eeD (i) : Dec (ee i) := GS_dec (eeG i)
lemma ZZD (g) : Dec (ZZ g) := DecS.add_mem (DecS.add_mem (DecS.sum_mem fun _ _ => DecS.sum_mem fun _ _ => DecS.smul_mem _ ((pgD _).tn (pgD _))) (ES_dec (zfE g))) (lc_mem DecS (fun _ _ => (eeD _).tn (eeD _)) _)
lemma ZZ_tn (g) {x y : F1} (a : Dec x) (b : Dec y) : ip 1 (ZZ g) (tn x y) = ∑ p ∈ range nP, ip 1 (pg p) x*(∑ s ∈ range (nr (ck g) p), zc g p s*ip 1 (pg (pJ (ck g) p s)) y)+ip 1 (zf g) (tn x y)+∑ c ∈ range nB, zv g c*(ip 1 (ee (bI nP c)) x*ip 1 (ee (bJ nP c)) y) := by
  simp only [ZZ, map_add, LinearMap.add_apply, zp_l, lc_l, BO, bB, ip_tn (pgD _) (pgD _) a b, ip_tn (eeD _) (eeD _) a b, mul_sum, mul_left_comm (zc _ _ _)]
lemma xI_eq (a) : xI a = bI nP a := rfl
lemma xJ_eq (a) : xJ a = bJ nP a := rfl
lemma zm_eq (f : Facts) (n : 2 ≤ nP) (g) {i j} (a : i < nP) (b : j < nP) : zm g i j = ip 1 (ZZ g) (tn (ee i) (ee j)) := by
  rw [ZZ_tn g (eeD i) (eeD j)]; simp only [zm, zp1, gSe_eq, zz_eq, TR, if_true, ct_ip (zfE g) (eeG i) (eeD j)]; congr 1
  --> ⊢ (∑ a ∈ range nB, if xI a = i ∧ xJ a = j then zv g a else 0) = ∑ c ∈ range nB, zv g c * (((ip 1) (ee (bI nP c))) (ee i) * ((ip 1) (ee (bJ nP c))) (ee j))
  refine sumc fun c h => ?_
  --> c : ℕ;  h : c < nB  ⊢ (if xI c = i ∧ xJ c = j then zv g c else 0) = …
  rw [(eeON f).2 _ (bIJ n h).1 i a, (eeON f).2 _ (bIJ n h).2 j b, xI_eq, xJ_eq, ite_and]; /-> ⊢ (if bI nP c = i then if bJ nP c = j then zv g c else 0 else 0) = zv g c * ((if bI nP c = i then 1 else 0) * if bJ nP c = j then 1 else 0) -/ split_ifs <;> simp
lemma zr2_eq (f : Facts) (g a) : zr2 g a = ip (k2 1) (zp g+zf g) (BO a) := by
  rw [zr2, map_add, LinearMap.add_apply, zz_eq]; congr 1
  --> ⊢ ∑ q ∈ range nP, gE (a % nP) q * zr1 g (a / nP) q = ((ip (k2 1)) (zp g)) (BO a)
  rw [BO_eq, lc_r]; refine sumc fun q h => ?_; congr 1; rw [zp_l]
  --> q : ℕ;  h : q < nP
  --> ⊢ zr1 g (a / nP) q = ∑ p ∈ range nP, ∑ s ∈ range (nr (ck g) p), zc g p s * ((ip (k2 1)) ((tn (pg p)) (pg (pJ (ck g) p s)))) (bb (a / nP) q)
  exact sumc fun p k => sumc fun s _ => by rw [r1_eq f _ k (pJl k _ _) h]
lemma zr3_eq (f : Facts) (g a) : zr3 g a = ip (k2 1) (ZZ g) (BO a) := by
  simp only [zr3, zr2_eq f, r4_eq f, ZZ, map_add, LinearMap.add_apply, lc_l]
lemma zzr_eq (g h) : zzr g h = ip (k2 1) (zp h) (zf g) := by
  rw [zzr]; split_ifs with k; simp [zf0 k]; /-> k : ¬ne (ck g) = 0  ⊢ ∑ p ∈ range nP, ∑ s ∈ range (nr (ck h) p), zc h p s * zT g 2 p (pJ (ck h) p s) = ((ip (k2 1)) (zp h)) (zf g) -/ simp [zp_l, zT_eq, TR, ip_comm _ (zf g)]
lemma zR1_eq (f : Facts) {g h} (c : ck g = ck h) : zR1 g h = ip (k2 1) (ZZ g) (ZZ h) := by
  have a : ∑ p ∈ range nP, ∑ s ∈ range (nr (ck h) p), zc h p s*zrr p s g = ip (k2 1) (zp g) (zp h) := by
    rw [ip_comm, zp_l]; refine sumc fun q k => sumc fun t l => ?_
    --> q : ℕ;  k : q < nP;  t : ℕ;  l : t < nr (ck h) q
    --> ⊢ zc h q t * zrr q t g = zc h q t * ((ip (k2 1)) ((tn (pg q)) (pg (pJ (ck h) q t)))) (zp g)
    rw [ip_comm, zp_l, zrr, c, if_pos l]; congr 1
    --> ⊢ ∑ p ∈ range nP, ∑ s ∈ range (nr (ck h) p), zc g p s * er 1 (px p q) (px (pJ (ck h) p s) (pJ (ck h) q t)) = ∑ p ∈ range nP, ∑ s ∈ range (nr (ck h) p), zc g p s * ((ip (k2 1)) ((tn (pg p)) (pg (pJ (ck h) p s)))) ((tn (pg q)) (pg (pJ (ck h) q t)))
    exact sumc fun p m => sumc fun s _ => by rw [ip_k2, er_eq f 1 m k (pJl m _ _) (pJl k _ _)]
  simp only [zR1, a, zzr_eq, eRR_eq, ← zf_bf, zr3_eq f, zr2_eq f]
  --> ⊢ ((ip (k2 1)) (zp g)) (zp h) + ((ip (k2 1)) (zp h)) (zf g) + ((ip (k2 1)) (zp g)) (zf h) + ((ip (k2 1)) (zf g)) (zf h) + ∑ x ∈ range nB, zv h x * ((ip (k2 1)) (ZZ g)) (BO x) + ∑ x ∈ range nB, zv g x * ((ip (k2 1)) (zp h + zf h)) (BO x) = ((ip (k2 1)) (ZZ g)) (ZZ h)
  rw [← lc_r (ip (k2 1) (ZZ g)), ← lc_r (ip (k2 1) (zp h+zf h)), ip_comm _ (zp h+zf h), ip_comm _ (zp h)]
  --> ⊢ ((ip (k2 1)) (zp g)) (zp h) + ((ip (k2 1)) (zf g)) (zp h) + ((ip (k2 1)) (zp g)) (zf h) + ((ip (k2 1)) (zf g)) (zf h) + ((ip (k2 1)) (ZZ g)) ((lc nB BO) (zv h)) + ((ip (k2 1)) ((lc nB BO) (zv g))) (zp h + zf h) = ((ip (k2 1)) (ZZ g)) (ZZ h)
  simp only [ZZ, map_add, LinearMap.add_apply]; ring
def okk (k : ℕ) (ξ : T2) : Prop := (∀ i j, (i < 2 ∧ (i = cf k 1 ∨ i = cf k 2)) ∨ (j < 2 ∧ j = cf k 3) → ξ i j = 0) ∧ (cf k 0 = 1 → ∀ i j, ξ i j = -ξ j i)
lemma sigp (l) : 0 < sig l := by rw [sig]; /-> ⊢ 0 < if l < 2 then 4999e-6 else 0.395 -/ split_ifs <;> norm_num
lemma theCas (f : Facts) {N e t} (c : Ctx nP N e 0.045 t) (he : ∀ i < nP, e i = ee i) {k} (hk : k < 11) : Cas N (gK k) (ww N e) (okk k) (MF nP (zM k)) (BB nP (zC k) (fun l => if 0 < ne k then sig l else 0) t) := by
  have K := f.ck k hk
  --> K : ∀ m < gK k, ck (go k + m) = k
  have b : ∀ y, lc (4*nP) (bB nP e) y = lc nB BO y := fun y => sumc fun a h => by rw [BO, bB, bB, he _ (bIJ c.n2 h).1, he _ (bIJ c.n2 h).2]
  have he' : ∀ i ∈ range nP, e i = ee i := fun i h => he i (mem_range.1 h)
  have T : ∀ z X y Y, TC nP e 0.045 sig (z,X) (y,Y) = TC nP ee 0.045 sig (z,X) (y,Y) := fun _ _ _ _ => by
    --> x✝³ : S2 → ℝ;  x✝² : T2;  x✝¹ : S2 → ℝ;  x✝ : T2
    --> ⊢ ((TC nP e 45e-3 sig) (x✝³, x✝²)) (x✝¹, x✝) = ((TC nP ee 45e-3 sig) (x✝³, x✝²)) (x✝¹, x✝)
    simp +contextual only [TC_def, DQ_def, DP_def, lc_def, he']
  refine c.cas (gK k) (0 < ne k) sigp (fun m => ZZ (go k+m)) (fun m => zf (go k+m)) (zM k) (zC k) (fun m => zU (go k+m)) (fun m => zX (go k+m)) (fun m => zRm (go k+m)) (fun m => zb (go k+m)) yY (fun a m => zL (go k+m) a) yW (fun m => zG (go k+m)) (fun a b => zR (go k+a) (go k+b)) (csg k) (cpi k) _ (fun _ _ => ZZD _) (fun _ _ => zfE _) (fun h m l => zf0 (by rw [K m l]; omega)) ?_ (fun s h => ⟨f.zC k hk s h, fun i j => by rw [zC, zC, max_comm, min_comm]⟩) ?_ ?_ ?_ ?_ ?_ ?_
  --> ⊢ ∀ m < gK k, ∀ i < N, ∀ j < N, nP ≤ i ∨ nP ≤ j → (mat e) (ZZ (go k + m)) i j = (mat e) (zf (go k + m)) i j
  · intro m _ i a j b h
    --> m : ℕ;  a✝ : m < gK k;  i : ℕ;  a : i < N;  j : ℕ;  b : j < N;  h : nP ≤ i ∨ nP ≤ j
    have p : ∀ i < N, nP ≤ i → ∀ j < nP, ip 1 (ee j) (e i) = 0 := fun i a h j l => by rw [← he j l, c.o.2 j (by omega) i a, if_neg (by omega)]
    rw [mat_ap, mat_ap, ZZ_tn _ (c.o.1 i a).dec (c.o.1 j b).dec, sum_eq_zero, sum_eq_zero (s:=range nB), zero_add, add_zero]
    --> ⊢ ∀ x ∈ range nB, zv (go k + m) x * (((ip 1) (ee (bI nP x))) (e i) * ((ip 1) (ee (bJ nP x))) (e j)) = 0
    all_goals intro q l; rw [mem_range] at l; rcases h with h|h
    --> q : ℕ;  l : q < nB;  h : nP ≤ i
    --> ⊢ zv (go k + m) q * (((ip 1) (ee (bI nP q))) (e i) * ((ip 1) (ee (bJ nP q))) (e j)) = 0
    · simp [p i a h _ (bIJ c.n2 l).1]
    --> q : ℕ;  l : q < nB;  h : nP ≤ j
    --> ⊢ zv (go k + m) q * (((ip 1) (ee (bI nP q))) (e i) * ((ip 1) (ee (bJ nP q))) (e j)) = 0
    · simp [p j b h _ (bIJ c.n2 l).2]
    --> q : ℕ;  l : q < nP;  h : nP ≤ i
    --> ⊢ ((ip 1) (pg q)) (e i) * ∑ s ∈ range (nr (ck (go k + m)) q), zc (go k + m) q s * ((ip 1) (pg (pJ (ck (go k + m)) q s))) (e j) = 0
    · simp [pg_perp f (p i a h) l]
    --> q : ℕ;  l : q < nP;  h : nP ≤ j
    --> ⊢ ((ip 1) (pg q)) (e i) * ∑ s ∈ range (nr (ck (go k + m)) q), zc (go k + m) q s * ((ip 1) (pg (pJ (ck (go k + m)) q s))) (e j) = 0
    · simp [pg_perp f (p j b h) (pJl l _ _)]
  --> ⊢ ∀ m < gK k, ∀ i < nP, ∀ j < nP, zRm (go k + m) i j = (mat e) (ZZ (go k + m)) i j - CU nP (zC k) (zU (go k + m)) i j - ((if j < 2 then zb (go k + m) (j * nP + i) else 0) + if i < 2 then zb (go k + m) ((2 + i) * nP + j) else 0)
  · intro m l i a j b; rw [mat_ap, he i a, he j b, ← zm_eq f c.n2 _ a b, zRm, zCU, K m l]; /-> m : ℕ;  l : m < gK k;  i : ℕ;  a : i < nP;  j : ℕ;  b : j < nP  ⊢ zm (go k + m) i j - ((if j < 2 then 0 else ∑ k_1 ∈ range nP, zU (go k + m) k_1 j * zC k 0 k_1 i) + if i < 2 then 0 else ∑ k_1 ∈ range nP, zU (go k + m) i k_1 * zC k 1 k_1 j) - … = zm (go k + m) i j - CU nP (zC k) (zU (go k + m)) i j - ((if j < 2 then zb (go k + m) (j * nP + i) else 0) + if i < 2 then zb (go k + m) ((2 + i) * nP + j) else 0) -/ rfl
  --> ⊢ ∀ a < 4 * nP, ∀ b < 4 * nP, yW a b = 2 * yY a b - ((ip (k2 1)) ((lc (4 * nP) (bB nP e)) (yY a))) ((lc (4 * nP) (bB nP e)) (yY b))
  · intro x _ y _; rw [b, b, lc_l]; /-> x : ℕ;  a✝¹ : x < 4 * nP;  y : ℕ;  a✝ : y < 4 * nP  ⊢ yW x y = 2 * yY x y - ∑ i ∈ range nB, yY x i * ((ip (k2 1)) (BO i)) ((lc nB BO) (yY y)) -/ simp only [yW, yR, lc_r, r4_eq f]
  --> ⊢ ∀ m < gK k, ∀ b < 4 * nP, zG (go k + m) b = zb (go k + m) b - ((ip (k2 1)) (ZZ (go k + m))) ((lc (4 * nP) (bB nP e)) (yY b))
  · intro m _ y _; /-> m : ℕ;  a✝¹ : m < gK k;  y : ℕ;  a✝ : y < 4 * nP  ⊢ zG (go k + m) y = zb (go k + m) y - ((ip (k2 1)) (ZZ (go k + m))) ((lc (4 * nP) (bB nP e)) (yY y)) -/ simp only [b, zG, lc_r, zr3_eq f]
  --> ⊢ ∀ a < gK k, ∀ b < gK k, zR (go k + a) (go k + b) = ((ip (k2 1)) (ZZ (go k + a))) (ZZ (go k + b)) + (((dt nP) (CU nP (zC k) (zU (go k + a)))) (zU (go k + b)) + 10000000 * ((dt nP) (zRm (go k + a))) (zRm (go k + b)) + if 0 < ne k then 2 * ((TC nP e 45e-3 sig) (zf (go k + a), zX (go k + a))) (zf (go k + b), zX (go k + b)) else 0)
  · intro x a y b; have q := (K x a).trans (K y b).symm
    --> x : ℕ;  a : x < gK k;  y : ℕ;  b : y < gK k;  q : ck (go k + x) = ck (go k + y)
    --> ⊢ zR (go k + x) (go k + y) = ((ip (k2 1)) (ZZ (go k + x))) (ZZ (go k + y)) + (((dt nP) (CU nP (zC k) (zU (go k + x)))) (zU (go k + y)) + 10000000 * ((dt nP) (zRm (go k + x))) (zRm (go k + y)) + if 0 < ne k then 2 * ((TC nP e 45e-3 sig) (zf (go k + x), zX (go k + x))) (zf (go k + y), zX (go k + y)) else 0)
    rw [zR, if_pos q, zR2, zR1_eq f q, T, zTC_eq f]; simp only [zCU, K x a]; rfl
  --> ⊢ ∀ (ξ : T2), okk k ξ → ∀ a < 4 * nP, cpi k a < 4 * nP ∧ be nP ξ a = csg k a * be nP ξ (cpi k a)
  · intro ξ o a h; obtain ⟨p, q⟩ := f.cod k hk a h; refine ⟨p, ?_⟩
    --> ξ : T2;  o : okk k ξ;  a : ℕ;  h : a < 4 * nP;  p : cpi k a < nB
    --> q : cod k a = 0 ∧ (xI a < 2 ∧ (xI a = cf k 1 ∨ xI a = cf k 2) ∨ xJ a < 2 ∧ xJ a = cf k 3) ∨ cod k a = 1 ∧ xI (cpi k a) = xI a ∧ xJ (cpi k a) = xJ a ∨ cod k a = 2 ∧ cf k 0 = 1 ∧ xI (cpi k a) = xJ a ∧ xJ (cpi k a) = xI a
    --> ⊢ be nP ξ a = csg k a * be nP ξ (cpi k a)
    simp only [xI_eq, xJ_eq] at q
    --> q : cod k a = 0 ∧ (bI nP a < 2 ∧ (bI nP a = cf k 1 ∨ bI nP a = cf k 2) ∨ bJ nP a < 2 ∧ bJ nP a = cf k 3) ∨ cod k a = 1 ∧ bI nP (cpi k a) = bI nP a ∧ bJ nP (cpi k a) = bJ nP a ∨ cod k a = 2 ∧ cf k 0 = 1 ∧ bI nP (cpi k a) = bJ nP a ∧ bJ nP (cpi k a) = bI nP a
    rcases q with ⟨q,r⟩|⟨q,r,s⟩|⟨q,u,r,s⟩
    --> q : cod k a = 0
    --> r : bI nP a < 2 ∧ (bI nP a = cf k 1 ∨ bI nP a = cf k 2) ∨ bJ nP a < 2 ∧ bJ nP a = cf k 3
    · simp [csg, q, be, o.1 _ _ r]
    --> q : cod k a = 1;  r : bI nP (cpi k a) = bI nP a;  s : bJ nP (cpi k a) = bJ nP a
    · simp [csg, q, be, r, s]
    --> q : cod k a = 2;  u : cf k 0 = 1;  r : bI nP (cpi k a) = bJ nP a;  s : bJ nP (cpi k a) = bI nP a
    · simp [csg, q, be, r, s]; /-> ⊢ ξ (bI nP a) (bJ nP a) = -ξ (bJ nP a) (bI nP a) -/ exact o.2 u _ _
  --> ⊢ PSD (4 * nP) fun a b => (yW a b + ∑ m ∈ range (gK k), zL (go k + m) a * (2 * zG (go k + m) b - ∑ k_1 ∈ range (gK k), zR (go k + m) (go k + k_1) * zL (go k + k_1) b) - if a / nP = b / nP then zM k (a / nP) (a % nP) (b % nP) else 0) + 1000000000000000 * ((if a = b then 1 else 0) - if cpi k a = b then csg k a else 0)
  · intro x; refine (f.zP k hk x).trans_eq (bf_cg (fun a _ b _ => ?_) x x); congr 3
    --> x : ℕ → ℝ;  a : ℕ;  x✝¹ : a < nB;  b : ℕ;  x✝ : b < nB
    --> ⊢ ∑ m ∈ range (gK k), zL (go k + m) a * zGG (go k + m) b = …
    exact sumc fun m l => by rw [zGG, K m l]
end Z
end

end
section
set_option maxHeartbeats 1000000
noncomputable section
open MeasureTheory Finset Real Filter Topology Asymptotics
namespace Z
abbrev X5 := Fin 5 → Space
notation "FF" => X5 → ℝ
instance : Wt X5 where
  wt x := ∏ i, wt (x i)
  pos _ := prod_pos fun _ _ => Wt.pos _
  le _ := prod_le_one (fun _ _ => (Wt.pos _).le) fun _ _ => Wt.le _
  ct := continuous_finset_prod _ fun i _ => Wt.ct.comp (continuous_apply i)
  int := Integrable.fintype_prod (f := fun _ => Wt.wt) fun _ => Wt.int
lemma wt5 (x : X5) : Wt.wt x = ∏ i, Wt.wt (x i) := rfl
def pr (f : Fin 5 → F1) : FF := fun x => ∏ i, f i (x i)
lemma hi_pi {n} {f : Fin n → F1} {a : Fin n → ℝ} (h : ∀ i, HI (f i) (a i)) : HI (fun x : Fin n → Space => ∏ i, f i (x i)) (∏ i, a i) := …  -- left out, as it's much like another proof
lemma hi_one {f : Fin 5 → F1} {a : Fin 5 → ℝ} (h : ∀ i, HI (f i) (a i)) {g : F1} {b} (k : HI g b) (i) : HI (fun x : X5 => g (x i)*∏ j ∈ univ.erase i, f j (x j)) (b*∏ j ∈ univ.erase i, a j) := by
  refine (hi_pi (f := fun j => if j = i then g else f j) (a := fun j => if j = i then b else a j) fun j => by split_ifs; exacts [k, h j]).cg (fun x => ?_) ?_ <;>
  · rw [← mul_prod_erase _ _ (mem_univ i), if_pos rfl]; congr 1
    exact prod_congr rfl fun j hj => by rw [if_neg (ne_of_mem_erase hj)]
lemma hi_two {f : Fin 5 → F1} {a : Fin 5 → ℝ} (h : ∀ i, HI (f i) (a i)) {g : F2} {b} (k : HI g b) {i j} (ij : i ≠ j) : HI (fun x : X5 => g (x i,x j)*∏ l ∈ (univ.erase i).erase j, f l (x l)) (b*∏ l ∈ (univ.erase i).erase j, a l) := by
  obtain ⟨j,rfl⟩ := Fin.exists_succAbove_eq ij.symm
  --> j : Fin 4;  ij : i ≠ i.succAbove j
  --> ⊢ HI (fun x => g (x i, x (i.succAbove j)) * ∏ l ∈ (univ.erase i).erase (i.succAbove j), f l (x l)) (b * ∏ l ∈ (univ.erase i).erase (i.succAbove j), a l)
  have p (u : Fin 5 → ℝ) : ∏ l ∈ (univ.erase i).erase (i.succAbove j), u l = ∏ l : Fin 3, u (i.succAbove (j.succAbove l)) := by
    have : ∀ (i : Fin 5) (j : Fin 4), (univ.erase i).erase (i.succAbove j) = univ.image fun l => i.succAbove (j.succAbove l) := by decide
    rw [this, prod_image]; intro _ _ _ _ h; /-> x₁✝ : Fin 3;  a✝¹ : x₁✝ ∈ ↑univ;  x₂✝ : Fin 3;  a✝ : x₂✝ ∈ ↑univ;  h : (fun l => i.succAbove (j.succAbove l)) x₁✝ = (fun l => i.succAbove (j.succAbove l)) x₂✝  ⊢ x₁✝ = x₂✝ -/ simpa using h
  have r := hi_pi fun l => h (i.succAbove (j.succAbove l))
  --> r : HI (fun x => ∏ i_1, f (i.succAbove (j.succAbove i_1)) (x i_1)) (∏ i_1, a (i.succAbove (j.succAbove i_1)))
  have q : HI (fun p : S2 × (Fin 3 → Space) => g p.1*∏ l, f (i.succAbove (j.succAbove l)) (p.2 l)) (b*∏ l, a (i.succAbove (j.succAbove l))) :=
    ⟨k.1.mul_prod r.1, by rw [← k.2, ← r.2, ← integral_prod_mul]; /-> ⊢ ∫ (x : S2 × (Fin 3 → Space)), (fun p => g p.1 * ∏ l, f (i.succAbove (j.succAbove l)) (p.2 l)) x = ∫ (z : S2 × (Fin 3 → Space)), g z.1 * ∏ i_1, f (i.succAbove (j.succAbove i_1)) (z.2 i_1) ∂volume.prod volume -/ rfl⟩
  have m := ((volume_preserving_prodAssoc (α₁ := Space) (β₁ := Space) (γ₁ := Fin 3 → Space)).symm _).comp (((MeasurePreserving.id (volume : Measure Space)).prod (volume_preserving_piFinSuccAbove (fun _ : Fin 4 => Space) j)).comp (volume_preserving_piFinSuccAbove (fun _ : Fin 5 => Space) i))
  --> m : MeasurePreserving (⇑MeasurableEquiv.prodAssoc.symm ∘ Prod.map id ⇑(MeasurableEquiv.piFinSuccAbove (fun x => Space) j) ∘ ⇑(MeasurableEquiv.piFinSuccAbove (fun x => Space) i)) volume volume
  exact (q.comp m).cg (fun x => by rw [p]; rfl) (by rw [p])
lemma pr1 (u : Fin 5 → ℝ) (i) : ∏ l, u l = u i*∏ l ∈ univ.erase i, u l := (mul_prod_erase _ _ (mem_univ i)).symm
lemma pr2 (u : Fin 5 → ℝ) {i j} (h : i ≠ j) : ∏ l, u l = u i*u j*∏ l ∈ (univ.erase i).erase j, u l := by
  rw [mul_assoc, mul_prod_erase _ _ (by simpa using h.symm), ← pr1]
lemma pot_one {w : F1} (h : Pot w) (i) : Pot fun x : X5 => w (x i) :=
  ((hi_one (fun _ => hiJ Wt.int) (hiJ h) i).cg (fun x => by rw [wt5, pr1 _ i]; ring) rfl).1
lemma pot_two {i j} (h : i ≠ j) : Pot fun x : X5 => k2 0 (x i,x j) :=
  ((hi_two (fun _ => hiJ Wt.int) (hiJ (pot_k2 0)) h).cg (fun x => by rw [wt5, pr2 _ h]; exact (mul_assoc _ _ _).symm) rfl).1
lemma Dv_pr {f : Fin 5 → F1} (h : ∀ i, Nice (f i)) (v x) : Dv v (pr f) x = ∑ i, Dv (v i) (f i) (x i)*∏ j ∈ univ.erase i, f j (x j) := by
  have d : ContDiff ℝ (⊤:ℕ∞) (pr f) := contDiff_prod fun i _ => (h i).s.comp (contDiff_apply ℝ Space i)
  have := HasDerivAt.fun_finset_prod (u := univ) fun i _ => Dv_line (h i).df (v i) (x i)
  --> this : HasDerivAt (fun x_1 => ∏ i, f i (x i + x_1 • v i)) (∑ i, (∏ j ∈ univ.erase i, f j (x j + 0 • v j)) • (Dv (v i)) (f i) (x i)) 0
  rw [(Dv_line (d.differentiable (by simp)) v x).unique this]; /-> ⊢ ∑ i, (∏ j ∈ univ.erase i, f j (x j + 0 • v j)) • (Dv (v i)) (f i) (x i) = … -/ simp [mul_comm]
lemma nice_pr {f : Fin 5 → F1} (h : ∀ i, Nice (f i)) : Nice (pr f) := by
  have o (i) : (fun x : X5 => f i (x i)) =O[⊤] fun x => Wt.wt (x i) := (h i).o.comp_tendsto tendsto_top
  refine ⟨contDiff_prod fun i _ => (h i).s.comp (contDiff_apply ℝ Space i), IsBigO.finsetProd fun i _ => o i, fun v => ?_⟩
  --> v : X5  ⊢ (Dv v) (pr f) =O[⊤] wt
  rw [funext (Dv_pr h v)]
  --> ⊢ (fun x => ∑ i, (Dv (v i)) (f i) (x i) * ∏ j ∈ univ.erase i, f j (x j)) =O[⊤] wt
  refine IsBigO.fun_sum fun i _ => ?_
  --> i : Fin 5;  x✝ : i ∈ univ
  --> ⊢ (fun x => (Dv (v i)) (f i) (x i) * ∏ j ∈ univ.erase i, f j (x j)) =O[⊤] wt
  exact ((((h i).d (v i)).comp_tendsto (k := fun x : X5 => x i) tendsto_top).mul (IsBigO.finsetProd fun i _ => o i)).congr_right fun x => (pr1 (fun i => Wt.wt (x i)) i).symm
abbrev C15 := Fin 5 × Fin 3
def e5 (c : C15) : X5 := Pi.single c.1 (ev c.2)
def H5 : BF FF := (1/2:ℝ)•∑ c, (ip 1).compl₁₂ (Dv (e5 c)) (Dv (e5 c))+ip (coulomb nuclei)
lemma coul (x : X5) : coulomb nuclei x = ∑ j, (∑ i ∈ Iio j, k2 0 (x i,x j)-∑ A ∈ range 3, Zn A*k1 0 (cen (Rn A)) (x j)) := by
  refine sum_congr rfl fun j _ => ?_
  --> j : Fin 5;  x✝ : j ∈ univ
  --> ⊢ ∑ j_1 < j, 1 / ‖x j - x j_1‖ - (List.map (fun n => n.1 / ‖x j - n.2‖) nuclei).sum = ∑ i < j, k2 0 (x i, x j) - …
  congr 1
  --> ⊢ ∑ j_1 < j, 1 / ‖x j - x j_1‖ = ∑ i < j, k2 0 (x i, x j)
  · simp [k2, kr, norm_sub_rev]
  --> ⊢ (List.map (fun n => n.1 / ‖x j - n.2‖) nuclei).sum = ∑ A ∈ range 3, Zn A * k1 0 (cen (Rn A)) (x j)
  · simp [nuclei, sum_range_succ, Zn, k1, kr, cen, Rn, div_eq_mul_inv, add_assoc]
lemma pot_c : Pot (coulomb nuclei : FF) := by
  simp only [Pot, coul, sum_mul, sub_mul, mul_assoc]
  --> ⊢ Integrable (fun x => ∑ x_1, (∑ i < x_1, k2 0 (x i, x x_1) * wt x - ∑ x_2 ∈ range 3, Zn x_2 * (k1 0 (cen (Rn x_2)) (x x_1) * wt x))) volume
  exact integrable_finset_sum _ fun j _ => (integrable_finset_sum _ fun i h => pot_two (mem_Iio.1 h).ne).sub (integrable_finset_sum _ fun A _ => Integrable.const_mul (pot_one (pot_k1 _ _) j) _)
lemma probe_eq (x) : probe x = ∑ i, fp (x i) := by simp [probe, fp, cen, Rn]
lemma pot_p : Pot probe := by
  simp only [Pot, probe_eq, sum_mul]
  --> ⊢ Integrable (fun x => ∑ i, fp (x i) * wt x) volume
  exact integrable_finset_sum _ fun j _ => pot_one fp_dec.pot j
lemma H5_hi {f g : FF} (a : Nice f) (b : Nice g) : HI (fun x => 1/2*∑ c, Dv (e5 c) f x*Dv (e5 c) g x+coulomb nuclei x*(f x*g x)) (H5 f g) :=
  (((HI.sum univ fun c _ => (a.dd (e5 c)).hi (b.dd (e5 c))).mul (1/2)).add (pot_c.hi a.dec b.dec)).cg (fun _ => rfl) (by simp [H5])
def Form (B : BF FF) (h : BF F1) (a : ℝ) : Prop := ∀ f g : Fin 5 → F1, (∀ i, Nice (f i)) → (∀ i, Nice (g i)) → B (pr f) (pr g) = ∑ j, (h (f j) (g j)*∏ l ∈ univ.erase j, ip 1 (f l) (g l)+a*∑ i ∈ Iio j, DD 0 (f i*g i) (f j*g j)*∏ l ∈ (univ.erase i).erase j, ip 1 (f l) (g l))
lemma N_pr {f g : Fin 5 → F1} (a : ∀ i, Nice (f i)) (b : ∀ i, Nice (g i)) : ip 1 (pr f) (pr g) = ∏ i, ip 1 (f i) (g i) :=
  ((nice_pr a).dec.hi (nice_pr b).dec).uq (hi_pi fun i => (a i).dec.hi (b i).dec) fun x => by simp [pr, prod_mul_distrib]
lemma formN : Form (ip 1) ((1/5:ℝ)•ip 1) 0 := fun f g a b => by
  --> ⊢ ((ip 1) (pr f)) (pr g) = ∑ j, ((((1 / 5) • ip 1) (f j)) (g j) * ∏ l ∈ univ.erase j, ((ip 1) (f l)) (g l) + 0 * ∑ i < j, ((DD 0) (f i * g i)) (f j * g j) * ∏ l ∈ (univ.erase i).erase j, ((ip 1) (f l)) (g l))
  simp only [N_pr a b, LinearMap.smul_apply, smul_eq_mul, mul_assoc, ← pr1 fun l => ip 1 (f l) (g l)]; /-> ⊢ ∏ i, ((ip 1) (f i)) (g i) = ∑ x, (1 / 5 * ∏ i, ((ip 1) (f i)) (g i) + 0 * ∑ i < x, ((DD 0) (f i * g i)) (f x * g x) * ∏ l ∈ (univ.erase i).erase x, ((ip 1) (f l)) (g l)) -/ simp
lemma formF : Form (ip probe) (ip fp) 0 := fun f g a b => by
  --> ⊢ ((ip probe) (pr f)) (pr g) = ∑ j, (((ip fp) (f j)) (g j) * ∏ l ∈ univ.erase j, ((ip 1) (f l)) (g l) + 0 * ∑ i < j, ((DD 0) (f i * g i)) (f j * g j) * ∏ l ∈ (univ.erase i).erase j, ((ip 1) (f l)) (g l))
  simp only [zero_mul, add_zero]
  --> ⊢ ((ip probe) (pr f)) (pr g) = ∑ x, ((ip fp) (f x)) (g x) * ∏ l ∈ univ.erase x, ((ip 1) (f l)) (g l)
  refine (pot_p.hi (nice_pr a).dec (nice_pr b).dec).uq (HI.sum _ fun j _ => hi_one (fun i => (a i).dec.hi (b i).dec) (fp_dec.pot.hi (a j).dec (b j).dec) j) fun x => ?_
  --> x : Fin 5 → Space
  --> ⊢ probe x * (pr f x * pr g x) = ∑ i, fp (x i) * (f i (x i) * g i (x i)) * ∏ j ∈ univ.erase i, f j (x j) * g j (x j)
  rw [probe_eq, sum_mul]; refine sum_congr rfl fun j _ => ?_
  --> j : Fin 5;  x✝ : j ∈ univ
  --> ⊢ fp (x j) * (pr f x * pr g x) = fp (x j) * (f j (x j) * g j (x j)) * ∏ j ∈ univ.erase j, f j (x j) * g j (x j)
  simp only [pr]; rw [← prod_mul_distrib, pr1 _ j]; /-> ⊢ fp (x j) * (f j (x j) * g j (x j) * ∏ l ∈ univ.erase j, f l (x l) * g l (x l)) = … -/ ring
lemma formH : Form H5 h1 1 := fun f g a b => by
  --> ⊢ (H5 (pr f)) (pr g) = ∑ j, ((h1 (f j)) (g j) * ∏ l ∈ univ.erase j, ((ip 1) (f l)) (g l) + 1 * ∑ i < j, ((DD 0) (f i * g i)) (f j * g j) * ∏ l ∈ (univ.erase i).erase j, ((ip 1) (f l)) (g l))
  have s (i) := (a i).dec.hi (b i).dec
  --> s : ∀ (i : Fin 5), HI (fun x => f i x * g i x) (((ip 1) (f i)) (g i))
  have o (j) := ((TT_hi (a j) (b j)).sub (HI.sum (range 3) fun A _ => ((pot_k1 0 (cen (Rn A))).hi (a j).dec (b j).dec).mul (Zn A))).cg (b := h1 (f j) (g j)) (fun _ => rfl) (by simp [h1])
  --> o : ∀ (j : Fin 5), HI (fun x => 1 / 2 * ∑ k, (Dv (ev k)) (f j) x * (Dv (ev k)) (g j) x - ∑ i ∈ range 3, Zn i * (k1 0 (cen (Rn i)) x * (f j x * g j x))) ((h1 (f j)) (g j))
  refine (H5_hi (nice_pr a) (nice_pr b)).uq (HI.sum _ fun j _ => (hi_one s (o j) j).add ((HI.sum _ fun i h => hi_two s (DD_hi 0 ((a i).dec.mul (b i).dec) ((a j).dec.mul (b j).dec)) (mem_Iio.1 h).ne).mul 1)) fun x => ?_
  --> x : X5  ⊢ (long)
  have d {f : Fin 5 → F1} (h : ∀ i, Nice (f i)) (i k) : Dv (e5 (i,k)) (pr f) x = Dv (ev k) (f i) (x i)*∏ j ∈ univ.erase i, f j (x j) := by
    rw [Dv_pr h, sum_eq_single i]
    --> ⊢ (Dv (e5 (i, k) i)) (f i) (x i) * ∏ j ∈ univ.erase i, f j (x j) = …
    · simp [e5]
    --> ⊢ ∀ b ∈ univ, b ≠ i → (Dv (e5 (i, k) b)) (f b) (x b) * ∏ j ∈ univ.erase b, f j (x j) = 0
    · intro j _ n; /-> j : Fin 5;  a✝ : j ∈ univ;  n : j ≠ i  ⊢ (Dv (e5 (i, k) j)) (f j) (x j) * ∏ j ∈ univ.erase j, f j (x j) = 0 -/ simp [e5, n, Dv_eq (h j).df]
    --> ⊢ i ∉ univ → (Dv (e5 (i, k) i)) (f i) (x i) * ∏ j ∈ univ.erase i, f j (x j) = 0
    · simp
  rw [coul, sum_mul, Fintype.sum_prod_type, mul_sum, ← sum_add_distrib]; refine sum_congr rfl fun j _ => ?_
  --> j : Fin 5;  x✝ : j ∈ univ  ⊢ (long)
  have p : pr f x*pr g x = ∏ l, f l (x l)*g l (x l) := prod_mul_distrib.symm
  rw [p, sub_mul, add_sub, add_sub_right_comm, one_mul]; congr 1
  --> ⊢ 1 / 2 * ∑ y, (Dv (e5 (j, y))) (pr f) x * (Dv (e5 (j, y))) (pr g) x - (∑ A ∈ range 3, Zn A * k1 0 (cen (Rn A)) (x j)) * ∏ l, f l (x l) * g l (x l) = (1 / 2 * ∑ k, (Dv (ev k)) (f j) (x j) * (Dv (ev k)) (g j) (x j) - ∑ i ∈ range 3, Zn i * (k1 0 (cen (Rn i)) (x j) * (f j (x j) * g j (x j)))) * ∏ j ∈ univ.erase j, f j (x j) * g j (x j)
  · rw [pr1 _ j]; simp only [d a, d b, Fin.sum_univ_three, sum_range_succ, sum_range_zero, prod_mul_distrib]; ring
  --> ⊢ (∑ i < j, k2 0 (x i, x j)) * ∏ l, f l (x l) * g l (x l) = ∑ i < j, kr 0 ((x i, x j).1 - (x i, x j).2) * ((f i * g i) (x i, x j).1 * (f j * g j) (x i, x j).2) * ∏ l ∈ (univ.erase i).erase j, f l (x l) * g l (x l)
  · rw [sum_mul]; refine sum_congr rfl fun i h => ?_
    --> i : Fin 5;  h : i ∈ Iio j  ⊢ k2 0 (x i, x j) * ∏ l, f l (x l) * g l (x l) = …
    rw [pr2 _ (mem_Iio.1 h).ne]; simp only [k2, Pi.mul_apply]; /-> ⊢ kr 0 (x i - x j) * (f i (x i) * g i (x i) * (f j (x j) * g j (x j)) * …) = kr 0 (x i - x j) * (f i (x i) * g i (x i) * (f j (x j) * g j (x j))) * ∏ l ∈ (univ.erase i).erase j, f l (x l) * g l (x l) -/ ring
lemma formHF (a b : ℝ) : Form (a•H5+b•ip probe) (a•h1+b•ip fp) a := fun f g p q => by
  --> ⊢ ((a • H5 + b • ip probe) (pr f)) (pr g) = ∑ j, (((a • h1 + b • ip fp) (f j)) (g j) * ∏ l ∈ univ.erase j, ((ip 1) (f l)) (g l) + a * ∑ i < j, ((DD 0) (f i * g i)) (f j * g j) * ∏ l ∈ (univ.erase i).erase j, ((ip 1) (f l)) (g l))
  simp only [LinearMap.add_apply, LinearMap.smul_apply, smul_eq_mul]
  --> ⊢ a * (H5 (pr f)) (pr g) + b * ((ip probe) (pr f)) (pr g) = ∑ x, ((a * (h1 (f x)) (g x) + b * ((ip fp) (f x)) (g x)) * ∏ l ∈ univ.erase x, ((ip 1) (f l)) (g l) + a * ∑ i < x, ((DD 0) (f i * g i)) (f x * g x) * ∏ l ∈ (univ.erase i).erase x, ((ip 1) (f l)) (g l))
  rw [formH f g p q, formF f g p q, mul_sum, mul_sum, ← sum_add_distrib]; exact sum_congr rfl fun _ _ => by ring
def p5 (a b c d e : F1) : FF := pr ![a,b,c,d,e]
lemma p5_ap (a b c d e x) : p5 a b c d e x = a (x 0)*b (x 1)*c (x 2)*d (x 3)*e (x 4) := by simp [p5, pr, Fin.prod_univ_five]
lemma n5 {a b c d e : F1} (h0 : Nice a) (h1 : Nice b) (h2 : Nice c) (h3 : Nice d) (h4 : Nice e) (i) : Nice (![a,b,c,d,e] i) := by fin_cases i <;> assumption
def fm (S h : ℕ → ℕ → ℝ) (w : ℕ → ℕ → ℕ → ℕ → ℝ) (a b c d e i j k l m : ℕ) : ℝ :=
  h a i*S b j*S c k*S d l*S e m+h b j*S a i*S c k*S d l*S e m+h c k*S a i*S b j*S d l*S e m+h d l*S a i*S b j*S c k*S e m+h e m*S a i*S b j*S c k*S d l
  +w a i b j*S c k*S d l*S e m+w a i c k*S b j*S d l*S e m+w b j c k*S a i*S d l*S e m
  +w a i d l*S b j*S c k*S e m+w b j d l*S a i*S c k*S e m+w c k d l*S a i*S b j*S e m
  +w a i e m*S b j*S c k*S d l+w b j e m*S a i*S c k*S d l+w c k e m*S a i*S b j*S d l+w d l e m*S a i*S b j*S c k
lemma Form.p5 {B h s} (F : Form B h s) {o : ℕ → F1} (n : ∀ i, Nice (o i)) (a b c d e i j k l m) : B (p5 (o a) (o b) (o c) (o d) (o e)) (p5 (o i) (o j) (o k) (o l) (o m)) = fm (fun i j => ip 1 (o i) (o j)) (fun i j => h (o i) (o j)) (fun i j k l => s*DD 0 (o i*o j) (o k*o l)) a b c d e i j k l m := by
  refine (F _ _ (n5 (n _) (n _) (n _) (n _) (n _)) (n5 (n _) (n _) (n _) (n _) (n _))).trans ?_
  simp only [← filter_ne', prod_filter, ← filter_gt_eq_Iio, sum_filter, Fin.sum_univ_five, Fin.prod_univ_five]
  simp [fm]; ring
def PS : Submodule ℝ FF := .span ℝ {u | ∃ f, (∀ i, Nice (f i)) ∧ u = pr f}
lemma PS_nice {u} (h : u ∈ PS) : Nice u := (Submodule.span_le (p := NS)).2 (by rintro _ ⟨f,h,rfl⟩; exact nice_pr h) h
lemma p5_PS {o : ℕ → F1} (n : ∀ i, Nice (o i)) (a b c d e) : p5 (o a) (o b) (o c) (o d) (o e) ∈ PS := Submodule.subset_span ⟨_, n5 (n _) (n _) (n _) (n _) (n _), rfl⟩
def sw (i j : Fin 5) : FF →ₗ[ℝ] FF := LinearMap.funLeft ℝ ℝ fun x => x ∘ Equiv.swap i j
lemma sw_ap (i j f x) : sw i j f x = f (x ∘ Equiv.swap i j) := rfl
lemma sw_PS (i j) {u} (h : u ∈ PS) : sw i j u ∈ PS := by
  refine (Submodule.span_le (p := PS.comap (sw i j))).2 ?_ h
  --> ⊢ {u | ∃ f, (∀ (i : Fin 5), Nice (f i)) ∧ u = pr f} ⊆ ↑(Submodule.comap (sw i j) PS)
  rintro _ ⟨f,h,rfl⟩
  --> f : Fin 5 → Space → ℝ;  h : ∀ (i : Fin 5), Nice (f i)  ⊢ pr f ∈ ↑(Submodule.comap (sw i j) PS)
  refine Submodule.subset_span ⟨f ∘ Equiv.swap i j, fun _ => h _, funext fun x => ?_⟩
  --> x : X5  ⊢ (sw i j) (pr f) x = pr (f ∘ ⇑(Equiv.swap i j)) x
  simp only [sw_ap, pr]; rw [← Equiv.prod_comp (Equiv.swap i j)]; /-> ⊢ ∏ i_1, f ((Equiv.swap i j) i_1) ((x ∘ ⇑(Equiv.swap i j)) ((Equiv.swap i j) i_1)) = ∏ i_1, (f ∘ ⇑(Equiv.swap i j)) i_1 (x i_1) -/ simp
def A3 (f : FF) : FF := f-sw 0 1 f-sw 1 2 f+sw 0 1 (sw 1 2 f)+sw 1 2 (sw 0 1 f)-sw 0 1 (sw 1 2 (sw 0 1 f))
def As (f : FF) : FF := A3 (f-sw 3 4 f)
lemma As_PS {u} (h : u ∈ PS) : As u ∈ PS := by
  unfold As A3; /-> ⊢ u - (sw 3 4) u - (sw 0 1) (u - (sw 3 4) u) - (sw 1 2) (u - (sw 3 4) u) + (sw 0 1) ((sw 1 2) (u - (sw 3 4) u)) + (sw 1 2) ((sw 0 1) (u - (sw 3 4) u)) - (sw 0 1) ((sw 1 2) ((sw 0 1) (u - (sw 3 4) u))) ∈ PS -/ repeat' first | exact h | with_reducible apply sw_PS | with_reducible apply Submodule.sub_mem | with_reducible apply Submodule.add_mem
lemma As_pauli (f) : Pauli 3 (As f) := by
  obtain ⟨g,rfl⟩ : ∃ g : Space → Space → Space → Space → Space → ℝ, f = fun x => g (x 0) (x 1) (x 2) (x 3) (x 4) :=
    ⟨fun a b c d e => f ![a,b,c,d,e], funext fun x => congrArg f (funext fun i => by fin_cases i <;> rfl)⟩
  --> ⊢ Pauli 3 (As fun x => g (x 0) (x 1) (x 2) (x 3) (x 4))
  have e (x) := (rfl : As (fun x => g (x 0) (x 1) (x 2) (x 3) (x 4)) x = _)
  --> e : ∀ (x : X5), As (fun x => g (x 0) (x 1) (x 2) (x 3) (x 4)) x = As (fun x => g (x 0) (x 1) (x 2) (x 3) (x 4)) x
  conv at e => intro x; rhs; simp [As, A3, sw_ap, Equiv.swap_apply_def]
  intro i j n h x; rw [e, e]
  --> i j : Fin 5;  n : i ≠ j;  h : ↑i < 3 ↔ ↑j < 3;  x : Fin 5 → Space  ⊢ (long)
  fin_cases i <;> fin_cases j <;> first | exact absurd rfl n | exact absurd h (by decide) | (simp [Equiv.swap_apply_def]; ring)
lemma As_id {f} (h : Pauli 3 f) : As f = (12:ℝ)•f := by
  have a : sw 0 1 f = -f := funext (h 0 1 (by decide) (by decide))
  have b : sw 1 2 f = -f := funext (h 1 2 (by decide) (by decide))
  have c : sw 3 4 f = -f := funext (h 3 4 (by decide) (by decide))
  simp only [As, A3, map_sub, map_neg, a, b, c]; /-> ⊢ f - -f - (-f - - -f) - (-f - - -f) + (- -f - - - -f) + (- -f - - - -f) - (- - -f - - - - -f) = 12 • f -/ module
lemma swa (a b c d e) : sw 0 1 (p5 a b c d e) = p5 b a c d e := by ext x; simp [-mul_eq_mul_right_iff, sw_ap, p5_ap, Equiv.swap_apply_def]; /-> x : X5  ⊢ a (x 1) * b (x 0) * c (x 2) * d (x 3) * e (x 4) = b (x 0) * a (x 1) * c (x 2) * d (x 3) * e (x 4) -/ ring
lemma swb (a b c d e) : sw 1 2 (p5 a b c d e) = p5 a c b d e := by ext x; simp [-mul_eq_mul_right_iff, sw_ap, p5_ap, Equiv.swap_apply_def]; /-> x : X5  ⊢ a (x 0) * b (x 2) * c (x 1) * d (x 3) * e (x 4) = a (x 0) * c (x 1) * b (x 2) * d (x 3) * e (x 4) -/ ring
lemma swc (a b c d e) : sw 3 4 (p5 a b c d e) = p5 a b c e d := by ext x; simp [-mul_eq_mul_right_iff, sw_ap, p5_ap, Equiv.swap_apply_def]; /-> x : X5  ⊢ a (x 0) * b (x 1) * c (x 2) * d (x 4) * e (x 3) = a (x 0) * b (x 1) * c (x 2) * e (x 3) * d (x 4) -/ ring
def as5 (t : ℕ → ℕ → ℕ → ℕ → ℕ → ℝ) (i j k l m : ℕ) : ℝ := t i j k l m-t j i k l m-t i k j l m+t j k i l m+t k i j l m-t k j i l m-(t i j k m l-t j i k m l-t i k j m l+t j k i m l+t k i j m l-t k j i m l)
def Sl (o : ℕ → F1) (a b c d e : ℕ) : FF := As (p5 (o a) (o b) (o c) (o d) (o e))
lemma Sl_lin (L : FF →ₗ[ℝ] ℝ) (o a b c d e) : L (Sl o a b c d e) = as5 (fun a b c d e => L (p5 (o a) (o b) (o c) (o d) (o e))) a b c d e := by
  simp only [Sl, As, A3, map_sub, map_add, swa, swb, swc, as5]; ring
lemma Form.sl {B h s} (F : Form B h s) {o : ℕ → F1} (n : ∀ i, Nice (o i)) (a b c d e i j k l m) : B (Sl o a b c d e) (Sl o i j k l m) = 12*as5 (fm (fun i j => ip 1 (o i) (o j)) (fun i j => h (o i) (o j)) (fun i j k l => s*DD 0 (o i*o j) (o k*o l)) a b c d e) i j k l m := by
  rw [← B.flip_apply, Sl_lin]; simp only [LinearMap.flip_apply, Sl_lin, F.p5 n]
  --> ⊢ as5 (fun a b c d e => as5 (fun a_1 b_1 c_1 d_1 e_1 => fm (fun i j => ((ip 1) (o i)) (o j)) (fun i j => (h (o i)) (o j)) … a b c d e a_1 b_1 c_1 d_1 e_1) i j k l m) a b c d e = 12 * as5 (fm (fun i j => ((ip 1) (o i)) (o j)) (fun i j => (h (o i)) (o j)) (fun i j k l => s * ((DD 0) (o i * o j)) (o k * o l)) a b c d e) i j k l m
  generalize hw : (fun i j k l => s*DD 0 (o i*o j) (o k*o l)) = w
  --> w : ℕ → ℕ → ℕ → ℕ → ℝ;  hw : (fun i j k l => s * ((DD 0) (o i * o j)) (o k * o l)) = w
  --> ⊢ as5 (fun a b c d e => as5 (fun a_1 b_1 c_1 d_1 e_1 => fm (fun i j => ((ip 1) (o i)) (o j)) (fun i j => (h (o i)) (o j)) w a b c d e a_1 b_1 c_1 d_1 e_1) i j k l m) a b c d e = 12 * as5 (fm (fun i j => ((ip 1) (o i)) (o j)) (fun i j => (h (o i)) (o j)) w a b c d e) i j k l m
  have y (i j k l) : w i j k l = w k l i j := by subst hw; /-> ⊢ (fun i j k l => s * ((DD 0) (o i * o j)) (o k * o l)) i j k l = (fun i j k l => s * ((DD 0) (o i * o j)) (o k * o l)) k l i j -/ simp only [DD_comm 0 ((n i).dec.mul (n j).dec) ((n k).dec.mul (n l).dec)]
  generalize (fun i j => ip 1 (o i) (o j)) = S; generalize (fun i j => h (o i) (o j)) = h
  --> F : Form B h✝ s;  S h : ℕ → ℕ → ℝ
  --> ⊢ as5 (fun a b c d e => as5 (fun a_1 b_1 c_1 d_1 e_1 => fm S h w a b c d e a_1 b_1 c_1 d_1 e_1) i j k l m) a b c d e = 12 * as5 (fm S h w a b c d e) i j k l m
  let t a b c d e := as5 (fm S h w a b c d e) i j k l m
  have p (a b c d e) : t a b c d e = -t b a c d e := by
    have this (i j k l m) : fm S h w a b c d e i j k l m = id fm S h w b a c d e j i k l m := by simp only [fm, id]; rw [y a i b j]; ring
    simp only [t, as5, this]; simp only [id]; ring
  have q (a b c d e) : t a b c d e = -t a c b d e := by
    have this (i j k l m) : fm S h w a b c d e i j k l m = id fm S h w a c b d e i k j l m := by simp only [fm, id]; rw [y b j c k]; ring
    simp only [t, as5, this]; simp only [id]; ring
  have r (a b c) : t a b c e d = -t a b c d e := by
    have this (i j k l m) : fm S h w a b c d e i j k l m = id fm S h w a b c e d i j k m l := by simp only [fm, id]; rw [y d l e m]; ring
    simp only [t, as5, this]; simp only [id]; ring
  change as5 t a b c d e = 12*t a b c d e
  clear_value t; simp only [as5, r]
  --> ⊢ t a b c d e - t b a c d e - t a c b d e + t b c a d e + t c a b d e - t c b a d e - (-t a b c d e - -t b a c d e - -t a c b d e + -t b c a d e + -t c a b d e - -t c b a d e) = 12 * t a b c d e
  linarith [p a b c d e, q a b c d e, q b a c d e, p a c b d e, p b c a d e]
lemma N_p5 {o : ℕ → F1} (n : ∀ i, Nice (o i)) {a b c d e : F1} (h0 : Nice a) (h1 : Nice b) (h2 : Nice c) (h3 : Nice d) (h4 : Nice e) (i j k l m) : ip 1 (p5 a b c d e) (p5 (o i) (o j) (o k) (o l) (o m)) = ip 1 a (o i)*ip 1 b (o j)*ip 1 c (o k)*ip 1 d (o l)*ip 1 e (o m) := by
  refine (N_pr (n5 h0 h1 h2 h3 h4) (n5 (n _) (n _) (n _) (n _) (n _))).trans ?_
  --> ⊢ ∏ i_1, ((ip 1) (![a, b, c, d, e] i_1)) (![o i, o j, o k, o l, o m] i_1) = …
  simp [Fin.prod_univ_five]
end Z
end

end
section
set_option maxHeartbeats 1000000
noncomputable section
open MeasureTheory Finset Real Filter Topology Asymptotics
namespace Z
def D0 (u : ℕ → FF) (f : FF) : Prop := (∃ C, ∀ k x, |u k x| ≤ C*Wt.wt x) ∧ ∀ x, Tendsto (u · x) atTop (𝓝 (f x))
structure Conv (u : ℕ → FF) (f : FF) : Prop where
  n : Nice f
  m : ∀ k, Nice (u k)
  a : D0 u f
  d : ∀ v, D0 (fun k => Dv v (u k)) (Dv v f)
variable {u u' : ℕ → FF} {f g : FF}
lemma D0.add (h : D0 u f) (k : D0 u' g) : D0 (fun k => u k+u' k) (f+g) := by
  obtain ⟨⟨C,a⟩,b⟩ := h; obtain ⟨⟨D,c⟩,d⟩ := k
  --> b : ∀ (x : X5), Tendsto (fun x_1 => u x_1 x) atTop (𝓝 (f x));  C : ℝ
  --> a : ∀ (k : ℕ) (x : X5), |u k x| ≤ C * wt x
  --> d : ∀ (x : X5), Tendsto (fun x_1 => u' x_1 x) atTop (𝓝 (g x));  D : ℝ
  --> c : ∀ (k : ℕ) (x : X5), |u' k x| ≤ D * wt x
  exact ⟨⟨C+D, fun k x => (abs_add_le _ _).trans (by linarith [a k x, c k x])⟩, fun x => (b x).add (d x)⟩
lemma D0.smul (h : D0 u f) (c : ℝ) : D0 (fun k => c•u k) (c•f) := by
  obtain ⟨⟨C,a⟩,b⟩ := h
  --> b : ∀ (x : X5), Tendsto (fun x_1 => u x_1 x) atTop (𝓝 (f x));  C : ℝ
  --> a : ∀ (k : ℕ) (x : X5), |u k x| ≤ C * wt x
  exact ⟨⟨|c| * C, fun k x => by simp only [Pi.smul_apply, smul_eq_mul, abs_mul, mul_assoc]; gcongr; apply a⟩, fun x => (b x).const_mul c⟩
lemma D0_mul (h : Dec g) (C : ℝ) (b : ∀ x, g x ≠ 0 → (∀ k, |u k x| ≤ C) ∧ Tendsto (u · x) atTop (𝓝 (f x))) : D0 (fun k => g*u k) (g*f) := by
  obtain ⟨D,d⟩ := isBigO_top.1 h.2
  --> D : ℝ;  d : ∀ (x : X5), ‖g x‖ ≤ D * ‖wt x‖
  refine ⟨⟨D * |C|, fun k x => ?_⟩, fun x => ?_⟩
  --> k : ℕ;  x : X5  ⊢ |(fun k => g * u k) k x| ≤ D * |C| * wt x
  · have := d x; rw [norm_eq_abs, norm_eq_abs, abs_of_pos (Wt.pos x)] at this
    --> this : |g x| ≤ D * wt x
    have : |g x| * |u k x| ≤ |g x| * |C| := by
      by_cases z : g x = 0
      --> z : g x = 0
      · simp [z]
      --> z : ¬g x = 0
      · exact mul_le_mul_of_nonneg_left (((b x z).1 k).trans (le_abs_self _)) (abs_nonneg _)
    simp only [Pi.mul_apply, abs_mul]; /-> ⊢ |g x| * |u k x| ≤ D * |C| * wt x -/ nlinarith [abs_nonneg C]
  --> x : X5  ⊢ Tendsto (fun x_1 => (fun k => g * u k) x_1 x) atTop (𝓝 ((g * f) x))
  · by_cases z : g x = 0
    --> z : g x = 0
    · simp [z]
    --> z : ¬g x = 0
    · exact (b x z).2.const_mul _
lemma D0_c (h : Dec g) : D0 (fun _ => g) g := by simpa using D0_mul (u := fun _ => 1) (f := 1) h 1 (by simp)
lemma D0.sw (h : D0 u f) (i j) : D0 (fun k => sw i j (u k)) (sw i j f) := by
  obtain ⟨⟨C,a⟩,b⟩ := h
  --> b : ∀ (x : X5), Tendsto (fun x_1 => u x_1 x) atTop (𝓝 (f x));  C : ℝ
  --> a : ∀ (k : ℕ) (x : X5), |u k x| ≤ C * wt x
  refine ⟨⟨C, fun k x => (a k _).trans_eq ?_⟩, fun x => b _⟩
  --> k : ℕ;  x : X5  ⊢ C * wt ((fun x => x ∘ ⇑(Equiv.swap i j)) x) = C * wt x
  rw [wt5, wt5]; congr 1; /-> ⊢ ∏ i_1, wt ((fun x => x ∘ ⇑(Equiv.swap i j)) x i_1) = ∏ i, wt (x i) -/ exact Equiv.prod_comp (Equiv.swap i j) fun i => Wt.wt (x i)
lemma Conv.c (h : Nice f) : Conv (fun _ => f) f := ⟨h, fun _ => h, D0_c h.dec, fun v => D0_c (h.dd v)⟩
lemma Conv.add (h : Conv u f) (k : Conv u' g) : Conv (fun k => u k+u' k) (f+g) := ⟨NS.add_mem h.n k.n, fun i => NS.add_mem (h.m i) (k.m i), h.a.add k.a, fun v => by simpa only [map_add] using (h.d v).add (k.d v)⟩
lemma Conv.smul (h : Conv u f) (c : ℝ) : Conv (fun k => c•u k) (c•f) := ⟨NS.smul_mem c h.n, fun i => NS.smul_mem c (h.m i), h.a.smul c, fun v => by simpa only [map_smul] using (h.d v).smul c⟩
lemma Conv.sub (h : Conv u f) (k : Conv u' g) : Conv (fun k => u k-u' k) (f-g) := by simpa [sub_eq_add_neg] using h.add (k.smul (-1))
lemma Dv_cl (h : Differentiable ℝ f) (L : X5 →L[ℝ] X5) (v) : Dv v (f ∘ L) = Dv (L v) f ∘ L := by
  ext x; rw [Function.comp_apply, Dv_eq h, Dv_eq (h.comp L.differentiable), fderiv_comp _ (h _) L.differentiableAt]; /-> x : X5  ⊢ (fderiv ℝ f (L x) ∘SL fderiv ℝ (⇑L) x) v = (fderiv ℝ f (L x)) (L v) -/ simp
def swL (i j : Fin 5) : X5 →L[ℝ] X5 := .pi fun k => .proj (Equiv.swap i j k)
lemma Dv_sw (h : Nice f) (i j v) : Dv v (sw i j f) = sw i j (Dv (swL i j v) f) := Dv_cl h.df (swL i j) v
lemma nice_sw (h : Nice f) (i j) : Nice (sw i j f) := by
  have p {g : FF} (h : Dec g) : sw i j g =O[⊤] (Wt.wt : FF) := by
    obtain ⟨C,c⟩ := ((D0_c h).sw i j).1
    --> C : ℝ;  c : ∀ (k : ℕ) (x : X5), |(fun k => (sw i j) g) k x| ≤ C * wt x
    exact isBigO_top.2 ⟨C, fun x => by simpa [abs_of_pos (Wt.pos x)] using c 0 x⟩
  exact ⟨h.s.comp (swL i j).contDiff, p h.dec, fun v => by rw [Dv_sw h]; /-> v : X5  ⊢ (sw i j) ((Dv ((swL i j) v)) f) =O[⊤] wt -/ exact p (h.dd _)⟩
lemma Conv.sw (h : Conv u f) (i j) : Conv (fun k => sw i j (u k)) (sw i j f) := ⟨nice_sw h.n i j, fun k => nice_sw (h.m k) i j, h.a.sw i j, fun v => by simp only [Dv_sw h.n, Dv_sw (h.m _)]; /-> ⊢ D0 (fun k => (Z.sw i j) ((Dv ((swL i j) v)) (u k))) ((Z.sw i j) ((Dv ((swL i j) v)) f)) -/ exact (h.d _).sw i j⟩
lemma Conv.As (h : Conv u f) : Conv (fun k => As (u k)) (As f) :=
  have h := h.sub (h.sw 3 4)
  ((((h.sub (h.sw 0 1)).sub (h.sw 1 2)).add ((h.sw 1 2).sw 0 1)).add ((h.sw 0 1).sw 1 2)).sub (((h.sw 0 1).sw 1 2).sw 0 1)
lemma D0.ip (h : D0 u f) (a : Dec f) (b : ∀ k, Dec (u k)) {w : FF} (p : Pot w) : Tendsto (fun k => ip w (u k) (u k)) atTop (𝓝 (ip w f f)) := by
  obtain ⟨⟨C,c⟩,t⟩ := h
  --> t : ∀ (x : X5), Tendsto (fun x_1 => u x_1 x) atTop (𝓝 (f x));  C : ℝ
  --> c : ∀ (k : ℕ) (x : X5), |u k x| ≤ C * wt x
  simp only [← (p.hi a a).2, ← (p.hi (b _) (b _)).2]
  --> ⊢ Tendsto (fun k => ∫ (x : X5), w x * (u k x * u k x)) atTop (𝓝 (∫ (x : X5), w x * (f x * f x)))
  refine tendsto_integral_of_dominated_convergence _ (fun k => (p.hi (b k) (b k)).1.1) ((Integrable.norm p).mul_const (C*C)) (fun k => .of_forall fun x => ?_) (.of_forall fun x => ((t x).mul (t x)).const_mul _)
  --> k : ℕ;  x : X5  ⊢ ‖w x * (u k x * u k x)‖ ≤ ‖w x * wt x‖ * (C * C)
  have w0 := Wt.pos x; have w1 := Wt.le x; have c := c k x
  --> w0 : 0 < wt x;  w1 : wt x ≤ 1;  c : |u k x| ≤ C * wt x
  have C0 : 0 ≤ C := by nlinarith [abs_nonneg (u k x)]
  have d : |u k x| ≤ C := by nlinarith
  simp only [norm_mul, norm_eq_abs, abs_of_pos w0]
  --> ⊢ |w x| * (|u k x| * |u k x|) ≤ |w x| * wt x * (C * C)
  calc _ ≤ |w x| * (C*Wt.wt x*C) := by gcongr
    _ = _ := by ring
lemma Conv.ip (h : Conv u f) {w : FF} (p : Pot w) : Tendsto (fun k => ip w (u k) (u k)) atTop (𝓝 (ip w f f)) := h.a.ip h.n.dec (fun k => (h.m k).dec) p
lemma Conv.H (h : Conv u f) : Tendsto (fun k => H5 (u k) (u k)) atTop (𝓝 (H5 f f)) := by
  simp only [H5, LinearMap.add_apply, LinearMap.smul_apply, LinearMap.sum_apply, LinearMap.compl₁₂_apply]
  --> ⊢ Tendsto (fun k => (1 / 2) • ∑ d, ((Z.ip 1) ((Dv (e5 d)) (u k))) ((Dv (e5 d)) (u k)) + ((Z.ip (coulomb nuclei)) (u k)) (u k)) atTop (𝓝 ((1 / 2) • ∑ d, ((Z.ip 1) ((Dv (e5 d)) f)) ((Dv (e5 d)) f) + ((Z.ip (coulomb nuclei)) f) f))
  exact ((tendsto_finset_sum _ fun c _ => (h.d _).ip (h.n.dd _) (fun k => (h.m k).dd _) pot1).const_smul _).add (h.ip pot_c)
lemma cs_nice {X : Type} [NormedAddCommGroup X] [NormedSpace ℝ X] [MeasureSpace X] [BorelSpace X] [Wt X] {f : X → ℝ} (s : ContDiff ℝ (⊤:ℕ∞) f) (c : HasCompactSupport f) : Nice f := by
  have p {g : X → ℝ} (s : Continuous g) (c : HasCompactSupport g) : g =O[⊤] (Wt.wt : X → ℝ) := by
    obtain ⟨C,h⟩ := (s.mul (Wt.ct.inv₀ fun x => (Wt.pos x).ne')).bounded_above_of_compact_support c.mul_right
    --> C : ℝ;  h : ∀ (x : X), ‖(g * wt⁻¹) x‖ ≤ C
    exact isBigO_top.2 ⟨C, fun x => (mul_inv_le_iff₀ (norm_pos_iff.2 (Wt.pos x).ne')).1 (by simpa using h x)⟩
  refine ⟨s, p s.continuous c, fun v => ?_⟩
  --> v : X  ⊢ (Dv v) f =O[⊤] wt
  rw [funext (Dv_eq (s.differentiable (by simp)) v)]
  --> ⊢ (fun x => (fderiv ℝ f x) v) =O[⊤] wt
  exact p ((s.continuous_fderiv (by simp)).clm_apply continuous_const) (c.fderiv_apply ℝ v)
def bmp : ContDiffBump (0:Space) := ⟨1,2,one_pos,one_lt_two⟩
instance : (volume : Measure X5).IsAddHaarMeasure := Measure.pi.isAddHaarMeasure _
instance : (volume : Measure X5).IsNegInvariant := Measure.pi.isNegInvariant _
def ch (s : ℝ) : FF := pr fun _ x => bmp (s•x)
lemma bmp_s (s : ℝ) : ContDiff ℝ (⊤:ℕ∞) fun x : Space => bmp (s•x) := bmp.contDiff.comp (contDiff_const_smul s)
lemma ch_n {s : ℝ} (h : 0 < s) : Nice (ch s) := nice_pr fun _ => cs_nice (bmp_s s) (bmp.hasCompactSupport.comp_smul h.ne')
lemma ch_ts {s : ℝ} (h : 0 < s) : tsupport (ch s) ⊆ Metric.closedBall 0 (2/s) := by
  refine closure_minimal (fun x z => ?_) Metric.isClosed_closedBall
  --> x : X5;  z : x ∈ Function.support (ch s)  ⊢ x ∈ Metric.closedBall 0 (2 / s)
  rw [mem_closedBall_zero_iff, pi_norm_le_iff_of_nonneg (by positivity)]
  --> ⊢ ∀ (i : Fin 5), ‖x i‖ ≤ 2 / s
  intro i; by_contra k; rw [not_le, div_lt_iff₀' h] at k
  --> i : Fin 5;  k : 2 < s * ‖x i‖  ⊢ False
  exact z (prod_eq_zero (f := fun i => bmp (s•x i)) (mem_univ i) (bmp.zero_of_le_dist (by simpa [bmp, norm_smul, abs_of_pos h] using k.le)))
lemma ch_one {s : ℝ} {x : X5} (h : ‖s•x‖ ≤ 1) : ch s x = 1 := show ∏ i, bmp (s•x i) = 1 from prod_eq_one fun i _ => bmp.one_of_mem_closedBall (mem_closedBall_zero_iff.2 ((norm_le_pi_norm (s•x) i).trans h))
lemma ts_cs {R} (h : tsupport f ⊆ Metric.closedBall 0 R) : HasCompactSupport f := (isCompact_closedBall _ _).of_isClosed_subset (isClosed_tsupport _) h
lemma ts_D (h : Nice f) (v) : tsupport (Dv v f) ⊆ tsupport f := by rw [funext (Dv_eq h.df v)]; /-> ⊢ (tsupport fun x => (fderiv ℝ f x) v) ⊆ tsupport f -/ exact tsupport_fderiv_apply_subset ℝ v
lemma cutoff (h : Nice f) : Conv (fun k => f*ch (1/(k+1))) f := by
  have s0 (k : ℕ) : (0:ℝ) < 1/(k+1) := by positivity
  have t := tendsto_one_div_add_atTop_nhds_zero_nat (𝕜 := ℝ)
  --> t : Tendsto (fun n => 1 / (↑n + 1)) atTop (𝓝 0)
  have e (s : ℝ) : ch s = ch 1 ∘ (s•ContinuousLinearMap.id ℝ X5) := by ext x; /-> x : X5  ⊢ ch s x = (ch 1 ∘ ⇑(s • ContinuousLinearMap.id ℝ X5)) x -/ simp [ch, pr]
  have p {g w : FF} (a : Dec g) (b : Dec w) (m : ℕ) : D0 (fun k => g*fun x => (1/(k+1:ℝ))^m*w ((1/(k+1:ℝ))•x)) (g*fun x => 0^m*w ((0:ℝ)•x)) := by
    obtain ⟨C,c⟩ := b.bd
    --> C : ℝ;  c : ∀ (x : X5), |w x| ≤ C
    refine D0_mul a C fun x _ => ⟨fun k => ?_, (t.pow m).mul ((b.1.tendsto _).comp (t.smul_const x))⟩
    --> x : X5;  x✝ : g x ≠ 0;  k : ℕ  ⊢ |(1 / (↑k + 1)) ^ m * w ((1 / (↑k + 1)) • x)| ≤ C
    rw [abs_mul, abs_pow, abs_of_pos (s0 k)]
    --> ⊢ (1 / (↑k + 1)) ^ m * |w ((1 / (↑k + 1)) • x)| ≤ C
    exact (mul_le_of_le_one_left (abs_nonneg _) (pow_le_one₀ (s0 k).le (div_le_one_of_le₀ (by simp) (by positivity)))).trans (c _)
  have n := ch_n one_pos
  --> n : Nice (ch 1)
  have q {g : FF} (a : Dec g) : D0 (fun k => g*ch (1/(k+1))) g := by
    convert p a n.dec 0 using 1
    --> ⊢ (fun k => g * ch (1 / (↑k + 1))) = fun k => g * fun x => (1 / (↑k + 1)) ^ 0 * ch 1 ((1 / (↑k + 1)) • x)
    · ext k x; rw [e]; /-> k : ℕ;  x : X5  ⊢ (g * ch 1 ∘ ⇑((1 / (↑k + 1)) • ContinuousLinearMap.id ℝ X5)) x = (g * …) x -/ simp
    --> ⊢ g = g * fun x => 0 ^ 0 * ch 1 (0 • x)
    · ext x; /-> x : X5  ⊢ g x = (g * fun x => 0 ^ 0 * ch 1 (0 • x)) x -/ simp [ch_one]
  refine ⟨h, fun k => cs_nice (h.s.mul (ch_n (s0 k)).s) (ts_cs (ch_ts (s0 k))).mul_left, q h.dec, fun v => ?_⟩
  --> v : X5  ⊢ D0 (fun k => (Dv v) (f * ch (1 / (↑k + 1)))) ((Dv v) f)
  convert (q (h.dd v)).add (p h.dec (n.dd v) 1) using 1
  --> ⊢ … = fun k => (Dv v) f * ch (1 / (↑k + 1)) + f * fun x => (1 / (↑k + 1)) ^ 1 * (Dv v) (ch 1) ((1 / (↑k + 1)) • x)
  · ext k x; rw [Dv_mul h.df (ch_n (s0 k)).df]; nth_rw 2 [e]; rw [Dv_cl n.df]; /-> k : ℕ;  x : X5  ⊢ ((Dv v) f * ch (1 / (↑k + 1)) + f * (Dv (((1 / (↑k + 1)) • ContinuousLinearMap.id ℝ X5) v)) (ch 1) ∘ ⇑((1 / (↑k + 1)) • ContinuousLinearMap.id ℝ X5)) x = ((Dv v) f * ch (1 / (↑k + 1)) + …) x -/ simp [Dv_eq n.df]
  --> ⊢ (Dv v) f = (Dv v) f + f * fun x => 0 ^ 1 * (Dv v) (ch 1) (0 • x)
  · ext x; /-> x : X5  ⊢ (Dv v) f x = ((Dv v) f + f * fun x => 0 ^ 1 * (Dv v) (ch 1) (0 • x)) x -/ simp
def exM : Submonoid C(X5,ℝ) where
  carrier := {f | ∃ l : X5 →L[ℝ] ℝ, ∀ x, f x = exp (l x)}
  one_mem' := ⟨0, by simp⟩
  mul_mem' := fun ⟨a,b⟩ ⟨c,d⟩ => ⟨a+c, fun x => by simp [b, d, exp_add]⟩
def cnv (q g : FF) : FF := convolution q g (ContinuousLinearMap.lsmul ℝ ℝ) volume
lemma cnv_hi {q : FF} (a : Continuous q) (b : Continuous g) (c : HasCompactSupport g) (x) : HI (fun t => q t*g (x-t)) (cnv q g x) := ⟨c.convolutionExists_right (ContinuousLinearMap.lsmul ℝ ℝ) a.locallyIntegrable b x, rfl⟩
lemma cnv_PS (b : Continuous g) (c : HasCompactSupport g) {s : ℝ} (s0 : 0 < s) {q : C(X5,ℝ)} (h : q ∈ Submodule.span ℝ (exM : Set C(X5,ℝ))) : ch s*cnv q g ∈ PS := by
  have H (q : C(X5,ℝ)) := cnv_hi q.continuous b c
  --> H : ∀ (q : C(X5, ℝ)) (x : X5), HI (fun t => q t * g (x - t)) (cnv (⇑q) g x)
  induction h using Submodule.span_induction with
  --> ⊢ ch s * cnv (⇑0) g ∈ PS
  | zero => simp [cnv]
  | add p q _ _ i j =>
    --> p : C(X5, ℝ);  hx✝ : p ∈ Submodule.span ℝ ↑exM;  i : ch s * cnv (⇑p) g ∈ PS
    --> j : ch s * cnv (⇑q) g ∈ PS  ⊢ ch s * cnv (⇑(p + q)) g ∈ PS
    convert PS.add_mem i j using 1; rw [← mul_add]; congr 1; ext x; /-> x : X5  ⊢ cnv (⇑(p + q)) g x = (cnv (⇑p) g + cnv (⇑q) g) x -/ exact (H _ x).uq ((H p x).add (H q x)) (by simp [add_mul])
  | smul r p _ i =>
    --> r : ℝ;  p : C(X5, ℝ);  hx✝ : p ∈ Submodule.span ℝ ↑exM;  i : ch s * cnv (⇑p) g ∈ PS
    --> ⊢ ch s * cnv (⇑(r • p)) g ∈ PS
    convert PS.smul_mem r i using 1; rw [← mul_smul_comm]; congr 1; ext x; /-> x : X5  ⊢ cnv (⇑(r • p)) g x = (r • cnv (⇑p) g) x -/ exact (H _ x).uq ((H p x).mul r) (by simp [mul_assoc])
  | mem q h =>
    --> h : q ∈ ↑exM
    obtain ⟨l,h⟩ := h
    --> l : X5 →L[ℝ] ℝ;  h : ∀ (x : X5), q x = rexp (l x)
    have m : pr (fun i y => bmp (s•y)*exp (l (Pi.single i y))) ∈ PS := Submodule.subset_span ⟨_, fun i => cs_nice ((bmp_s s).mul (l.contDiff.comp (ContinuousLinearMap.single ℝ (fun _ : Fin 5 => Space) i).contDiff).exp) (bmp.hasCompactSupport.comp_smul s0.ne').mul_right, rfl⟩
    convert PS.smul_mem (∫ t, exp (-l t)*g t) m using 1
    --> ⊢ ch s * cnv (⇑q) g = (∫ (t : X5), rexp (-l t) * g t) • pr fun i y => ↑bmp (s • y) * rexp (l (Pi.single i y))
    ext x
    --> x : X5  ⊢ (ch s * cnv (⇑q) g) x = ((∫ (t : X5), rexp (-l t) * g t) • …) x
    have e : cnv q g x = exp (l x)*∫ t, exp (-l t)*g t := by
      rw [cnv, convolution_lsmul_swap, ← integral_const_mul]; /-> ⊢ ∫ (t : X5), q (x - t) • g t = ∫ (a : X5), rexp (l x) * (rexp (-l a) * g a) -/ simp [h, sub_eq_add_neg, exp_add, mul_assoc]
    simp only [Pi.mul_apply, e, Pi.smul_apply, pr, ch, prod_mul_distrib, ← exp_sum, ← map_sum, univ_sum_single, smul_eq_mul]; /-> ⊢ (∏ x_1, ↑bmp (s • x x_1)) * (rexp (l x) * ∫ (t : X5), rexp (-l t) * g t) = (∫ (t : X5), rexp (-l t) * g t) * ((∏ x_1, ↑bmp (s • x x_1)) * rexp (l x)) -/ ring
lemma appr (s : ContDiff ℝ (⊤:ℕ∞) f) (c : HasCompactSupport f) : ∃ u, (∀ k, u k ∈ PS) ∧ Conv u f := by
  have n := cs_nice s c
  --> n : Nice f
  obtain ⟨R,R0,hR⟩ := c.isBounded.subset_closedBall_lt 0 0
  --> R : ℝ;  R0 : 0 < R;  hR : tsupport f ⊆ Metric.closedBall 0 R
  have t := tendsto_one_div_add_atTop_nhds_zero_nat (𝕜 := ℝ)
  --> t : Tendsto (fun n => 1 / (↑n + 1)) atTop (𝓝 0)
  have s0 (k : ℕ) : (0:ℝ) < 1/(k+1) := by positivity
  let ρ (k : ℕ) : ContDiffBump (0:X5) := ⟨1/(k+1)/2, 1/(k+1), by positivity, half_lt_self (s0 k)⟩
  have sep : (Algebra.adjoin ℝ (exM : Set C(X5,ℝ))).SeparatesPoints := fun x y h => by
    --> x y : X5;  h : x ≠ y  ⊢ ∃ f ∈ (fun f => ⇑f) '' ↑(Algebra.adjoin ℝ ↑exM), f x ≠ f y
    obtain ⟨l,h⟩ := SeparatingDual.exists_separating_of_ne (R := ℝ) h
    --> l : StrongDual ℝ X5;  h : l x ≠ l y
    exact ⟨_, ⟨⟨fun x => exp (l x), by fun_prop⟩, Algebra.subset_adjoin ⟨l, fun _ => rfl⟩, rfl⟩, by simpa using h⟩
  choose q qm qa using fun k => ContinuousMap.exists_mem_subalgebra_near_continuous_of_isCompact_of_separatesPoints sep ⟨(ρ k).normed volume, (ρ k).continuous_normed⟩ (isCompact_closedBall 0 (4*R)) (s0 k)
  --> q : ℕ → C(X5, ℝ);  qm : ∀ (k : ℕ), q k ∈ Algebra.adjoin ℝ ↑exM
  --> qa : ∀ (k : ℕ), ∀ x ∈ Metric.closedBall 0 (4 * R), ‖(q k) x - { toFun := (ρ k).normed volume, continuous_toFun := ⋯ } x‖ < 1 / (↑k + 1)
  have key {w g : FF} (a : Dec w) (b : Dec g) (tw : tsupport w ⊆ Metric.closedBall 0 (2*R)) (tg : tsupport g ⊆ Metric.closedBall 0 R) : D0 (fun k => w*cnv (q k) g) (w*g) := by
    obtain ⟨C,hC⟩ := b.bd
    --> C : ℝ;  hC : ∀ (x : X5), |g x| ≤ C
    refine D0_mul a ((∫ t, |g t|)+3*C) fun x z => ?_
    --> x : X5;  z : w x ≠ 0
    --> ⊢ (∀ (k : ℕ), |cnv (⇑(q k)) g x| ≤ (∫ (t : X5), |g t|) + 3 * C) ∧ Tendsto (fun x_1 => cnv (⇑(q x_1)) g x) atTop (𝓝 (g x))
    have x2 := mem_closedBall_zero_iff.1 (tw (subset_tsupport _ z))
    --> x2 : ‖x‖ ≤ 2 * R
    have d (k : ℕ) : ‖cnv (q k) g x-cnv ((ρ k).normed volume) g x‖ ≤ 1/(k+1)*∫ t, |g t| := by
      rw [← ((cnv_hi (q k).continuous b.1 (ts_cs tg) x).sub (cnv_hi (ρ k).continuous_normed b.1 (ts_cs tg) x)).2, ← integral_sub_left_eq_self (fun t => |g t|) volume x, ← integral_const_mul]
      --> ⊢ ‖∫ (x_1 : X5), (fun x_2 => (q k) x_2 * g (x - x_2) - (ρ k).normed volume x_2 * g (x - x_2)) x_1‖ ≤ ∫ (a : X5), 1 / (↑k + 1) * |g (x - a)|
      refine norm_integral_le_of_norm_le ((b.int.comp_sub_left x).abs.const_mul _) (.of_forall fun y => ?_)
      --> y : X5  ⊢ ‖(q k) y * g (x - y) - (ρ k).normed volume y * g (x - y)‖ ≤ 1 / (↑k + 1) * |g (x - y)|
      by_cases z : g (x-y) = 0
      --> z : g (x - y) = 0
      · simp [z]
      --> z : ¬g (x - y) = 0
      have y2 := mem_closedBall_zero_iff.1 (tg (subset_tsupport _ z))
      --> y2 : ‖x - y‖ ≤ R
      rw [← sub_mul, norm_mul]
      --> ⊢ ‖(q k) y - (ρ k).normed volume y‖ * ‖g (x - y)‖ ≤ 1 / (↑k + 1) * |g (x - y)|
      exact mul_le_mul_of_nonneg_right (qa k y (mem_closedBall_zero_iff.2 (by linarith [norm_le_insert x y]))).le (norm_nonneg _)
    constructor
    --> ⊢ ∀ (k : ℕ), |cnv (⇑(q k)) g x| ≤ (∫ (t : X5), |g t|) + 3 * C
    · intro k
      --> k : ℕ
      have e : |cnv ((ρ k).normed volume) g x-g x| ≤ 2*C := (ρ k).dist_normed_convolution_le b.1.aestronglyMeasurable fun y _ => (abs_sub _ _).trans (by linarith [hC x, hC y])
      have d := abs_le.1 ((d k).trans (mul_le_of_le_one_left (by positivity) (div_le_one_of_le₀ (by simp) (by positivity))))
      --> d : -∫ (t : X5), |g t| ≤ … ∧ cnv (⇑(q k)) g x - cnv ((ρ k).normed volume) g x ≤ ∫ (t : X5), |g t|
      have := hC x; rw [abs_le] at e this ⊢; /-> e : -(2 * C) ≤ cnv ((ρ k).normed volume) g x - g x ∧ cnv ((ρ k).normed volume) g x - g x ≤ 2 * C;  this : -C ≤ g x ∧ g x ≤ C  ⊢ -((∫ (t : X5), |g t|) + 3 * C) ≤ cnv (⇑(q k)) g x ∧ cnv (⇑(q k)) g x ≤ (∫ (t : X5), |g t|) + 3 * C -/ constructor <;> linarith
    --> ⊢ Tendsto (fun x_1 => cnv (⇑(q x_1)) g x) atTop (𝓝 (g x))
    · have e : Tendsto (fun k => cnv ((ρ k).normed volume) g x) atTop (𝓝 (g x)) := ContDiffBump.convolution_tendsto_right_of_continuous (φ := ρ) t b.1 x
      simpa using (squeeze_zero_norm d (by simpa using t.mul_const (∫ t, |g t|))).add e
  have i0 := inv_pos.2 R0
  --> i0 : 0 < R⁻¹
  have cn := ch_n i0
  --> cn : Nice (ch R⁻¹)
  have ct := ch_ts i0; rw [div_inv_eq_mul] at ct
  --> ct : tsupport (ch R⁻¹) ⊆ Metric.closedBall 0 (2 * R)
  have e : ch R⁻¹*f = f := by
    ext x; by_cases z : f x = 0
    --> x : X5;  z : f x = 0  ⊢ (ch R⁻¹ * f) x = f x
    · simp [z]
    --> x : X5;  z : ¬f x = 0  ⊢ (ch R⁻¹ * f) x = f x
    rw [Pi.mul_apply, ch_one, one_mul]; rw [norm_smul, norm_of_nonneg i0.le, inv_mul_le_one₀ R0]; /-> ⊢ ‖x‖ ≤ R -/ exact mem_closedBall_zero_iff.1 (hR (subset_tsupport _ z))
  have sm (k) : ContDiff ℝ (⊤:ℕ∞) (cnv (q k) f) := c.contDiff_convolution_right _ (q k).continuous.locallyIntegrable s
  have dq (k v) : Dv v (cnv (q k) f) = cnv (q k) (Dv v f) := by
    ext x
    --> x : X5  ⊢ (Dv v) (cnv (⇑(q k)) f) x = cnv (⇑(q k)) ((Dv v) f) x
    rw [Dv_eq ((sm k).differentiable (by simp)), funext (Dv_eq n.df v), cnv, (c.hasFDerivAt_convolution_right _ (q k).continuous.locallyIntegrable (s.of_le (by simp)) x).fderiv]
    --> ⊢ (MeasureTheory.convolution (⇑(q k)) (fderiv ℝ f) (ContinuousLinearMap.precompR X5 (ContinuousLinearMap.lsmul ℝ ℝ)) volume x) v = cnv (⇑(q k)) (fun x => (fderiv ℝ f x) v) x
    exact convolution_precompR_apply _ (q k).continuous.locallyIntegrable (c.fderiv ℝ) (s.continuous_fderiv (by simp)) _ _
  refine ⟨fun k => ch R⁻¹*cnv (q k) f, ?_, n, fun k => cs_nice (cn.s.mul (sm k)) (ts_cs ct).mul_right, by simpa only [e] using key cn.dec n.dec ct hR, fun v => ?_⟩
  --> ⊢ ∀ (k : ℕ), (fun k => ch R⁻¹ * cnv (⇑(q k)) f) k ∈ PS
  · refine fun k => cnv_PS s.continuous c i0 ?_
    --> k : ℕ  ⊢ q k ∈ Submodule.span ℝ ↑exM
    rw [← exM.closure_eq, ← Algebra.adjoin_eq_span]; /-> ⊢ q k ∈ Subalgebra.toSubmodule (Algebra.adjoin ℝ ↑exM) -/ exact qm k
  --> v : X5  ⊢ D0 (fun k => (Dv v) (ch R⁻¹ * cnv (⇑(q k)) f)) ((Dv v) f)
  · have := (key (cn.dd v) n.dec ((ts_D cn v).trans ct) hR).add (key cn.dec (n.dd v) ct ((ts_D n v).trans hR))
    --> this : D0 (fun k => (Dv v) (ch R⁻¹) * cnv (⇑(q k)) f + ch R⁻¹ * cnv (⇑(q k)) ((Dv v) f)) ((Dv v) (ch R⁻¹) * f + ch R⁻¹ * (Dv v) f)
    rw [← Dv_mul cn.df n.df, e] at this
    --> this : D0 (fun k => (Dv v) (ch R⁻¹) * cnv (⇑(q k)) f + ch R⁻¹ * cnv (⇑(q k)) ((Dv v) f)) ((Dv v) f)
    simpa only [Dv_mul cn.df ((sm _).differentiable (by simp)), dq] using this
end Z
end

end
section
set_option maxHeartbeats 1000000
noncomputable section
open MeasureTheory Finset Real Filter Topology Asymptotics
namespace Z
section
abbrev T5 := ℕ → ℕ → ℕ → ℕ → ℕ → ℝ
variable {N : ℕ} {ψ : T5}
structure AS (ψ : T5) : Prop where
  a : ∀ i j k l m, ψ i j k l m = -ψ j i k l m
  b : ∀ i j k l m, ψ i j k l m = -ψ i k j l m
  c : ∀ i j k l m, ψ i j k l m = -ψ i j k m l
lemma AS.d (h : AS ψ) (i j k l m) : ψ i j k l m = -ψ k j i l m := by rw [h.a, h.b, h.a j k]; /-> ⊢ - - -ψ k j i l m = -ψ k j i l m -/ simp
lemma AS.z (h : AS ψ) {i j k l m} (e : i = j ∨ j = k ∨ i = k ∨ l = m) : ψ i j k l m = 0 := by
  have := h.a i j k l m; have := h.b i j k l m; have := h.c i j k l m; have := h.d i j k l m
  --> this✝² : ψ i j k l m = -ψ j i k l m;  this✝¹ : ψ i j k l m = -ψ i k j l m
  --> this✝ : ψ i j k l m = -ψ i j k m l;  this : ψ i j k l m = -ψ k j i l m
  rcases e with rfl|rfl|rfl|rfl <;> linarith
def S3 (N : ℕ) (f : ℕ → ℕ → ℕ → ℝ) : ℝ := ∑ i ∈ range N, ∑ j ∈ range N, ∑ k ∈ range N, f i j k
def S4 (N : ℕ) (f : ℕ → ℕ → ℕ → ℕ → ℝ) : ℝ := ∑ i ∈ range N, S3 N (f i)
def S5 (N : ℕ) (f : T5) : ℝ := ∑ i ∈ range N, S4 N (f i)
lemma S4a (N f) : S4 N f = S4 N fun i j k l => f j i k l := sum_comm
lemma S4b (N f) : S4 N f = S4 N fun i j k l => f i k j l := sumc fun _ _ => sum_comm
lemma S4c (N f) : S4 N f = S4 N fun i j k l => f i j l k := sumc fun _ _ => sumc fun _ _ => sum_comm
lemma S5a (N f) : S5 N f = S5 N fun i j k l m => f j i k l m := sum_comm
lemma S5b (N f) : S5 N f = S5 N fun i j k l m => f i k j l m := sumc fun _ _ => S4a _ _
lemma S5c (N f) : S5 N f = S5 N fun i j k l m => f i j l k m := sumc fun _ _ => S4b _ _
lemma S5d (N f) : S5 N f = S5 N fun i j k l m => f i j k m l := sumc fun _ _ => S4c _ _
lemma S4_add (N) (f g : ℕ → ℕ → ℕ → ℕ → ℝ) : S4 N (fun i j k l => f i j k l+g i j k l) = S4 N f+S4 N g := by simp only [S4, S3, sum_add_distrib]
lemma S4_div (N) (f : ℕ → ℕ → ℕ → ℕ → ℝ) : S4 N (fun i j k l => f i j k l/2) = S4 N f/2 := by simp only [S4, S3, sum_div]
lemma S5_add (N) (f g : T5) : S5 N (fun i j k l m => f i j k l m+g i j k l m) = S5 N f+S5 N g := by simp only [S5, S4_add, sum_add_distrib]
lemma S3_le {f g} (h : ∀ i j k, f i j k ≤ g i j k) : S3 N f ≤ S3 N g := by unfold S3; gcongr; apply h
lemma S4_le {f g} (h : ∀ i j k l, f i j k l ≤ g i j k l) : S4 N f ≤ S4 N g := sum_le_sum fun _ _ => S3_le (h _)
lemma S4_eq {f g} (h : ∀ i j k l, f i j k l = g i j k l) : S4 N f = S4 N g := by congr; funext i j k l; /-> i j k l : ℕ  ⊢ f i j k l = g i j k l -/ apply h
lemma S5_eq {f g} (h : ∀ i j k l m, f i j k l m = g i j k l m) : S5 N f = S5 N g := sumc fun _ _ => S4_eq (h _)
lemma qneg {V : Type} [AddCommGroup V] [Module ℝ V] (B : BF V) {x y : V} (h : x = -y) : B x x = B y y := by simp [h]
def UU (N : ℕ) (F : ℕ → ℕ → ℕ → ℕ → BF V1) (ψ : T5) : ℝ := S4 N fun j k l m => F (min j 2) (min k 2) (min l 2) (min m 2) (ψ · j k l m) (ψ · j k l m)
def UD (N : ℕ) (F : ℕ → ℕ → ℕ → ℕ → BF V1) (ψ : T5) : ℝ := S4 N fun i j k m => F (min i 2) (min j 2) (min k 2) (min m 2) (ψ i j k · m) (ψ i j k · m)
def NN (N : ℕ) (ψ : T5) : ℝ := S5 N fun i j k l m => ψ i j k l m^2
def En (N : ℕ) (h : BF V1) (w : BF T2) (ψ : T5) : ℝ := 3*UU N (fun _ _ _ _ => h) ψ+2*UD N (fun _ _ _ _ => h) ψ+3*S3 N (fun k l m => w (ψ · · k l m) (ψ · · k l m))+6*S3 N (fun j k m => w (ψ · j k · m) (ψ · j k · m))+S3 N fun i j k => w (ψ i j k) (ψ i j k)
abbrev vl (a b : ℕ) : Prop := a ≠ b ∨ a = 2
lemma scal (h : AS ψ) (u d : T5) (E : ℝ) (k : ∀ a < 3, ∀ b < 3, ∀ c < 3, ∀ l < 3, ∀ m < 3, vl a b → vl a c → vl b c → vl l m → E ≤ u b c l m a+u a c l m b+u a b l m c+d a b c m l+d a b c l m) :
    E*NN N ψ ≤ 3*UU N (fun a b c e => bf N fun i j => if i = j then u a b c e (min i 2) else 0) ψ+2*UD N (fun a b c e => bf N fun i j => if i = j then d a b c e (min i 2) else 0) ψ := by
  let U : T5 := fun i j k l m => u (min j 2) (min k 2) (min l 2) (min m 2) (min i 2)*(ψ i j k l m*ψ i j k l m)
  let D : T5 := fun i j k l m => d (min i 2) (min j 2) (min k 2) (min m 2) (min l 2)*(ψ i j k l m*ψ i j k l m)
  have e1 := (S5a N U).trans ((S5b _ _).trans ((S5c _ _).trans (S5d _ _)))
  --> e1 : S5 N U = S5 N fun i j k l m => U m i j k l
  have e2 := S5d N D
  --> e2 : S5 N D = S5 N fun i j k l m => D i j k m l
  have e3 := S5a N U
  --> e3 : S5 N U = S5 N fun i j k l m => U j i k l m
  have e4 := e3.trans (S5b _ _)
  --> e4 : S5 N U = S5 N fun i j k l m => U k i j l m
  have : S5 N (fun i j k l m => E*ψ i j k l m^2) ≤ S5 N fun i j k l m => U i j k l m+U j i k l m+U k i j l m+D i j k l m+D i j k m l := sum_le_sum fun i _ => S4_le fun j k' l m => by
    --> i : ℕ;  x✝ : i ∈ range N;  j k' l m : ℕ
    --> ⊢ (fun i j k l m => E * ψ i j k l m ^ 2) i j k' l m ≤ (fun i j k l m => U i j k l m + U j i k l m + U k i j l m + D i j k l m + D i j k m l) i j k' l m
    simp only [U, D]; rw [h.a j i, h.a k' i, h.b i k', h.c i j k' m]
    by_cases z : i = j ∨ j = k' ∨ i = k' ∨ l = m
    --> z : i = j ∨ j = k' ∨ i = k' ∨ l = m  ⊢ (long)
    · simp [h.z z]
    --> z : ¬(i = j ∨ j = k' ∨ i = k' ∨ l = m)  ⊢ (long)
    have := mul_le_mul_of_nonneg_right (k (min i 2) (by omega) (min j 2) (by omega) (min k' 2) (by omega) (min l 2) (by omega) (min m 2) (by omega) (by unfold vl; omega) (by unfold vl; omega) (by unfold vl; omega) (by unfold vl; omega)) (sq_nonneg (ψ i j k' l m))
    --> this : E * ψ i j k' l m ^ 2 ≤ (u (min j 2) (min k' 2) (min l 2) (min m 2) (min i 2) + u (min i 2) (min k' 2) (min l 2) (min m 2) (min j 2) + u (min i 2) (min j 2) (min l 2) (min m 2) (min k' 2) + d (min i 2) (min j 2) (min k' 2) (min m 2) (min l 2) + d (min i 2) (min j 2) (min k' 2) (min l 2) (min m 2)) * ψ i j k' l m ^ 2
    --> ⊢ (long)
    linarith
  simp only [S5_add] at this
  --> this : … ≤ ((S5 N U + S5 N fun i j => U j i) + S5 N fun i j k => U k i j) + S5 N D + S5 N fun i j k l m => D i j k m l
  have a : S5 N (fun i j k l m => E*ψ i j k l m^2) = E*NN N ψ := by simp only [NN, S5, S4, S3, mul_sum]
  simp only [UU, UD, bf_dg]
  --> ⊢ E * NN N ψ ≤ (3 * S4 N fun j k l m => ∑ i ∈ range N, u (min j 2) (min k 2) (min l 2) (min m 2) (min i 2) * (ψ i j k l m * ψ i j k l m)) + 2 * S4 N fun i j k m => ∑ i_1 ∈ range N, d (min i 2) (min j 2) (min k 2) (min m 2) (min i_1 2) * (ψ i j k i_1 m * ψ i j k i_1 m)
  change _ ≤ 3*S5 N (fun j k l m i => U i j k l m)+2*S5 N (fun i j k m l => D i j k l m)
  --> ⊢ E * NN N ψ ≤ (3 * S5 N fun j k l m i => U i j k l m) + 2 * S5 N fun i j k m l => D i j k l m
  beta_reduce at e1 e4; linarith
lemma UU_val (h : AS ψ) (n2 : 2 ≤ N) (L : BF V1) : UU N (fun a b c d => if a+b = 1 ∧ c+d = 1 then L else 0) ψ = 4*L (ψ · 0 1 0 1) (ψ · 0 1 0 1) := by
  have k (f : T2) : ∑ i ∈ range N, ∑ j ∈ range N, (if min i 2+min j 2 = 1 then f i j else 0) = f 0 1+f 1 0 := by
    rw [sum_cut n2 fun i _ _ => sum_eq_zero fun j _ => if_neg (by omega), sumc fun i _ => sum_cut n2 fun j _ _ => if_neg (by omega)]
    --> ⊢ (∑ i ∈ range 2, ∑ i_1 ∈ range 2, if min i 2 + min i_1 2 = 1 then f i i_1 else 0) = f 0 1 + f 1 0
    simp [sum_range_succ]
  have (c : Prop) [Decidable c] (L : BF V1) (v) : (if c then L else 0) v v = if c then L v v else 0 := by split_ifs <;> simp
  simp only [UU, S4, S3, this, ite_and, sum_ite_irrel, sum_const_zero, k]
  --> ⊢ (((L fun x => ψ x 0 1 0 1) fun x => ψ x 0 1 0 1) + (L fun x => ψ x 0 1 1 0) fun x => ψ x 0 1 1 0) + (((L fun x => ψ x 1 0 0 1) fun x => ψ x 1 0 0 1) + (L fun x => ψ x 1 0 1 0) fun x => ψ x 1 0 1 0) = …
  have a (l m) := qneg L (x := (ψ · 1 0 l m)) (y := (ψ · 0 1 l m)) (funext fun _ => h.b ..)
  --> a : ∀ (l m : ℕ), ((L fun x => ψ x 1 0 l m) fun x => ψ x 1 0 l m) = (L fun x => ψ x 0 1 l m) fun x => ψ x 0 1 l m
  have b := qneg L (x := (ψ · 0 1 1 0)) (y := (ψ · 0 1 0 1)) (funext fun _ => h.c ..)
  --> b : ((L fun x => ψ x 0 1 1 0) fun x => ψ x 0 1 1 0) = (L fun x => ψ x 0 1 0 1) fun x => ψ x 0 1 0 1
  rw [a, a, b]; /-> ⊢ (… + …) + (((L fun x => ψ x 0 1 0 1) fun x => ψ x 0 1 0 1) + (L fun x => ψ x 0 1 0 1) fun x => ψ x 0 1 0 1) = 4 * (L fun x => ψ x 0 1 0 1) fun x => ψ x 0 1 0 1 -/ ring
lemma NN_val (h : AS ψ) (n2 : 2 ≤ N) : 12*dot N (ψ · 0 1 0 1) (ψ · 0 1 0 1) ≤ NN N ψ := by
  have a := scal (N := N) h (fun a b c d _ => if a+b = 1 ∧ c+d = 1 then -1 else 0) 0 (-1) fun a _ b _ c _ l _ m _ p q r _ => by
    --> a : ℕ;  x✝⁵ : a < 3;  b : ℕ;  x✝⁴ : b < 3;  c : ℕ;  x✝³ : c < 3;  l : ℕ;  x✝² : l < 3;  m : ℕ
    --> x✝¹ : m < 3;  p : vl a b;  q : vl a c;  r : vl b c;  x✝ : vl l m
    --> ⊢ -1 ≤ (((if b + c = 1 ∧ l + m = 1 then -1 else 0) + if a + c = 1 ∧ l + m = 1 then -1 else 0) + if a + b = 1 ∧ l + m = 1 then -1 else 0) + 0 a b c m l + 0 a b c l m
    unfold vl at p q r; simp only [Pi.zero_apply]; /-> p : a ≠ b ∨ a = 2;  q : a ≠ c ∨ a = 2;  r : b ≠ c ∨ b = 2  ⊢ -1 ≤ … + 0 + 0 -/ split_ifs <;> first | omega | norm_num
  --> a : -1 * NN N ψ ≤ 3 * UU N (fun a b c e => bf N fun i j => if i = j then if a + b = 1 ∧ c + e = 1 then -1 else 0 else 0) ψ + 2 * UD N (fun a b c e => bf N fun i j => if i = j then 0 a b c e (min i 2) else 0) ψ
  have b := UU_val h n2 (-dot N)
  --> b : UU N (fun a b c d => if a + b = 1 ∧ c + d = 1 then -dot N else 0) ψ = 4 * ((-dot N) fun x => ψ x 0 1 0 1) fun x => ψ x 0 1 0 1
  rw [show UD _ _ _ = 0 by simp [UD, S4, S3, bf_def], show UU _ _ _ = UU N (fun a b c d => if a+b = 1 ∧ c+d = 1 then -dot N else 0) ψ from S4_eq fun _ _ _ _ => by simp only [bf_dg]; split_ifs <;> simp [dot_def], b] at a
  --> a : -1 * NN N ψ ≤ 3 * (4 * ((-dot N) fun x => ψ x 0 1 0 1) fun x => ψ x 0 1 0 1) + 2 * 0
  simp only [LinearMap.neg_apply] at a; /-> a : -1 * NN N ψ ≤ 3 * (4 * -((dot N) fun x => ψ x 0 1 0 1) fun x => ψ x 0 1 0 1) + 2 * 0 -/ linarith
lemma F_val (h : AS ψ) (n2 : 2 ≤ N) (f : BF V1) (p : ∀ v, 0 ≤ f v v) : 12*f (ψ · 0 1 0 1) (ψ · 0 1 0 1) ≤ En N f 0 ψ := by
  have a := UU_val h n2 f
  --> a : UU N (fun a b c d => if a + b = 1 ∧ c + d = 1 then f else 0) ψ = 4 * (f fun x => ψ x 0 1 0 1) fun x => ψ x 0 1 0 1
  have b : UU N (fun a b c d => if a+b = 1 ∧ c+d = 1 then f else 0) ψ ≤ UU N (fun _ _ _ _ => f) ψ := S4_le fun _ _ _ _ => by beta_reduce; /-> ⊢ (((if min x✝³ 2 + min x✝² 2 = 1 ∧ min x✝¹ 2 + min x✝ 2 = 1 then f else 0) fun x => ψ x x✝³ x✝² x✝¹ x✝) fun x => ψ x x✝³ x✝² x✝¹ x✝) ≤ (f fun x => ψ x x✝³ x✝² x✝¹ x✝) fun x => ψ x x✝³ x✝² x✝¹ x✝ -/ split_ifs <;> simp [p]
  --> b : UU N (fun a b c d => if a + b = 1 ∧ c + d = 1 then f else 0) ψ ≤ UU N (fun x x_1 x_2 x_3 => f) ψ
  have c : S4 N (fun _ _ _ _ => 0) ≤ UD N (fun _ _ _ _ => f) ψ := S4_le fun _ _ _ _ => p _
  --> c : (S4 N fun x x_1 x_2 x_3 => 0) ≤ UD N (fun x x_1 x_2 x_3 => f) ψ
  simp [En, S4, S3] at c ⊢; /-> c : 0 ≤ UD N (fun x x_1 x_2 x_3 => f) ψ  ⊢ … ≤ 3 * UU N (fun x x_1 x_2 x_3 => f) ψ + 2 * UD N (fun x x_1 x_2 x_3 => f) ψ -/ linarith
def OK (s : Prop) (a b c : ℕ) (ξ : T2) : Prop := (s → ∀ i j, ξ i j = -ξ j i) ∧ (∀ i j, i < 2 → i = a ∨ i = b → ξ i j = 0) ∧ ∀ i j, j < 2 → j = c → ξ i j = 0
def Fs (F : ℕ → ℕ → BF V1) (l : ℕ) : BF V1 := (2⁻¹:ℝ)•(F 0 l+F 1 l)
lemma two_Fs (F) {ξ : T2} (h : ∀ i j, ξ i j = -ξ j i) : two N F ξ ξ = 2*∑ j ∈ range N, Fs F (min j 2) (ξ · j) (ξ · j) := by
  rw [two_def, mul_sum, ← sum_add_distrib]; refine sumc fun j _ => ?_
  --> j : ℕ;  x✝ : j < N
  --> ⊢ (((F 0 (min j 2)) fun x => ξ x j) fun x => ξ x j) + ((F 1 (min j 2)) (ξ j)) (ξ j) = 2 * …
  rw [qneg _ (x := ξ j) (y := (ξ · j)) (funext fun _ => h ..)]; simp [Fs]; /-> ⊢ (… + ((F 1 (min j 2)) fun x => ξ x j) fun x => ξ x j) = 2 * ((2⁻¹ * ((F 0 (min j 2)) fun x => ξ x j) fun x => ξ x j) + 2⁻¹ * ((F 1 (min j 2)) fun x => ξ x j) fun x => ξ x j) -/ ring
lemma five (A : AS ψ) (n2 : 2 ≤ N) (h L : BF V1) (w : BF T2) (uu ud dd : ℕ → ℕ → ℕ → ℕ → ℕ → BF V1) (u d : T5) (E : ℝ)
    (huu : ∀ a < 3, ∀ b < 3, ∀ c < 3, vl b c → Gd1 N w (OK True a a a) (uu a b c))
    (hdd : ∀ a < 3, ∀ b < 3, ∀ c < 3, Gd1 N w (OK True 2 2 2) (dd a b c))
    (hs : ∀ a < 3, ∀ b < 3, ∀ c < 3, ud a b c = ud b a c)
    (hud : ∀ a < 3, ∀ b < 3, ∀ c < 3, vl a b → (a = 2 ↔ b = 2) → Gd1 N w (OK False a b c) (ud a b c))
    (hW : ∀ b < 2, ∀ c < 3, GdW N w (OK False 2 b c) (ud 2 b c))
    (hu : ∀ a < 3, ∀ b < 3, ∀ c < 3, ∀ e < 3, vl a b → vl c e → ∀ v : V1, (∀ i < 2, i = a ∨ i = b → v i = 0) → ∑ i ∈ range N, u a b c e (min i 2)*(v i*v i)+(if a+b = 1 ∧ c+e = 1 then L else 0) v v ≤ (h+Fs (uu b c e) a+Fs (uu a c e) b+ud a b e 0 c+ud a b c 0 e) v v)
    (hd : ∀ a < 3, ∀ b < 3, ∀ c < 3, ∀ e < 3, vl a b → vl a c → vl b c → ∀ v : V1, (∀ i < 2, i = e → v i = 0) → ∑ i ∈ range N, d a b c e (min i 2)*(v i*v i) ≤ (h+Fs (dd a b c) e+ud b c e 1 a+ud a c e 1 b+ud a b e 1 c) v v)
    (k : ∀ a < 3, ∀ b < 3, ∀ c < 3, ∀ l < 3, ∀ m < 3, vl a b → vl a c → vl b c → vl l m → E ≤ u b c l m a+u a c l m b+u a b l m c+d a b c m l+d a b c l m) :
    E*NN N ψ+12*L (ψ · 0 1 0 1) (ψ · 0 1 0 1) ≤ En N h w ψ := by
  have m3 (i) : min i 2 < 3 := by omega
  have vv {i j} (h : i ≠ j) : vl (min i 2) (min j 2) := by unfold vl; /-> ⊢ min i 2 ≠ min j 2 ∨ min i 2 = 2 -/ omega
  have s := scal (N := N) A u d E k
  --> s : E * NN N ψ ≤ 3 * UU N (fun a b c e => bf N fun i j => if i = j then u a b c e (min i 2) else 0) ψ + 2 * UD N (fun a b c e => bf N fun i j => if i = j then d a b c e (min i 2) else 0) ψ
  have v := UU_val A n2 L
  --> v : UU N (fun a b c d => if a + b = 1 ∧ c + d = 1 then L else 0) ψ = 4 * (L fun x => ψ x 0 1 0 1) fun x => ψ x 0 1 0 1
  have a1 : UU N (fun a b c e => (bf N fun i j => if i = j then u a b c e (min i 2) else 0)+if a+b = 1 ∧ c+e = 1 then L else 0) ψ ≤ UU N (fun a b c e => h+Fs (uu b c e) a+Fs (uu a c e) b+ud a b e 0 c+ud a b c 0 e) ψ := S4_le fun j k l m => by
    --> j k l m : ℕ
    --> ⊢ ((((fun a b c e => (bf N fun i j => if i = j then u a b c e (min i 2) else 0) + if a + b = 1 ∧ c + e = 1 then L else 0) (min j 2) (min k 2) (min l 2) (min m 2)) fun x => ψ x j k l m) fun x => ψ x j k l m) ≤ (((fun a b c e => h + Fs (uu b c e) a + Fs (uu a c e) b + ud a b e 0 c + ud a b c 0 e) (min j 2) (min k 2) (min l 2) (min m 2)) fun x => ψ x j k l m) fun x => ψ x j k l m
    by_cases z : j = k ∨ l = m
    --> z : j = k ∨ l = m
    · rw [show (ψ · j k l m) = 0 from funext fun _ => A.z (by omega)]; /-> ⊢ (((fun a b c e => (bf N fun i j => if i = j then u a b c e (min i 2) else 0) + if a + b = 1 ∧ c + e = 1 then L else 0) (min j 2) (min k 2) (min l 2) (min m 2)) 0) 0 ≤ (((fun a b c e => h + Fs (uu b c e) a + Fs (uu a c e) b + ud a b e 0 c + ud a b c 0 e) (min j 2) (min k 2) (min l 2) (min m 2)) 0) 0 -/ simp only [map_zero, le_rfl]
    --> z : ¬(j = k ∨ l = m)
    beta_reduce; rw [LinearMap.add_apply, LinearMap.add_apply, bf_dg]
    exact hu _ (m3 _) _ (m3 _) _ (m3 _) _ (m3 _) (vv (by omega)) (vv (by omega)) _ fun i _ _ => A.z (by omega)
  have a2 : UD N (fun a b c e => bf N fun i j => if i = j then d a b c e (min i 2) else 0) ψ ≤ UD N (fun a b c e => h+Fs (dd a b c) e+ud b c e 1 a+ud a c e 1 b+ud a b e 1 c) ψ := S4_le fun i j k m => by
    --> i j k m : ℕ
    --> ⊢ ((((fun a b c e => bf N fun i j => if i = j then d a b c e (min i 2) else 0) (min i 2) (min j 2) (min k 2) (min m 2)) fun x => ψ i j k x m) fun x => ψ i j k x m) ≤ (((fun a b c e => h + Fs (dd a b c) e + ud b c e 1 a + ud a c e 1 b + ud a b e 1 c) (min i 2) (min j 2) (min k 2) (min m 2)) fun x => ψ i j k x m) fun x => ψ i j k x m
    by_cases z : i = j ∨ i = k ∨ j = k
    --> z : i = j ∨ i = k ∨ j = k
    · rw [show (ψ i j k · m) = 0 from funext fun _ => A.z (by omega)]; /-> ⊢ (((fun a b c e => bf N fun i j => if i = j then d a b c e (min i 2) else 0) (min i 2) (min j 2) (min k 2) (min m 2)) 0) 0 ≤ (((fun a b c e => h + Fs (dd a b c) e + ud b c e 1 a + ud a c e 1 b + ud a b e 1 c) (min i 2) (min j 2) (min k 2) (min m 2)) 0) 0 -/ simp only [map_zero, le_rfl]
    --> z : ¬(i = j ∨ i = k ∨ j = k)
    beta_reduce; rw [bf_dg]
    --> ⊢ ∑ i_1 ∈ range N, d (min i 2) (min j 2) (min k 2) (min m 2) (min i_1 2) * (ψ i j k i_1 m * ψ i j k i_1 m) ≤ ((h + Fs (dd (min i 2) (min j 2) (min k 2)) (min m 2) + ud (min j 2) (min k 2) (min m 2) 1 (min i 2) + ud (min i 2) (min k 2) (min m 2) 1 (min j 2) + ud (min i 2) (min j 2) (min m 2) 1 (min k 2)) fun x => ψ i j k x m) fun x => ψ i j k x m
    exact hd _ (m3 _) _ (m3 _) _ (m3 _) _ (m3 _) (vv (by omega)) (vv (by omega)) (vv (by omega)) _ fun i _ _ => A.z (by omega)
  have b1 : S3 N (fun k l m => 2*∑ j ∈ range N, Fs (uu (min k 2) (min l 2) (min m 2)) (min j 2) (ψ · j k l m) (ψ · j k l m)) ≤ S3 N (fun k l m => w (ψ · · k l m) (ψ · · k l m)) := S3_le fun k l m => by
    --> k l m : ℕ
    --> ⊢ (2 * ∑ j ∈ range N, ((Fs (uu (min k 2) (min l 2) (min m 2)) (min j 2)) fun x => ψ x j k l m) fun x => ψ x j k l m) ≤ (w fun x1 x2 => ψ x1 x2 k l m) fun x1 x2 => ψ x1 x2 k l m
    rw [← two_Fs (ξ := (ψ · · k l m)) _ fun _ _ => A.a ..]
    --> ⊢ (((two N (uu (min k 2) (min l 2) (min m 2))) fun x1 x2 => ψ x1 x2 k l m) fun x1 x2 => ψ x1 x2 k l m) ≤ …
    by_cases z : l = m
    --> z : l = m
    · rw [show (ψ · · k l m) = 0 from funext₂ fun _ _ => A.z (by omega)]; /-> ⊢ ((two N (uu (min k 2) (min l 2) (min m 2))) 0) 0 ≤ (w 0) 0 -/ simp
    --> z : ¬l = m
    exact huu _ (m3 _) _ (m3 _) _ (m3 _) (vv z) _ ⟨fun _ _ _ => A.a .., fun _ _ _ _ => A.z (by omega), fun _ _ _ _ => A.z (by omega)⟩
  have b2 : S3 N (fun i j k => 2*∑ m ∈ range N, Fs (dd (min i 2) (min j 2) (min k 2)) (min m 2) (ψ i j k · m) (ψ i j k · m)) ≤ S3 N (fun i j k => w (ψ i j k) (ψ i j k)) := S3_le fun i j k => by
    --> i j k : ℕ
    --> ⊢ (2 * ∑ m ∈ range N, ((Fs (dd (min i 2) (min j 2) (min k 2)) (min m 2)) fun x => ψ i j k x m) fun x => ψ i j k x m) ≤ (w (ψ i j k)) (ψ i j k)
    rw [← two_Fs (ξ := ψ i j k) _ fun _ _ => A.c ..]
    --> ⊢ ((two N (dd (min i 2) (min j 2) (min k 2))) (ψ i j k)) (ψ i j k) ≤ (w (ψ i j k)) (ψ i j k)
    exact hdd _ (m3 _) _ (m3 _) _ (m3 _) _ ⟨fun _ _ _ => A.c .., fun _ _ _ _ => by omega, fun _ _ _ _ => by omega⟩
  let sl (j k m) := w (ψ · j k · m) (ψ · j k · m)-two N (ud (min j 2) (min k 2) (min m 2)) (ψ · j k · m) (ψ · j k · m)
  have b3 : 0 ≤ S3 N sl := by
    rw [S3, sumc fun _ _ => sum_comm, sum_comm]; refine sum_nonneg fun m _ => ?_
    --> m : ℕ;  x✝ : m ∈ range N  ⊢ 0 ≤ ∑ x ∈ range N, ∑ x_1 ∈ range N, sl x x_1 m
    have sy (j k) : sl j k m = sl k j m := by
      have e : (ψ · j k · m) = -(ψ · k j · m) := funext₂ fun _ _ => A.b ..
      simp only [sl]; /-> ⊢ (((w fun x1 x2 => ψ x1 j k x2 m) fun x1 x2 => ψ x1 j k x2 m) - ((two N (ud (min j 2) (min k 2) (min m 2))) fun x1 x2 => ψ x1 j k x2 m) fun x1 x2 => ψ x1 j k x2 m) = ((w fun x1 x2 => ψ x1 k j x2 m) fun x1 x2 => ψ x1 k j x2 m) - ((two N (ud (min k 2) (min j 2) (min m 2))) fun x1 x2 => ψ x1 k j x2 m) fun x1 x2 => ψ x1 k j x2 m -/ rw [qneg _ e, qneg _ e, hs _ (m3 _) _ (m3 _) _ (m3 _)]
    have p (j k) (o : j < 2 ↔ k < 2) : 0 ≤ sl j k m := by
      refine sub_nonneg.2 ?_
      --> ⊢ (((two N (ud (min j 2) (min k 2) (min m 2))) fun x1 x2 => ψ x1 j k x2 m) fun x1 x2 => ψ x1 j k x2 m) ≤ (w fun x1 x2 => ψ x1 j k x2 m) fun x1 x2 => ψ x1 j k x2 m
      by_cases z : j = k
      --> z : j = k
      · rw [show (ψ · j k · m) = 0 from funext₂ fun _ _ => A.z (by omega)]; /-> ⊢ ((two N (ud (min j 2) (min k 2) (min m 2))) 0) 0 ≤ (w 0) 0 -/ simp
      --> z : ¬j = k
      exact hud _ (m3 _) _ (m3 _) _ (m3 _) (vv z) (by omega) _ ⟨False.elim, fun _ _ _ _ => A.z (by omega), fun _ _ _ _ => A.z (by omega)⟩
    have q : 0 ≤ ∑ k ∈ range 2, ∑ j ∈ Ico 2 N, sl j k m := sum_nonneg fun k o => by
      --> k : ℕ;  o : k ∈ range 2  ⊢ 0 ≤ ∑ j ∈ Ico 2 N, sl j k m
      rw [mem_range] at o
      --> o : k < 2
      refine (hW (min k 2) (by omega) _ (m3 m) (fun j => (ψ · j k · m)) (fun _ _ => ⟨False.elim, fun _ _ _ _ => A.z (by omega), fun _ _ _ _ => A.z (by omega)⟩) fun _ _ => funext fun _ => A.a ..).trans_eq (sum_congr rfl fun j o => ?_)
      --> j : ℕ;  o : j ∈ Ico 2 N
      --> ⊢ (((w fun x1 x2 => ψ x1 j k x2 m) fun x1 x2 => ψ x1 j k x2 m) - ((two N (ud 2 (min k 2) (min m 2))) fun x1 x2 => ψ x1 j k x2 m) fun x1 x2 => ψ x1 j k x2 m) = sl j k m
      simp only [sl, min_eq_right (mem_Ico.1 o).1]
    simp only [← sum_range_add_sum_Ico _ n2, sum_add_distrib]
    --> ⊢ 0 ≤ ∑ x ∈ range 2, ∑ x_1 ∈ range 2, sl x x_1 m + ∑ x ∈ range 2, ∑ x_1 ∈ Ico 2 N, sl x x_1 m + (∑ x ∈ Ico 2 N, ∑ x_1 ∈ range 2, sl x x_1 m + ∑ x ∈ Ico 2 N, ∑ x_1 ∈ Ico 2 N, sl x x_1 m)
    refine add_nonneg (add_nonneg ?_ ?_) (add_nonneg ?_ ?_)
    --> ⊢ 0 ≤ ∑ x ∈ range 2, ∑ x_1 ∈ range 2, sl x x_1 m
    all_goals first | exact q.trans_eq sum_comm | exact q.trans_eq (sum_congr rfl fun _ _ => sum_congr rfl fun _ _ => sy _ _) | exact sum_nonneg fun j a => sum_nonneg fun k b => p _ _ (by simp only [mem_range, mem_Ico] at a b; omega)
  let f1 (j k l m) := Fs (uu (min k 2) (min l 2) (min m 2)) (min j 2) (ψ · j k l m) (ψ · j k l m)
  let f2 (j k l m) := ud (min j 2) (min k 2) (min m 2) 0 (min l 2) (ψ · j k l m) (ψ · j k l m)
  let f3 (i j k m) := ud (min j 2) (min k 2) (min m 2) 1 (min i 2) (ψ i j k · m) (ψ i j k · m)
  have c1 := (S4a N f1).trans ((S4b _ _).trans (S4c _ _))
  --> c1 : S4 N f1 = S4 N fun i j k l => f1 l i j k
  have c2 := S4c N f2
  --> c2 : S4 N f2 = S4 N fun i j k l => f2 i j l k
  have c3 := (S4a N f3).trans ((S4b _ _).trans (S4c _ _))
  --> c3 : S4 N f3 = S4 N fun i j k l => f3 l i j k
  have d1 : S4 N f1 = UU N (fun a b c e => Fs (uu a c e) b) ψ := (S4a _ _).trans (S4_eq fun _ _ _ _ => qneg _ (funext fun _ => A.b ..))
  have d2 : S4 N f2 = UU N (fun a b c e => ud a b c 0 e) ψ := (S4c _ _).trans (S4_eq fun _ _ _ _ => qneg _ (funext fun _ => A.c ..))
  have d3 : S4 N f3 = UD N (fun a b c e => ud a c e 1 b) ψ := (S4a _ _).trans (S4_eq fun _ _ _ _ => qneg _ (funext fun _ => A.a ..))
  have d4 : UD N (fun a b c e => ud a c e 1 b) ψ = UD N (fun a b c e => ud a b e 1 c) ψ := (S4b _ _).trans (S4_eq fun _ _ _ _ => qneg _ (funext fun _ => A.b ..))
  simp only [En, UU, UD, S4, S3, f1, f2, f3, sl, two_def, LinearMap.add_apply, sum_add_distrib, sum_sub_distrib, ← mul_sum] at s v a1 a2 b1 b2 b3 c1 c2 c3 d1 d2 d3 d4 ⊢
  --> v : (∑ i ∈ range N, ∑ x ∈ range N, ∑ x_1 ∈ range N, ∑ x_2 ∈ range N, ((if min i 2 + min x 2 = 1 ∧ min x_1 2 + min x_2 2 = 1 then L else 0) fun x_3 => ψ x_3 i x x_1 x_2) fun x_3 => ψ x_3 i x x_1 x_2) = …
  --> b1 : (2 * ∑ i ∈ range N, ∑ i_1 ∈ range N, ∑ i_2 ∈ range N, ∑ j ∈ range N, ((Fs (uu (min i 2) (min i_1 2) (min i_2 2)) (min j 2)) fun x => ψ x j i i_1 i_2) fun x => ψ x j i i_1 i_2) ≤ ∑ x ∈ range N, ∑ x_1 ∈ range N, ∑ x_2 ∈ range N, (w fun x1 x2 => ψ x1 x2 x x_1 x_2) fun x1 x2 => ψ x1 x2 x x_1 x_2
  --> b2 : (2 * ∑ i ∈ range N, ∑ i_1 ∈ range N, ∑ i_2 ∈ range N, ∑ m ∈ range N, ((Fs (dd (min i 2) (min i_1 2) (min i_2 2)) (min m 2)) fun x => ψ i i_1 i_2 x m) fun x => ψ i i_1 i_2 x m) ≤ ∑ x ∈ range N, ∑ x_1 ∈ range N, ∑ x_2 ∈ range N, (w (ψ x x_1 x_2)) (ψ x x_1 x_2)
  --> c1 : (∑ i ∈ range N, ∑ x ∈ range N, ∑ x_1 ∈ range N, ∑ x_2 ∈ range N, ((Fs (uu (min x 2) (min x_1 2) (min x_2 2)) (min i 2)) fun x_3 => ψ x_3 i x x_1 x_2) fun x_3 => ψ x_3 i x x_1 x_2) = ∑ i ∈ range N, ∑ x ∈ range N, ∑ x_1 ∈ range N, ∑ x_2 ∈ range N, ((Fs (uu (min i 2) (min x 2) (min x_1 2)) (min x_2 2)) fun x_3 => ψ x_3 x_2 i x x_1) fun x_3 => ψ x_3 x_2 i x x_1
  --> c2 : (∑ i ∈ range N, ∑ x ∈ range N, ∑ x_1 ∈ range N, ∑ x_2 ∈ range N, ((ud (min i 2) (min x 2) (min x_2 2) 0 (min x_1 2)) fun x_3 => ψ x_3 i x x_1 x_2) fun x_3 => ψ x_3 i x x_1 x_2) = ∑ i ∈ range N, ∑ x ∈ range N, ∑ x_1 ∈ range N, ∑ x_2 ∈ range N, ((ud (min i 2) (min x 2) (min x_1 2) 0 (min x_2 2)) fun x_3 => ψ x_3 i x x_2 x_1) fun x_3 => ψ x_3 i x x_2 x_1
  --> c3 : (∑ i ∈ range N, ∑ x ∈ range N, ∑ x_1 ∈ range N, ∑ x_2 ∈ range N, ((ud (min x 2) (min x_1 2) (min x_2 2) 1 (min i 2)) fun x_3 => ψ i x x_1 x_3 x_2) fun x_3 => ψ i x x_1 x_3 x_2) = ∑ i ∈ range N, ∑ x ∈ range N, ∑ x_1 ∈ range N, ∑ x_2 ∈ range N, ((ud (min i 2) (min x 2) (min x_1 2) 1 (min x_2 2)) fun x_3 => ψ x_2 i x x_3 x_1) fun x_3 => ψ x_2 i x x_3 x_1
  --> d1 : (∑ i ∈ range N, ∑ x ∈ range N, ∑ x_1 ∈ range N, ∑ x_2 ∈ range N, ((Fs (uu (min x 2) (min x_1 2) (min x_2 2)) (min i 2)) fun x_3 => ψ x_3 i x x_1 x_2) fun x_3 => ψ x_3 i x x_1 x_2) = ∑ i ∈ range N, ∑ x ∈ range N, ∑ x_1 ∈ range N, ∑ x_2 ∈ range N, ((Fs (uu (min i 2) (min x_1 2) (min x_2 2)) (min x 2)) fun x_3 => ψ x_3 i x x_1 x_2) fun x_3 => ψ x_3 i x x_1 x_2
  --> d2 : (∑ i ∈ range N, ∑ x ∈ range N, ∑ x_1 ∈ range N, ∑ x_2 ∈ range N, ((ud (min i 2) (min x 2) (min x_2 2) 0 (min x_1 2)) fun x_3 => ψ x_3 i x x_1 x_2) fun x_3 => ψ x_3 i x x_1 x_2) = ∑ i ∈ range N, ∑ x ∈ range N, ∑ x_1 ∈ range N, ∑ x_2 ∈ range N, ((ud (min i 2) (min x 2) (min x_1 2) 0 (min x_2 2)) fun x_3 => ψ x_3 i x x_1 x_2) fun x_3 => ψ x_3 i x x_1 x_2
  --> d3 : (∑ i ∈ range N, ∑ x ∈ range N, ∑ x_1 ∈ range N, ∑ x_2 ∈ range N, ((ud (min x 2) (min x_1 2) (min x_2 2) 1 (min i 2)) fun x_3 => ψ i x x_1 x_3 x_2) fun x_3 => ψ i x x_1 x_3 x_2) = ∑ i ∈ range N, ∑ x ∈ range N, ∑ x_1 ∈ range N, ∑ x_2 ∈ range N, ((ud (min i 2) (min x_1 2) (min x_2 2) 1 (min x 2)) fun x_3 => ψ i x x_1 x_3 x_2) fun x_3 => ψ i x x_1 x_3 x_2
  --> d4 : (∑ i ∈ range N, ∑ x ∈ range N, ∑ x_1 ∈ range N, ∑ x_2 ∈ range N, ((ud (min i 2) (min x_1 2) (min x_2 2) 1 (min x 2)) fun x_3 => ψ i x x_1 x_3 x_2) fun x_3 => ψ i x x_1 x_3 x_2) = ∑ i ∈ range N, ∑ x ∈ range N, ∑ x_1 ∈ range N, ∑ x_2 ∈ range N, ((ud (min i 2) (min x 2) (min x_2 2) 1 (min x_1 2)) fun x_3 => ψ i x x_1 x_3 x_2) fun x_3 => ψ i x x_1 x_3 x_2
  --> ⊢ (long)
  linarith
end
end Z
end

end
section
set_option maxHeartbeats 1000000
noncomputable section
open MeasureTheory Finset Real Filter Topology Asymptotics
namespace Z
variable {n N : ℕ} {e : ℕ → F1}
lemma gsch (o : ON n e) (ne : ∀ i, Nice (e i)) (s : Finset F1) (h : ∀ f ∈ s, Nice f) : ∃ N e', n ≤ N ∧ ON N e' ∧ (∀ i, Nice (e' i)) ∧ (∀ i < n, e' i = e i) ∧ ∀ f ∈ s, ∃ c, f = lc N e' c := by
  classical
  induction s using Finset.induction with
  --> h : ∀ f ∈ ∅, Nice f
  --> ⊢ ∃ N e', n ≤ N ∧ ON N e' ∧ (∀ (i : ℕ), Nice (e' i)) ∧ (∀ i < n, e' i = e i) ∧ ∀ f ∈ ∅, ∃ c, f = (lc N e') c
  | empty => exact ⟨n,e,le_rfl,o,ne,by simp⟩
  | insert f s _ ih =>
    --> f : Space → ℝ;  a✝ : f ∉ s
    --> ih : (∀ f ∈ s, Nice f) → ∃ N e', n ≤ N ∧ ON N e' ∧ (∀ (i : ℕ), Nice (e' i)) ∧ (∀ i < n, e' i = e i) ∧ ∀ f ∈ s, ∃ c, f = (lc N e') c
    --> h : ∀ f_1 ∈ insert f s, Nice f_1
    --> ⊢ ∃ N e', n ≤ N ∧ ON N e' ∧ (∀ (i : ℕ), Nice (e' i)) ∧ (∀ i < n, e' i = e i) ∧ ∀ f_1 ∈ insert f s, ∃ c, f_1 = (lc N e') c
    obtain ⟨N,d,l,p,nd,ag,sp⟩ := ih fun f a => h f (mem_insert_of_mem a)
    --> N : ℕ;  d : ℕ → Space → ℝ;  l : n ≤ N;  p : ON N d;  nd : ∀ (i : ℕ), Nice (d i)
    --> ag : ∀ i < n, d i = e i;  sp : ∀ f ∈ s, ∃ c, f = (lc N d) c
    obtain ⟨y,ey⟩ : ∃ y, y = f-lc N d (fun i => ip 1 (d i) f) := ⟨_,rfl⟩
    have ny : Nice y := ey ▸ NS.sub_mem (h f (by simp)) (lc_mem NS p.1 _)
    have oy (i) (a : i < N) : ip 1 (d i) y = 0 := by rw [ey, map_sub, p.co _ a, sub_self]
    rcases ny.dec.nn.eq_or_lt with z|z
    --> z : 0 = ((ip 1) y) y
    · refine ⟨N,d,l,p,nd,ag, (forall_mem_insert _ _ _).2 ⟨⟨_, sub_eq_zero.1 (ey.symm.trans ?_)⟩, sp⟩⟩
      --> ⊢ y = 0
      have H := ny.dec.hi ny.dec
      --> H : HI (fun x => y x * y x) (((ip 1) y) y)
      have := ((ny.dec.1.mul ny.dec.1).ae_eq_iff_eq volume continuous_zero).1 ((integral_eq_zero_iff_of_nonneg (fun x => mul_self_nonneg (y x)) H.1).1 (H.2.trans z.symm))
      --> this : y * y = 0
      ext x; /-> x : Space  ⊢ y x = 0 x -/ simpa using congrFun this x
    --> z : 0 < ((ip 1) y) y
    obtain ⟨r,r0,r2⟩ : ∃ r : ℝ, r ≠ 0 ∧ ip 1 y y = r*r := ⟨_, (sqrt_pos.2 z).ne', (mul_self_sqrt z.le).symm⟩
    let d' i := if i < N then d i else r⁻¹•y
    have n' (i) : Nice (d' i) := by unfold d'; split_ifs; /-> h✝ : i < N  ⊢ Nice (d i) -/ exacts [nd i, NS.smul_mem _ ny]
    have L (c : V1) (t : ℝ) : lc (N+1) d' (fun i => if i < N then c i else t*r) = lc N d c+t•y := by
      rw [lc_def, sum_range_succ, lc_def]; congr 1
      --> ⊢ ∑ x ∈ range N, (if x < N then c x else t * r) • d' x = ∑ i ∈ range N, c i • d i
      · exact sum_congr rfl fun i h => by simp [d', mem_range.1 h]
      --> ⊢ (if N < N then c N else t * r) • d' N = t • y
      · simp [d', smul_smul, r0]
    refine ⟨N+1,d',by omega,⟨fun i _ => n' i, fun i a j b => ?_⟩,n',fun i a => by simp [d', a.trans_le l, ag i a], (forall_mem_insert _ _ _).2 ⟨⟨_, Eq.trans (by simp [ey]) (L (fun i => ip 1 (d i) f) 1).symm⟩, fun g a => ?_⟩⟩
    --> i : ℕ;  a : i < N + 1;  j : ℕ;  b : j < N + 1  ⊢ ((ip 1) (d' i)) (d' j) = if i = j then 1 else 0
    · by_cases u : i < N <;> by_cases v : j < N
      --> u : i < N;  v : j < N
      · simp [d', u, v, p.2]
      --> u : i < N;  v : ¬j < N
      · simp [d', u, v, oy]; /-> ⊢ ¬i = j -/ omega
      --> u : ¬i < N;  v : j < N
      · simp [d', u, v, ip_comm 1 y, oy]; omega
      --> u : ¬i < N;  v : ¬j < N
      · obtain rfl : i = j := by omega
        --> ⊢ ((ip 1) (d' i)) (d' i) = if i = i then 1 else 0
        simp [d', u, r2, r0]
    --> g : Space → ℝ;  a : g ∈ s  ⊢ ∃ c, g = (lc (N + 1) d') c
    · obtain ⟨c,rfl⟩ := sp g a; /-> c : ℕ → ℝ;  a : (lc N d) c ∈ s  ⊢ ∃ c_1, (lc N d) c = (lc (N + 1) d') c_1 -/ exact ⟨_, Eq.trans (by simp) (L c 0).symm⟩
def fn5 (N : ℕ) (e : ℕ → F1) : T5 →ₗ[ℝ] FF := ⟨⟨fun t => ∑ i ∈ range N, ∑ j ∈ range N, ∑ k ∈ range N, ∑ l ∈ range N, ∑ m ∈ range N, t i j k l m•p5 (e i) (e j) (e k) (e l) (e m), by simp [add_smul, sum_add_distrib]⟩, by simp [smul_sum, mul_smul]⟩
lemma fn5_L (L : FF →ₗ[ℝ] ℝ) (t) : L (fn5 N e t) = S5 N fun i j k l m => t i j k l m*L (p5 (e i) (e j) (e k) (e l) (e m)) := by simp [fn5, S5, S4, S3]
lemma fn5_ap (t x) : fn5 N e t x = S5 N fun i j k l m => t i j k l m*p5 (e i) (e j) (e k) (e l) (e m) x := fn5_L (.proj x) t
lemma w1 (t : T5) : S5 N t = S5 N fun a b c d e => t b a c d e := sum_comm
lemma w2 (t : T5) : S5 N t = S5 N fun a b c d e => t a c b d e := sumc fun _ _ => sum_comm
lemma w3 (t : T5) : S5 N t = S5 N fun a b c d e => t a b d c e := sumc fun _ _ => sumc fun _ _ => sum_comm
lemma w4 (t : T5) : S5 N t = S5 N fun a b c d e => t a b c e d := sumc fun _ _ => sumc fun _ _ => sumc fun _ _ => sum_comm
lemma S5cg {s t : T5} (h : ∀ a < N, ∀ b < N, ∀ c < N, ∀ d < N, ∀ e < N, s a b c d e = t a b c d e) : S5 N s = S5 N t := sumc fun _ a => sumc fun _ b => sumc fun _ c => sumc fun _ d => sumc fun _ e => h _ a _ b _ c _ d _ e
lemma PS_fin {u} (h : u ∈ PS) : ∃ s : Finset F1, (∀ f ∈ s, Nice f) ∧ ∀ N e, (∀ f ∈ s, ∃ c, f = lc N e c) → u ∈ LinearMap.range (fn5 N e) := by
  classical
  induction h using Submodule.span_induction with
  --> ⊢ ∃ s, (∀ f ∈ s, Nice f) ∧ ∀ (N : ℕ) (e : ℕ → Space → ℝ), (∀ f ∈ s, ∃ c, f = (lc N e) c) → 0 ∈ (fn5 N e).range
  | zero => exact ⟨∅, by simp⟩
  | add p q _ _ i j =>
    --> p q : X5 → ℝ;  hx✝ : p ∈ Submodule.span ℝ {u | ∃ f, (∀ (i : Fin 5), Nice (f i)) ∧ u = pr f}
    --> hy✝ : q ∈ Submodule.span ℝ {u | ∃ f, (∀ (i : Fin 5), Nice (f i)) ∧ u = pr f}
    --> i : ∃ s, (∀ f ∈ s, Nice f) ∧ ∀ (N : ℕ) (e : ℕ → Space → ℝ), (∀ f ∈ s, ∃ c, f = (lc N e) c) → p ∈ (fn5 N e).range
    --> j : ∃ s, (∀ f ∈ s, Nice f) ∧ ∀ (N : ℕ) (e : ℕ → Space → ℝ), (∀ f ∈ s, ∃ c, f = (lc N e) c) → q ∈ (fn5 N e).range
    --> ⊢ ∃ s, (∀ f ∈ s, Nice f) ∧ ∀ (N : ℕ) (e : ℕ → Space → ℝ), (∀ f ∈ s, ∃ c, f = (lc N e) c) → p + q ∈ (fn5 N e).range
    obtain ⟨s,a,b⟩ := i; obtain ⟨t,c,d⟩ := j
    --> s : Finset (Space → ℝ);  a : ∀ f ∈ s, Nice f
    --> b : ∀ (N : ℕ) (e : ℕ → Space → ℝ), (∀ f ∈ s, ∃ c, f = (lc N e) c) → p ∈ (fn5 N e).range
    --> t : Finset (Space → ℝ);  c : ∀ f ∈ t, Nice f
    --> d : ∀ (N : ℕ) (e : ℕ → Space → ℝ), (∀ f ∈ t, ∃ c, f = (lc N e) c) → q ∈ (fn5 N e).range
    exact ⟨s∪t, forall_mem_union.2 ⟨a,c⟩, fun N e h => add_mem (b N e (forall_mem_union.1 h).1) (d N e (forall_mem_union.1 h).2)⟩
  --> r : ℝ;  p : X5 → ℝ;  hx✝ : p ∈ Submodule.span ℝ {u | ∃ f, (∀ (i : Fin 5), Nice (f i)) ∧ u = pr f}
  --> i : ∃ s, (∀ f ∈ s, Nice f) ∧ ∀ (N : ℕ) (e : ℕ → Space → ℝ), (∀ f ∈ s, ∃ c, f = (lc N e) c) → p ∈ (fn5 N e).range
  --> ⊢ ∃ s, (∀ f ∈ s, Nice f) ∧ ∀ (N : ℕ) (e : ℕ → Space → ℝ), (∀ f ∈ s, ∃ c, f = (lc N e) c) → r • p ∈ (fn5 N e).range
  | smul r p _ i => obtain ⟨s,a,b⟩ := i; /-> s : Finset (Space → ℝ);  a : ∀ f ∈ s, Nice f;  b : ∀ (N : ℕ) (e : ℕ → Space → ℝ), (∀ f ∈ s, ∃ c, f = (lc N e) c) → p ∈ (fn5 N e).range -/ exact ⟨s,a,fun N e h => Submodule.smul_mem _ _ (b N e h)⟩
  | mem q h =>
    --> q : X5 → ℝ;  h : q ∈ {u | ∃ f, (∀ (i : Fin 5), Nice (f i)) ∧ u = pr f}
    --> ⊢ ∃ s, (∀ f ∈ s, Nice f) ∧ ∀ (N : ℕ) (e : ℕ → Space → ℝ), (∀ f ∈ s, ∃ c, f = (lc N e) c) → q ∈ (fn5 N e).range
    obtain ⟨f,a,rfl⟩ := h
    --> f : Fin 5 → Space → ℝ;  a : ∀ (i : Fin 5), Nice (f i)
    --> ⊢ ∃ s, (∀ f ∈ s, Nice f) ∧ ∀ (N : ℕ) (e : ℕ → Space → ℝ), (∀ f ∈ s, ∃ c, f = (lc N e) c) → pr f ∈ (fn5 N e).range
    refine ⟨univ.image f, by simpa using a, fun N e h => ?_⟩
    --> N : ℕ;  e : ℕ → Space → ℝ;  h : ∀ f_1 ∈ image f univ, ∃ c, f_1 = (lc N e) c
    choose c h using fun i => h (f i) (by simp)
    --> c : Fin 5 → ℕ → ℝ;  h : ∀ (i : Fin 5), f i = (lc N e) (c i)
    refine ⟨fun i j k l m => c 0 i*c 1 j*c 2 k*c 3 l*c 4 m, funext fun x => ?_⟩
    --> x : X5  ⊢ (fn5 N e) (fun i j k l m => c 0 i * c 1 j * c 2 k * c 3 l * c 4 m) x = pr f x
    have : pr f x = f 0 (x 0)*(f 1 (x 1)*(f 2 (x 2)*(f 3 (x 3)*f 4 (x 4)))) := by simp [pr, Fin.prod_univ_five, mul_assoc]
    rw [this, fn5_ap]; simp only [h, lc_def, Finset.sum_apply]; simp only [sum_mul]; simp only [mul_sum]
    --> ⊢ (S5 N fun i j k l m => … * p5 (e i) (e j) (e k) (e l) (e m) x) = ∑ x_1 ∈ range N, ∑ x_2 ∈ range N, ∑ x_3 ∈ range N, ∑ x_4 ∈ range N, ∑ i ∈ range N, (c 0 x_1 • e x_1) (x 0) * ((c 1 x_2 • e x_2) (x 1) * ((c 2 x_3 • e x_3) (x 2) * ((c 3 x_4 • e x_4) (x 3) * (c 4 i • e i) (x 4))))
    refine S5cg ?_; intros; simp [p5_ap]; /-> a✝⁴ : a✝⁵ < N;  a✝³ : b✝ < N;  a✝² : c✝ < N;  a✝¹ : d✝ < N;  a✝ : e✝ < N  ⊢ c 0 a✝⁵ * c 1 b✝ * c 2 c✝ * c 3 d✝ * c 4 e✝ * (e a✝⁵ (x 0) * e b✝ (x 1) * e c✝ (x 2) * e d✝ (x 3) * e e✝ (x 4)) = c 0 a✝⁵ * e a✝⁵ (x 0) * (c 1 b✝ * e b✝ (x 1) * (c 2 c✝ * e c✝ (x 2) * (c 3 d✝ * e d✝ (x 3) * (c 4 e✝ * e e✝ (x 4))))) -/ ring
lemma fn5_as {t} (h : Pauli 3 (fn5 N e t)) : ∃ ψ, AS ψ ∧ fn5 N e t = fn5 N e ψ := by
  have p (i j t x) := fn5_L (N := N) (e := e) (.proj x ∘ₗ sw i j) t
  --> p : ∀ (i j : Fin 5) (t : T5) (x : X5), (LinearMap.proj x ∘ₗ sw i j) ((fn5 N e) t) = S5 N fun i_1 j_1 k l m => t i_1 j_1 k l m * (LinearMap.proj x ∘ₗ sw i j) (p5 (e i_1) (e j_1) (e k) (e l) (e m))
  simp only [LinearMap.comp_apply, LinearMap.proj_apply] at p
  --> p : ∀ (i j : Fin 5) (t : T5) (x : X5), (sw i j) ((fn5 N e) t) x = S5 N fun i_1 j_1 k l m => t i_1 j_1 k l m * (sw i j) … x
  have a (t) : sw 0 1 (fn5 N e t) = fn5 N e fun a b c d e => t b a c d e := by ext x; rw [p, fn5_ap, w1]; /-> x : X5  ⊢ (S5 N fun a b c d e_1 => t b a c d e_1 * (sw 0 1) (p5 (e b) (e a) (e c) (e d) (e e_1)) x) = S5 N fun i j k l m => t j i k l m * p5 (e i) (e j) (e k) (e l) (e m) x -/ simp only [swa]
  have b (t) : sw 1 2 (fn5 N e t) = fn5 N e fun a b c d e => t a c b d e := by ext x; rw [p, fn5_ap, w2]; /-> x : X5  ⊢ (S5 N fun a b c d e_1 => t a c b d e_1 * (sw 1 2) (p5 (e a) (e c) (e b) (e d) (e e_1)) x) = S5 N fun i j k l m => t i k j l m * p5 (e i) (e j) (e k) (e l) (e m) x -/ simp only [swb]
  have c (t) : sw 3 4 (fn5 N e t) = fn5 N e fun a b c d e => t a b c e d := by ext x; rw [p, fn5_ap, w4]; /-> x : X5  ⊢ (S5 N fun a b c d e_1 => t a b c e_1 d * (sw 3 4) (p5 (e a) (e b) (e c) (e e_1) (e d)) x) = S5 N fun i j k l m => t i j k m l * p5 (e i) (e j) (e k) (e l) (e m) x -/ simp only [swc]
  refine ⟨(12⁻¹:ℝ)•as5 t, by constructor <;> intros <;> simp only [Pi.smul_apply, as5, smul_eq_mul] <;> ring, ?_⟩
  --> ⊢ (fn5 N e) t = (fn5 N e) (12⁻¹ • as5 t)
  rw [map_smul, eq_inv_smul_iff₀ (by norm_num), ← As_id h, As, c, ← map_sub, A3]
  --> ⊢ (fn5 N e) (t - fun a b c d e => t a b c e d) - (sw 0 1) ((fn5 N e) (t - fun a b c d e => t a b c e d)) - (sw 1 2) ((fn5 N e) (t - fun a b c d e => t a b c e d)) + (sw 0 1) ((sw 1 2) ((fn5 N e) (t - fun a b c d e => t a b c e d))) + (sw 1 2) ((sw 0 1) ((fn5 N e) (t - fun a b c d e => t a b c e d))) - (sw 0 1) ((sw 1 2) ((sw 0 1) ((fn5 N e) (t - fun a b c d e => t a b c e d)))) = (fn5 N e) (as5 t)
  simp only [a, b, ← (fn5 N e).map_sub, ← (fn5 N e).map_add]
  --> ⊢ (fn5 N e) ((((((t - fun a b c d e => t a b c e d) - fun a b c d e => (t - fun a b c d e => t a b c e d) b a c d e) - fun a b c d e => (t - fun a b c d e => t a b c e d) a c b d e) + fun a b c d e => (t - fun a b c d e => t a b c e d) b c a d e) + fun a b c d e => (t - fun a b c d e => t a b c e d) c a b d e) - fun a b c d e => (t - fun a b c d e => t a b c e d) c b a d e) = (fn5 N e) (as5 t)
  congr 1; ext i j k l m; simp only [Pi.sub_apply, Pi.add_apply, as5]; /-> i j k l m : ℕ  ⊢ t i j k l m - t i j k m l - (t j i k l m - t j i k m l) - (t i k j l m - t i k j m l) + (t j k i l m - t j k i m l) + (t k i j l m - t k i j m l) - (t k j i l m - t k j i m l) = t i j k l m - t j i k l m - t i k j l m + t j k i l m + t k i j l m - t k j i l m - (t i j k m l - t j i k m l - t i k j m l + t j k i m l + t k i j m l - t k j i m l) -/ ring
lemma Form.tens {B h s} (F : Form B h s) (o : ON N e) (ne : ∀ i, Nice (e i)) {ψ} (A : AS ψ) : B (fn5 N e ψ) (fn5 N e ψ) = En N (h.compl₁₂ (lc N e) (lc N e)) (s•ww N e) ψ := by
  obtain ⟨P,dP⟩ : ∃ P : (ℕ → ℕ → ℕ → ℕ → ℕ → T5) → ℝ, ∀ G, P G = S5 N fun a b c d e => ψ a b c d e*S5 N fun i j k l m => ψ i j k l m*G a b c d e i j k l m := ⟨_, fun _ => rfl⟩
  have pa (G H : ℕ → ℕ → ℕ → ℕ → ℕ → T5) : P (fun a b c d e i j k l m => G a b c d e i j k l m+H a b c d e i j k l m) = P G+P H := by 
    have ad (s t : T5) : S5 N s+S5 N t = S5 N fun a b c d e => s a b c d e+t a b c d e := by simp only [S5, S4, S3, sum_add_distrib]
    rw [dP, dP, dP, ad]; refine S5cg fun a _ b _ c _ d _ e _ => ?_
    --> o : ON N e✝;  ne : ∀ (i : ℕ), Nice (e✝ i);  a : ℕ;  x✝⁴ : a < N;  b : ℕ;  x✝³ : b < N;  c : ℕ
    --> x✝² : c < N;  d : ℕ;  x✝¹ : d < N;  e : ℕ;  x✝ : e < N
    --> ⊢ (ψ a b c d e * S5 N fun i j k l m => ψ i j k l m * (G a b c d e i j k l m + H a b c d e i j k l m)) = (ψ a b c d e * S5 N fun i j k l m => ψ i j k l m * G a b c d e i j k l m) + ψ a b c d e * S5 N fun i j k l m => ψ i j k l m * H a b c d e i j k l m
    rw [← mul_add, ad]; congr 1; /-> ⊢ (S5 N …) = S5 N fun a_1 b_1 c_1 d_1 e_1 => ψ a_1 b_1 c_1 d_1 e_1 * G a b c d e a_1 b_1 c_1 d_1 e_1 + ψ a_1 b_1 c_1 d_1 e_1 * H a b c d e a_1 b_1 c_1 d_1 e_1 -/ exact S5cg fun _ _ _ _ _ _ _ _ _ _ => mul_add _ _ _
  have sm (c : ℝ) (t : T5) : c*S5 N t = S5 N fun i j k l m => c*t i j k l m := by simp only [S5, S4, S3, mul_sum]
  have p1 {G r} (h : P G = r) : P (fun a b c d e i j k l m => G b a c d e j i k l m) = r := by
    rw [← h, dP, dP, w1]; refine S5cg fun a _ b _ c _ d _ e _ => ?_; rw [sm, sm, w1]; refine S5cg fun i _ j _ k _ l _ m _ => ?_; rw [A.a b a, A.a j i]; /-> o : ON N e✝;  ne : ∀ (i : ℕ), Nice (e✝ i);  a : ℕ;  x✝⁹ : a < N;  b : ℕ;  x✝⁸ : b < N;  c : ℕ;  x✝⁷ : c < N;  d : ℕ;  x✝⁶ : d < N;  e : ℕ;  x✝⁵ : e < N;  i : ℕ;  x✝⁴ : i < N;  j : ℕ;  x✝³ : j < N;  k : ℕ;  x✝² : k < N;  l : ℕ;  x✝¹ : l < N;  m : ℕ;  x✝ : m < N  ⊢ -ψ a b c d e * (-ψ i j k l m * G a b c d e i j k l m) = ψ a b c d e * (ψ i j k l m * G a b c d e i j k l m) -/ ring
  have p2 {G r} (h : P G = r) : P (fun a b c d e i j k l m => G a c b d e i k j l m) = r := by
    rw [← h, dP, dP, w2]; refine S5cg fun a _ b _ c _ d _ e _ => ?_; rw [sm, sm, w2]; refine S5cg fun i _ j _ k _ l _ m _ => ?_; rw [A.b a c, A.b i k]; ring
  have p4 {G r} (h : P G = r) : P (fun a b c d e i j k l m => G a b c e d i j k m l) = r := by
    rw [← h, dP, dP, w4]; refine S5cg fun a _ b _ c _ d _ e _ => ?_; rw [sm, sm, w4]; refine S5cg fun i _ j _ k _ l _ m _ => ?_; rw [A.c a b c e, A.c i j k m]; ring
  have e0 := fn5_L (N := N) (e := e) (B.flip (fn5 N e ψ)) ψ
  --> e0 : ((LinearMap.flip B) ((fn5 N e) ψ)) ((fn5 N e) ψ) = S5 N fun i j k l m => ψ i j k l m * ((LinearMap.flip B) ((fn5 N e) ψ)) (Z.p5 (e i) (e j) (e k) (e l) (e m))
  simp only [LinearMap.flip_apply] at e0
  --> e0 : (B ((fn5 N e) ψ)) ((fn5 N e) ψ) = S5 N fun i j k l m => ψ i j k l m * (B …) ((fn5 N e) ψ)
  rw [e0]; simp only [fn5_L, F.p5 ne]; rw [← dP]
  --> ⊢ P (fm (fun i j => ((ip 1) (e i)) (e j)) (fun i j => (h (e i)) (e j)) fun i j k l => s * ((DD 0) (e i * e j)) (e k * e l)) = …
  obtain ⟨S,dS⟩ : ∃ S : T2, ∀ i j, ip 1 (e i) (e j) = S i j := ⟨_, fun _ _ => rfl⟩
  obtain ⟨g,dg⟩ : ∃ S : T2, ∀ i j, h (e i) (e j) = S i j := ⟨_, fun _ _ => rfl⟩
  obtain ⟨w,dw⟩ : ∃ w : ℕ → ℕ → T2, ∀ i j k l, s*DD 0 (e i*e j) (e k*e l) = w i j k l := ⟨_, fun _ _ _ _ => rfl⟩
  have hS := o.2; simp only [dS, dg, dw] at hS ⊢
  --> hS : ∀ i < N, ∀ j < N, S i j = if i = j then 1 else 0
  --> ⊢ P (fm (fun i j => S i j) (fun i j => g i j) fun i j k l => w i j k l) = …
  have dl (f : V1) (a) (h : a < N) : ∑ i ∈ range N, f i*S a i = f a := by rw [sumc fun i k => congrArg (f i*·) (hS a h i k)]; /-> ⊢ (∑ i ∈ range N, f i * if a = i then 1 else 0) = f a -/ simp [h]
  have hh (v) : h.compl₁₂ (lc N e) (lc N e) v v = ∑ a ∈ range N, v a*∑ i ∈ range N, v i*g a i := by
    simp only [LinearMap.compl₁₂_apply, lc_bf, bf_def, dg, mul_sum]; /-> ⊢ ∑ i ∈ range N, ∑ j ∈ range N, v i * g i j * v j = ∑ x ∈ range N, ∑ i ∈ range N, v x * (v i * g x i) -/ exact sumc fun _ _ => sumc fun _ _ => by ring
  have hw (v) : (s•ww N e) v v = ∑ a ∈ range N, ∑ b ∈ range N, v a b*∑ i ∈ range N, ∑ j ∈ range N, v i j*w a i b j := by
    change s*ip (k2 0) (fn2 N e v) (fn2 N e v) = _
    --> ⊢ s * ((ip (k2 0)) ((fn2 N e) v)) ((fn2 N e) v) = …
    simp only [fn2_def, map_sum, map_smul, LinearMap.sum_apply, LinearMap.smul_apply, smul_eq_mul, mul_sum]
    --> ⊢ ∑ x ∈ range N, ∑ x_1 ∈ range N, ∑ x_2 ∈ range N, ∑ i ∈ range N, s * (v x x_1 * (v x_2 i * ((ip (k2 0)) ((tn (e x_2)) (e i))) ((tn (e x)) (e x_1)))) = ∑ x ∈ range N, ∑ x_1 ∈ range N, ∑ x_2 ∈ range N, ∑ i ∈ range N, v x x_1 * (v x_2 i * w x x_2 x_1 i)
    refine sumc fun _ _ => sumc fun _ _ => sumc fun _ _ => sumc fun _ _ => ?_
    --> x✝⁶ : x✝⁷ < N;  x✝⁴ : x✝⁵ < N;  x✝² : x✝³ < N;  x✝ : x✝¹ < N
    --> ⊢ s * (v x✝⁷ x✝⁵ * (v x✝³ x✝¹ * ((ip (k2 0)) ((tn (e x✝³)) (e x✝¹))) ((tn (e x✝⁷)) (e x✝⁵)))) = v x✝⁷ x✝⁵ * (v x✝³ x✝¹ * w x✝⁷ x✝³ x✝⁵ x✝¹)
    rw [← dw, ip_comm, ip_def, tn_mul, DD_def]; /-> ⊢ s * (v x✝⁷ x✝⁵ * (v x✝³ x✝¹ * J (k2 0 * (tn (e x✝⁷ * e x✝³)) (e x✝⁵ * e x✝¹)))) = v x✝⁷ x✝⁵ * (v x✝³ x✝¹ * (s * J (k2 0 * (tn (e x✝⁷ * e x✝³)) (e x✝⁵ * e x✝¹)))) -/ ring
  generalize h.compl₁₂ (lc N e) (lc N e) = h' at hh; generalize s•ww N e = w' at hw
  --> h' : (ℕ → ℝ) →ₗ[ℝ] (ℕ → ℝ) →ₗ[ℝ] ℝ
  --> hh : ∀ (v : ℕ → ℝ), (h' v) v = ∑ a ∈ range N, v a * ∑ i ∈ range N, v i * g a i;  w' : BF T2
  --> hw : ∀ (v : T2), (w' v) v = ∑ a ∈ range N, ∑ b ∈ range N, v a b * ∑ i ∈ range N, ∑ j ∈ range N, v i j * w a i b j
  --> ⊢ P (fm (fun i j => S i j) (fun i j => g i j) fun i j k l => w i j k l) = En N h' w' ψ
  have t1 : P (fun a b c d e i j k l m => g a i*S b j*S c k*S d l*S e m) = UU N (fun _ _ _ _ => h') ψ := by
    simp only [UU, hh]; rw [dP, w1, w2, w3, w4]; refine S5cg fun a ha b hb c hc d hd e he => ?_; congr 1; simp [S5, S4, S3, ← mul_assoc, ← sum_mul, dl, ha, hb, hc, hd, he]
  --> t1 : (P fun a b c d e i j k l m => g a i * S b j * S c k * S d l * S e m) = UU N (fun x x_1 x_2 x_3 => h') ψ
  have t2 : P (fun a b c d e i j k l m => g d l*S a i*S b j*S c k*S e m) = UD N (fun _ _ _ _ => h') ψ := by
    simp only [UD, hh]; rw [dP, w4]; refine S5cg fun a ha b hb c hc d hd e he => ?_; congr 1; simp [S5, S4, S3, ← mul_assoc, ← sum_mul, dl, ha, hb, hc, hd, he]
  --> t2 : (P fun a b c d e i j k l m => g d l * S a i * S b j * S c k * S e m) = UD N (fun x x_1 x_2 x_3 => h') ψ
  have t3 : P (fun a b c d e i j k l m => w a i b j*S c k*S d l*S e m) = S3 N (fun k l m => w' (ψ · · k l m) (ψ · · k l m)) := by
    simp only [hw]; rw [dP, w2, w3, w4, w1, w2, w3]; refine S5cg fun a ha b hb c hc d hd e he => ?_; congr 1; simp [S5, S4, S3, ← mul_assoc, ← sum_mul, dl, ha, hb, hc, hd, he]
  have t4 : P (fun a b c d e i j k l m => w a i d l*S b j*S c k*S e m) = S3 N (fun j k m => w' (ψ · j k · m) (ψ · j k · m)) := by
    simp only [hw]; rw [dP, w4, w1, w2, w3]; refine S5cg fun a ha b hb c hc d hd e he => ?_; congr 1; simp [S5, S4, S3, ← mul_assoc, ← sum_mul, dl, ha, hb, hc, hd, he]
  have t5 : P (fun a b c d e i j k l m => w d l e m*S a i*S b j*S c k) = S3 N (fun i j k => w' (ψ i j k) (ψ i j k)) := by
    simp only [hw]; rw [dP]; refine S5cg fun a ha b hb c hc d hd e he => ?_; congr 1; simp [S5, S4, S3, ← mul_assoc, ← sum_mul, dl, ha, hb, hc, hd, he]
  unfold fm En; simp only [pa]
  rw [t1, p1 t1, p2 (p1 t1), t2, p4 t2, t3, p2 t3, p1 (p2 t3), t4, p1 t4, p2 (p1 t4), p4 t4, p1 (p4 t4), p2 (p1 (p4 t4)), t5]; ring
lemma fn5_co (o : ON N e) (ne : ∀ i, Nice (e i)) (ψ) {a b c d f} (ha : a < N) (hb : b < N) (hc : c < N) (hd : d < N) (he : f < N) : ip 1 (p5 (e a) (e b) (e c) (e d) (e f)) (fn5 N e ψ) = ψ a b c d f := by
  simp only [fn5_L, N_p5 ne (ne _) (ne _) (ne _) (ne _) (ne _)]
  --> ⊢ (S5 N fun i j k l m => ψ i j k l m * (((ip 1) (e a)) (e i) * ((ip 1) (e b)) (e j) * ((ip 1) (e c)) (e k) * ((ip 1) (e d)) (e l) * ((ip 1) (e f)) (e m))) = ψ a b c d f
  have dl (f : V1) (a) (h : a < N) : ∑ i ∈ range N, f i*ip 1 (e a) (e i) = f a := by rw [sumc fun i k => congrArg (f i*·) (o.2 a h i k)]; simp [h]
  simp [S5, S4, S3, ← mul_assoc, dl, ha, hb, hc, hd, he]
lemma fn5_N (o : ON N e) (ne : ∀ i, Nice (e i)) (ψ) : ip 1 (fn5 N e ψ) (fn5 N e ψ) = NN N ψ := by
  rw [fn5_L]; refine S5cg fun a ha b hb c hc d hd e he => ?_; /-> o : ON N e✝;  ne : ∀ (i : ℕ), Nice (e✝ i);  a : ℕ;  ha : a < N;  b : ℕ;  hb : b < N;  c : ℕ;  hc : c < N;  d : ℕ;  hd : d < N;  e : ℕ;  he : e < N  ⊢ ψ a b c d e * ((ip 1) ((fn5 N e✝) ψ)) (p5 (e✝ a) (e✝ b) (e✝ c) (e✝ d) (e✝ e)) = ψ a b c d e ^ 2 -/ rw [ip_comm, fn5_co o ne ψ ha hb hc hd he, sq]
end Z
end

end
section
set_option maxHeartbeats 1000000
noncomputable section
open MeasureTheory Finset Real Filter Topology Asymptotics
namespace Z
variable {X : Type} [AddCommGroup X] [Module ℝ X]
structure Sy (X : Type) [AddCommGroup X] [Module ℝ X] where
  H : BF X
  F : BF X
  N : BF X
  V : Submodule ℝ X
  c : X →ₗ[ℝ] ℕ → ℝ
  sH : ∀ x y, H x y = H y x
  sF : ∀ x y, F x y = F y x
  sN : ∀ x y, N x y = N y x
def Sy.In (S : Sy X) (n : ℕ) (a b E : ℝ) (L : ℕ → ℕ → ℝ) : Prop := ∀ x ∈ S.V, E*S.N x x+12*bf n L (S.c x) (S.c x) ≤ a*S.H x x+b*S.F x x
def Sy.Gr (S : Sy X) (E : ℝ) (x : X) : Prop := x ∈ S.V ∧ S.N x x = 1 ∧ ∀ w ∈ S.V, S.H w x = E*S.N w x
def Sy.Hy (S : Sy X) (E : ℝ) (x t : X) : ℝ := 2*(S.F t x-S.F x x*S.N t x)-(S.H t t-E*S.N t t)
structure Bs (X : Type) [AddCommGroup X] [Module ℝ X] extends Sy X where
  n : ℕ
  n2 : 2 < n
  Eg : ℝ
  C : ℝ
  C0 : 0 ≤ C
  F0 : ∀ x ∈ V, 0 ≤ F x x
  F5 : ∀ x ∈ V, F x x ≤ 5*N x x
  cb : ∀ p < n, ∀ x ∈ V, c x p^2 ≤ N x x
  gap : ∀ x ∈ V, Eg*N x x ≤ H x x+C*c x 2^2
macro "bil" l:(Lean.Parser.Tactic.location)? : tactic => `(tactic| simp only [map_add, map_sub, map_smul, LinearMap.add_apply, LinearMap.sub_apply, LinearMap.smul_apply, smul_eq_mul, Pi.add_apply, Pi.sub_apply, Pi.smul_apply] $[$l]?)
lemma disc {a b c : ℝ} (h : ∀ s, 2*s*b-s^2*a ≤ c) : b^2 ≤ a*c := by
  have := discrim_le_zero (a := a) (b := -2*b) (c := c) fun s => by linarith [h s]
  --> this : discrim a (-2 * b) c ≤ 0
  unfold discrim at this; /-> this : (-2 * b) ^ 2 - 4 * a * c ≤ 0 -/ linarith
lemma null (B : BF X) (V : Submodule ℝ X) (s : ∀ x y, B x y = B y x) (p : ∀ x ∈ V, 0 ≤ B x x) {x w} (hx : x ∈ V) (hw : w ∈ V) (z : B x x ≤ 0) : B w x = 0 := by
  have := disc (a := B x x) (b := B w x) (c := B w w) fun t => by
    --> t : ℝ  ⊢ 2 * t * (B w) x - t ^ 2 * (B x) x ≤ (B w) w
    have := p _ (V.sub_mem hw (V.smul_mem t hx)); bil at this; rw [s x w] at this; /-> this : 0 ≤ (B w) w - t * (B w) x - t * ((B w) x - t * (B x) x) -/ linarith
  --> this : (B w) x ^ 2 ≤ (B x) x * (B w) w
  rw [le_antisymm z (p x hx)] at this; /-> this : (B w) x ^ 2 ≤ 0 * (B w) w -/ simpa using this
abbrev TU (f : ℕ → ℝ) (a : ℝ) : Prop := Tendsto f (hyperfilter ℕ) (𝓝 a)
lemma exL : ∃ L : (ℕ → ℝ) →ₗ[ℝ] ℝ, ∀ f a, TU f a → L f = a := by
  obtain ⟨L,h⟩ := ext_lin (fun f => ∃ a, TU f a) (fun f : ℕ → ℝ => limUnder (hyperfilter ℕ) f) ⟨0, tendsto_const_nhds⟩
    (fun x y ⟨a,p⟩ ⟨b,q⟩ => ⟨⟨_, p.add q⟩, by rw [p.limUnder_eq, q.limUnder_eq]; /-> x y : ℕ → ℝ;  x✝¹ : ∃ a, TU x a;  x✝ : ∃ a, TU y a;  a : ℝ;  p : TU x a;  b : ℝ;  q : TU y b  ⊢ (↑(hyperfilter ℕ)).limUnder (x + y) = a + b -/ exact (p.add q).limUnder_eq⟩)
    (fun c x ⟨a,p⟩ => ⟨⟨_, p.const_mul c⟩, by rw [p.limUnder_eq]; /-> c : ℝ;  x : ℕ → ℝ;  x✝ : ∃ a, TU x a;  a : ℝ;  p : TU x a  ⊢ (↑(hyperfilter ℕ)).limUnder (c • x) = c • a -/ exact (p.const_mul c).limUnder_eq⟩)
  --> L : (ℕ → ℝ) →ₗ[ℝ] ℝ;  h : ∀ (x : ℕ → ℝ), (∃ a, TU x a) → L x = (↑(hyperfilter ℕ)).limUnder x
  exact ⟨L, fun f a p => (h f ⟨a,p⟩).trans p.limUnder_eq⟩
def Lm : (ℕ → ℝ) →ₗ[ℝ] ℝ := exL.choose
lemma Lm_eq {f a} (h : TU f a) : Lm f = a := exL.choose_spec f a h
lemma Lm_bd {f : ℕ → ℝ} (a b) (h : ∀ k, a ≤ f k ∧ f k ≤ b) : TU f (Lm f) := by
  obtain ⟨c,_,p⟩ := (isCompact_Icc (a := a) (b := b)).ultrafilter_le_nhds ((hyperfilter ℕ).map f) (le_principal_iff.2 (mem_map.2 (univ_mem' h)))
  --> c : ℝ;  left✝ : c ∈ Set.Icc a b;  p : ↑(Ultrafilter.map f (hyperfilter ℕ)) ≤ 𝓝 c
  rw [Lm_eq p]; /-> ⊢ TU f c -/ exact p
def lf (B : BF X) : BF (ℕ → X) := (LinearMap.mk₂ ℝ (fun (x y : ℕ → X) k => B (x k) (y k)) (by intros; ext; simp) (by intros; ext; simp) (by intros; ext; simp) (by intros; ext; simp)).compr₂ Lm
lemma lf_def (B : BF X) (x y) : lf B x y = Lm fun k => B (x k) (y k) := rfl
def cs : X →ₗ[ℝ] ℕ → X := .pi fun _ => .id
lemma lf_cs (B : BF X) (x y) : lf B (cs x) (cs y) = B x y := Lm_eq (f := fun _ => B x y) tendsto_const_nhds
namespace Bs
variable (S : Bs X)
lemma N0 (x) (h : x ∈ S.V) : 0 ≤ S.N x x := by linarith [S.F0 x h, S.F5 x h]
lemma lb : ∃ m ≥ 0, ∀ x ∈ S.V, 0 ≤ S.H x x+m*S.N x x :=
  ⟨|S.C-S.Eg|, abs_nonneg _, fun x h => by nlinarith [S.gap x h, mul_le_mul_of_nonneg_left (S.cb 2 S.n2 x h) S.C0, mul_le_mul_of_nonneg_right (le_abs_self (S.C-S.Eg)) (S.N0 x h)]⟩
def m := S.lb.choose
lemma m0 : 0 ≤ S.m := S.lb.choose_spec.1
def M : BF X := S.H+S.m•S.N
lemma M0 (x) (h : x ∈ S.V) : 0 ≤ S.M x x := S.lb.choose_spec.2 x h
def bd (B : BF X) (p : ∀ x ∈ S.V, 0 ≤ B x x) : Submodule ℝ (ℕ → X) where
  carrier := {x | (∀ k, x k ∈ S.V) ∧ ∃ C, ∀ k, B (x k) (x k) ≤ C}
  zero_mem' := ⟨by simp, 0, by simp⟩
  add_mem' := fun ⟨a,C,b⟩ ⟨c,D,d⟩ => ⟨fun k => add_mem (a k) (c k), 2*C+2*D, fun k => by have := p _ (sub_mem (a k) (c k)); bil at this ⊢; /-> this : 0 ≤ (B (a✝ k)) (a✝ k) - (B (b✝ k)) (a✝ k) - ((B (a✝ k)) (b✝ k) - (B (b✝ k)) (b✝ k))  ⊢ (B (a✝ k)) (a✝ k) + (B (b✝ k)) (a✝ k) + ((B (a✝ k)) (b✝ k) + (B (b✝ k)) (b✝ k)) ≤ 2 * C + 2 * D -/ linarith [b k, d k]⟩
  smul_mem' := fun t x ⟨a,C,b⟩ => ⟨fun k => S.V.smul_mem t (a k), t^2*C, fun k => by bil; /-> ⊢ t * (t * (B (x k)) (x k)) ≤ t ^ 2 * C -/ nlinarith [b k, sq_nonneg t]⟩
lemma bd_t {B p} (s : ∀ x y : X, (B : BF X) x y = B y x) {x y} (hx : x ∈ S.bd B p) (hy : y ∈ S.bd B p) : TU (fun k => B (x k) (y k)) (lf B x y) := by
  obtain ⟨a,C,b⟩ := hx; obtain ⟨c,D,d⟩ := hy
  --> a : ∀ (k : ℕ), x k ∈ S.V;  C : ℝ;  b : ∀ (k : ℕ), (B (x k)) (x k) ≤ C;  c : ∀ (k : ℕ), y k ∈ S.V
  --> D : ℝ;  d : ∀ (k : ℕ), (B (y k)) (y k) ≤ D
  refine Lm_bd (-(C+D)/2) ((C+D)/2) fun k => ?_
  --> k : ℕ  ⊢ -(C + D) / 2 ≤ (B (x k)) (y k) ∧ (B (x k)) (y k) ≤ (C + D) / 2
  have u := p _ (sub_mem (a k) (c k)); have v := p _ (add_mem (a k) (c k)); bil at u v
  --> u : 0 ≤ (B (x k)) (x k) - (B (y k)) (x k) - ((B (x k)) (y k) - (B (y k)) (y k))
  --> v : 0 ≤ (B (x k)) (x k) + (B (y k)) (x k) + ((B (x k)) (y k) + (B (y k)) (y k))
  constructor <;> linarith [b k, d k, s (x k) (y k)]
def W := S.bd S.N S.N0 ⊓ S.bd S.M S.M0
def cl : (ℕ → X) →ₗ[ℝ] ℕ → ℝ := .pi fun p => Lm ∘ₗ .pi fun k => .proj p ∘ₗ S.c ∘ₗ .proj k
def up : Sy (ℕ → X) := ⟨lf S.H, lf S.F, lf S.N, S.W, S.cl, fun _ _ => congrArg Lm (funext fun _ => S.sH _ _), fun _ _ => congrArg Lm (funext fun _ => S.sF _ _), fun _ _ => congrArg Lm (funext fun _ => S.sN _ _)⟩
lemma cl_cs (x) : S.cl (cs x) = S.c x := funext fun p => Lm_eq (f := fun _ => S.c x p) tendsto_const_nhds
lemma uH (x y) : lf S.H x y = lf S.H y x := S.up.sH x y
lemma uN (x y) : lf S.N x y = lf S.N y x := S.up.sN x y
variable {S} {x y : ℕ → X}
lemma cs_W {x} (h : x ∈ S.V) : cs x ∈ S.W := ⟨⟨fun _ => h, S.N x x, fun _ => le_rfl⟩, fun _ => h, S.M x x, fun _ => le_rfl⟩
lemma tN (a : x ∈ S.W) (b : y ∈ S.W) : TU (fun k => S.N (x k) (y k)) (lf S.N x y) := S.bd_t S.sN a.1 b.1
lemma tF (a : x ∈ S.W) (b : y ∈ S.W) : TU (fun k => S.F (x k) (y k)) (lf S.F x y) := by
  have {x} : x ∈ S.W → x ∈ S.bd S.F S.F0 := fun ⟨⟨a,C,b⟩,_⟩ => ⟨a, 5*C, fun k => by linarith [b k, S.F5 _ (a k)]⟩
  exact S.bd_t S.sF (this a) (this b)
lemma tH (a : x ∈ S.W) (b : y ∈ S.W) : TU (fun k => S.H (x k) (y k)) (lf S.H x y) := by
  have := ((S.bd_t (fun x y => by simp [M, S.sH x, S.sN x]) a.2 b.2).sub ((tN a b).const_mul S.m)).congr (f₂ := fun k => S.H (x k) (y k)) (by simp [M])
  --> this : Tendsto (fun k => (S.H (x k)) (y k)) (↑(hyperfilter ℕ)) (𝓝 (((lf S.M) x) y - S.m * ((lf S.N) x) y))
  rw [lf_def, Lm_eq this]; /-> ⊢ TU (fun k => (S.H (x k)) (y k)) (((lf S.M) x) y - S.m * ((lf S.N) x) y) -/ exact this
lemma tc (a : x ∈ S.W) {p} (h : p < S.n) : TU (fun k => S.c (x k) p) (S.cl x p) := by
  obtain ⟨a,C,b⟩ := a.1
  --> a : ∀ (k : ℕ), x k ∈ S.V;  C : ℝ;  b : ∀ (k : ℕ), (S.N (x k)) (x k) ≤ C
  exact Lm_bd (-C-1) (C+1) fun k => by constructor <;> nlinarith [b k, S.cb p h _ (a k)]
lemma upIn {a b E L} (h : S.In S.n a b E L) : S.up.In S.n a b E L := fun x p =>
  le_of_tendsto_of_tendsto' (((tN p p).const_mul E).add ((tendsto_finset_sum _ fun i hi => tendsto_finset_sum _ fun j hj => ((tc p (mem_range.1 hi)).mul_const (L i j)).mul (tc p (mem_range.1 hj))).const_mul 12)) (((tH p p).const_mul a).add ((tF p p).const_mul b)) fun k => h _ (p.1.1 k)
lemma ugap (p : x ∈ S.W) : S.Eg*lf S.N x x ≤ lf S.H x x+S.C*S.cl x 2^2 :=
  le_of_tendsto_of_tendsto' ((tN p p).const_mul _) ((tH p p).add (((tc p S.n2).pow 2).const_mul _)) fun k => S.gap _ (p.1.1 k)
lemma uN0 (x) (p : x ∈ S.W) : 0 ≤ lf S.N x x := ge_of_tendsto' (tN p p) fun k => S.N0 _ (p.1.1 k)
lemma unull (p : x ∈ S.W) (q : y ∈ S.W) (z : lf S.N x x ≤ 0) : lf S.N y x = 0 ∧ lf S.F y x = 0 :=
  ⟨null _ S.W S.uN uN0 p q z, null (lf S.F) S.W S.up.sF (fun x p => ge_of_tendsto' (tF p p) fun k => S.F0 _ (p.1.1 k)) p q (by
    --> ⊢ ((lf S.F) x) x ≤ 0
    linarith [le_of_tendsto_of_tendsto' (tF p p) ((tN p p).const_mul 5) fun k => S.F5 _ (p.1.1 k)])⟩
variable {E : ℝ}
lemma mini (lo : ∀ x ∈ S.V, E*S.N x x ≤ S.H x x) (v : ∀ k, x k ∈ S.V) (n : ∀ k, S.N (x k) (x k) = 1) (h : ∀ k : ℕ, S.H (x k) (x k) ≤ E+1/(k+1)) : S.up.Gr E x := by
  have p : x ∈ S.W := ⟨⟨v, 1, fun k => (n k).le⟩, v, E+1+S.m, fun k => by
    --> k : ℕ  ⊢ (S.M (x k)) (x k) ≤ E + 1 + S.m
    have : 1/((k:ℝ)+1) ≤ 1 := div_le_one_of_le₀ (by simp) (by positivity)
    unfold M; bil; rw [n]; /-> ⊢ (S.H (x k)) (x k) + S.m * 1 ≤ E + 1 + S.m -/ linarith [h k]⟩
  have N : lf S.N x x = 1 := by simp only [lf_def, n]; /-> ⊢ (Lm fun k => 1) = 1 -/ exact Lm_eq tendsto_const_nhds
  have H := le_of_tendsto_of_tendsto' (tH p p) ((tendsto_one_div_add_atTop_nhds_zero_nat.const_add E).mono_left Nat.hyperfilter_le_atTop) h
  --> H : ((lf S.H) x) x ≤ E + 0
  refine ⟨p, N, fun w q => ?_⟩
  --> w : ℕ → X;  q : w ∈ S.up.V  ⊢ (S.up.H w) x = E * (S.up.N w) x
  have := null (lf S.H-E•lf S.N) S.W (fun x y => by bil; rw [S.uH, S.uN]) (fun x p => sub_nonneg.2 <| le_of_tendsto_of_tendsto' ((tN p p).const_mul E) (tH p p) fun k => lo _ (p.1.1 k)) p q (by bil; rw [N]; /-> ⊢ ((lf S.H) x) x - E * 1 ≤ 0 -/ linarith)
  --> this : ((lf S.H - E • lf S.N) w) x = 0
  exact sub_eq_zero.1 this
lemma gr (g : S.up.Gr E x) : x ∈ S.W ∧ lf S.N x x = 1 ∧ ∀ w ∈ S.W, lf S.H w x = E*lf S.N w x := g
lemma c_ne (e : E < S.Eg) (g : S.up.Gr E x) : S.cl x 2 ≠ 0 := fun z => by
  --> ⊢ False
  obtain ⟨p,n,h⟩ := gr g; have := ugap p; rw [z, h x p, n] at this; /-> p : x ∈ S.W;  n : ((lf S.N) x) x = 1;  h : ∀ w ∈ S.W, ((lf S.H) w) x = E * ((lf S.N) w) x;  this : S.Eg * 1 ≤ E * 1 + S.C * 0 ^ 2 -/ linarith
lemma uniq (e : E < S.Eg) (g : S.up.Gr E x) (g' : S.up.Gr E y) {w} (r : w ∈ S.W) : lf S.N w y^2 = lf S.N w x^2 ∧ lf S.F w y^2 = lf S.F w x^2 := by
  obtain ⟨p,n,h⟩ := gr g; obtain ⟨q,n',h'⟩ := gr g'
  --> p : x ∈ S.W;  n : ((lf S.N) x) x = 1;  h : ∀ w ∈ S.W, ((lf S.H) w) x = E * ((lf S.N) w) x
  --> q : y ∈ S.W;  n' : ((lf S.N) y) y = 1;  h' : ∀ w ∈ S.W, ((lf S.H) w) y = E * ((lf S.N) w) y
  obtain ⟨s,hs⟩ : ∃ s, S.cl y 2 = s*S.cl x 2 := ⟨_, (div_mul_cancel₀ _ (c_ne e g)).symm⟩
  have z := sub_mem q (S.W.smul_mem s p)
  --> z : y - s • x ∈ S.W
  have Z : lf S.N (y-s•x) (y-s•x) ≤ 0 := by
    refine le_of_mul_le_mul_left ?_ (sub_pos.2 e)
    --> ⊢ (S.Eg - E) * ((lf S.N) (y - s • x)) (y - s • x) ≤ (S.Eg - E) * 0
    have := ugap z; bil at this ⊢; rw [h x p, h y q, h' x p, h' y q, hs] at this; /-> this : S.Eg * (((lf S.N) y) y - s * ((lf S.N) x) y - s * (((lf S.N) y) x - s * ((lf S.N) x) x)) ≤ E * ((lf S.N) y) y - s * (E * ((lf S.N) x) y) - s * (E * ((lf S.N) y) x - s * (E * ((lf S.N) x) x)) + S.C * (s * S.cl x 2 - s * S.cl x 2) ^ 2  ⊢ (S.Eg - E) * (((lf S.N) y) y - s * ((lf S.N) x) y - s * (((lf S.N) y) x - s * ((lf S.N) x) x)) ≤ (S.Eg - E) * 0 -/ linarith
  have u {w} (r : w ∈ S.W) := unull z r Z
  --> u : ∀ {w : ℕ → X}, w ∈ S.W → ((lf S.N) w) (y - s • x) = 0 ∧ ((lf S.F) w) (y - s • x) = 0
  simp only [map_sub, map_smul, smul_eq_mul, sub_eq_zero] at u
  --> u : ∀ {w : ℕ → X}, w ∈ S.W → ((lf S.N) w) y = s * ((lf S.N) w) x ∧ ((lf S.F) w) y = s * ((lf S.F) w) x
  have : s^2 = 1 := by rw [← n', (u q).1, S.uN, (u p).1, n]; /-> ⊢ s ^ 2 = s * (s * 1) -/ ring
  simp [u r, mul_pow, this]
lemma gval (lo : ∀ x ∈ S.V, E*S.N x x ≤ S.H x x) (St : X → Prop) (st : ∀ x, St x → x ∈ S.V ∧ S.N x x = 1) (sx : ∀ k, St (x k)) (g : S.up.Gr E x) (A : X → ℝ) (v) (h : ∀ y, S.up.Gr E y → TU (fun k => A (y k)) v) : sSup {a | ∃ ε > 0, ∀ ψ, St ψ → S.H ψ ψ ≤ E+ε → a ≤ A ψ} = v := by
  have l (a) (av : a < v) : ∃ ε > 0, ∀ ψ, St ψ → S.H ψ ψ ≤ E+ε → a ≤ A ψ := by
    by_contra! c
    --> c : ∀ ε > 0, ∃ ψ, St ψ ∧ (S.H ψ) ψ ≤ E + ε ∧ A ψ < a  ⊢ False
    choose y p q r using fun k : ℕ => c (1/(k+1)) (by positivity)
    --> y : ℕ → X;  p : ∀ (k : ℕ), St (y k);  q : ∀ (k : ℕ), (S.H (y k)) (y k) ≤ E + 1 / (↑k + 1)
    --> r : ∀ (k : ℕ), A (y k) < a
    exact av.not_ge (le_of_tendsto' (h y (mini lo (fun k => (st _ (p k)).1) (fun k => (st _ (p k)).2) q)) fun k => (r k).le)
  refine csSup_eq_of_forall_le_of_forall_lt_exists_gt ⟨v-1, l _ (by simp)⟩ ?_ fun w h => ⟨(w+v)/2, l _ (by linarith), by linarith⟩
  --> ⊢ ∀ a ∈ {a | ∃ ε > 0, ∀ (ψ : X), St ψ → (S.H ψ) ψ ≤ E + ε → a ≤ A ψ}, a ≤ v
  rintro a ⟨ε,e,k⟩
  --> a ε : ℝ;  e : ε > 0;  k : ∀ (ψ : X), St ψ → (S.H ψ) ψ ≤ E + ε → a ≤ A ψ
  obtain ⟨p,n,hh⟩ := gr g
  --> p : x ∈ S.W;  n : ((lf S.N) x) x = 1;  hh : ∀ w ∈ S.W, ((lf S.H) w) x = E * ((lf S.N) w) x
  exact ge_of_tendsto (h x g) (((tH p p).eventually_le_const (u := E+ε) (by rw [hh x p, n]; linarith)).mono fun j => k _ (sx j))
theorem resp (e : E < S.Eg) (lo : ∀ x ∈ S.V, E*S.N x x ≤ S.H x x) (K : Submodule ℝ X) (kv : K ≤ S.V)
    (den : ∀ t ∈ S.V, ∃ u : ℕ → X, (∀ k, u k ∈ K) ∧ TU (fun k => (S.H-E•S.N) (u k) (u k)) ((S.H-E•S.N) t t) ∧ TU (fun k => (S.H-E•S.N) (u k-t) (u k-t)) 0)
    (xk : ∀ k, x k ∈ K) (g : S.up.Gr E x) {U} (hU : ∀ t ∈ S.V, S.up.Hy E x (cs t) ≤ U) {Q}
    (hQ : Q = sSup ((fun t => lf S.F (cs t) x^2/(S.H t t-E)) '' {t | (t ∈ K ∧ S.N t t = 1) ∧ lf S.N (cs t) x = 0})) : Q ≤ U ∧ ∀ t ∈ S.V, S.up.Hy E x (cs t) ≤ Q := by
  obtain ⟨p,n,h⟩ := gr g
  --> p : x ∈ S.W;  n : ((lf S.N) x) x = 1;  h : ∀ w ∈ S.W, ((lf S.H) w) x = E * ((lf S.N) w) x
  obtain ⟨A,eA⟩ : ∃ A, A = S.H-E•S.N := ⟨_,rfl⟩
  have dA (u v) : A u v = S.H u v-E*S.N u v := by simp [eA]
  rw [← eA] at den
  --> den : ∀ t ∈ S.V, ∃ u, (∀ (k : ℕ), u k ∈ K) ∧ TU (fun k => (A (u k)) (u k)) ((A t) t) ∧ TU (fun k => (A (u k - t)) (u k - t)) 0
  obtain ⟨b,db⟩ : ∃ b : X →ₗ[ℝ] ℝ, ∀ t, b t = lf S.F (cs t) x-lf S.F x x*lf S.N (cs t) x := ⟨(lf S.F-lf S.F x x•lf S.N).flip x ∘ₗ cs, fun _ => rfl⟩
  have hy (t) : S.up.Hy E x (cs t) = 2*b t-A t t := by simp only [Sy.Hy, up, lf_cs, dA, db]
  simp only [hy] at hU ⊢
  --> hU : ∀ t ∈ S.V, 2 * b t - (A t) t ≤ U  ⊢ Q ≤ U ∧ ∀ t ∈ S.V, 2 * b t - (A t) t ≤ Q
  have U0 : 0 ≤ U := by simpa using hU 0 (zero_mem _)
  have A0 (t) (v : t ∈ S.V) : 0 ≤ A t t := by rw [dA]; /-> ⊢ 0 ≤ (S.H t) t - E * (S.N t) t -/ linarith [lo t v]
  have bb (t) (v : t ∈ S.V) : b t^2 ≤ A t t*U := disc fun s => by have := hU _ (S.V.smul_mem s v); bil at this; /-> t : X;  v : t ∈ S.V;  s : ℝ;  this : 2 * (s * b t) - s * (s * (A t) t) ≤ U  ⊢ 2 * s * b t - s ^ 2 * (A t) t ≤ U -/ linarith
  rw [Set.image_congr (g := fun t => b t^2/A t t) (by rintro t ⟨⟨_,a⟩,c⟩; simp [db, dA, a, c])] at hQ
  --> hQ : Q = sSup ((fun t => b t ^ 2 / (A t) t) '' {t | (t ∈ K ∧ (S.N t) t = 1) ∧ ((lf S.N) (cs t)) x = 0})
  have ub : ∀ r ∈ (fun t => b t^2/A t t) '' {t | (t ∈ K ∧ S.N t t = 1) ∧ lf S.N (cs t) x = 0}, r ≤ U := by
    rintro _ ⟨t,⟨⟨a,_⟩,_⟩,rfl⟩; /-> t : X;  right✝¹ : ((lf S.N) (cs t)) x = 0;  a : t ∈ K;  right✝ : (S.N t) t = 1  ⊢ (fun t => b t ^ 2 / (A t) t) t ≤ U -/ exact div_le_of_le_mul₀ (A0 t (kv a)) U0 (by linarith [bb t (kv a)])
  have Q0 : 0 ≤ Q := hQ ▸ Real.sSup_nonneg (by rintro _ ⟨t,⟨⟨a,_⟩,_⟩,rfl⟩; /-> t : X;  right✝¹ : ((lf S.N) (cs t)) x = 0;  a : t ∈ K;  right✝ : (S.N t) t = 1  ⊢ 0 ≤ (fun t => b t ^ 2 / (A t) t) t -/ exact div_nonneg (sq_nonneg _) (A0 t (kv a)))
  refine ⟨hQ ▸ Real.sSup_le ub U0, ?_⟩
  --> ⊢ ∀ t ∈ S.V, 2 * b t - (A t) t ≤ Q
  have s1 (t) (k : t ∈ K) (o : lf S.N (cs t) x = 0) : 2*b t-A t t ≤ Q := by
    have v := kv k
    --> v : t ∈ S.V
    by_cases z : b t = 0
    --> z : b t = 0
    · linarith [A0 t v]
    --> z : ¬b t = 0
    have a : 0 < A t t := (A0 t v).lt_of_ne' fun c => z (by simpa [c] using bb t v)
    have N : 0 < S.N t t := by
      by_contra! c
      --> c : (S.N t) t ≤ 0  ⊢ False
      have : lf S.F (cs t) x = 0 := (S.up.sF _ _).trans (unull (cs_W v) p (by rwa [lf_cs])).2
      simp [db, this, o] at z
    obtain ⟨s,hs⟩ : ∃ s, s*(s*S.N t t) = 1 := ⟨√(S.N t t)⁻¹, by rw [← mul_assoc, mul_self_sqrt (by positivity)]; /-> ⊢ ((S.N t) t)⁻¹ * (S.N t) t = 1 -/ field_simp⟩
    have s0 : s ≠ 0 := by rintro rfl; /-> hs : 0 * (0 * (S.N t) t) = 1  ⊢ False -/ simp at hs
    have : b t^2/A t t ≤ Q := hQ ▸ le_csSup ⟨U,ub⟩ ⟨s•t, ⟨⟨K.smul_mem s k, by simpa using hs⟩, by simp [o]⟩, by bil; /-> ⊢ (s * b t) ^ 2 / (s * (s * (A t) t)) = b t ^ 2 / (A t) t -/ field_simp⟩
    refine le_trans ?_ this; rw [le_div_iff₀ a]; /-> ⊢ (2 * b t - (A t) t) * (A t) t ≤ b t ^ 2 -/ nlinarith [sq_nonneg (b t-A t t)]
  have b0 (u : ℕ → X) (v : ∀ k, u k ∈ S.V) (t : TU (fun k => A (u k) (u k)) 0) : TU (fun k => b (u k)) 0 :=
    squeeze_zero_norm (fun k => abs_le_sqrt (bb _ (v k))) (by simpa using (t.mul_const U).sqrt)
  have tA {w} (q : w ∈ S.W) : TU (fun k => A (w k) (x k)) 0 := by
    simpa [dA, h w q] using (tH q p).sub ((tN q p).const_mul E)
  have t1 : TU (fun k => lf S.N (cs (x k)) x) 1 := by
    have c := c_ne e g
    --> c : S.cl x 2 ≠ 0
    obtain ⟨s,ts,hs⟩ : ∃ s, TU s 1 ∧ ∀ k, S.c (x k) 2 = s k*S.cl x 2 := ⟨_, div_self c ▸ (tc p S.n2).div_const (S.cl x 2), fun k => (div_mul_cancel₀ _ c).symm⟩
    have z (k) := sub_mem (cs_W (p.1.1 k)) (S.W.smul_mem (s k) p)
    --> z : ∀ (k : ℕ), cs (x k) - s k • x ∈ S.W
    have Z := squeeze_zero (fun k => uN0 _ (z k)) (fun k => ?_) (zero_div (S.Eg-E) ▸ (tA p).div_const (S.Eg-E))
    --> Z : Tendsto (fun k => ((lf S.N) (cs (x k) - s k • x)) (cs (x k) - s k • x)) (↑(hyperfilter ℕ)) (𝓝 0)
    · have := (((tN p p).add (ts.pow 2)).sub Z).div (ts.const_mul 2) (by simp)
      --> this : Tendsto ((fun x_1 => (S.N (x x_1)) (x x_1) + s x_1 ^ 2 - ((lf S.N) (cs (x x_1) - s x_1 • x)) (cs (x x_1) - s x_1 • x)) / fun x => 2 * s x) (↑(hyperfilter ℕ)) (𝓝 ((((lf S.N) x) x + 1 ^ 2 - 0) / (2 * 1)))
      rw [n, show ((1:ℝ)+1^2-0)/(2*1) = 1 by norm_num] at this
      --> this : Tendsto … (↑(hyperfilter ℕ)) (𝓝 1)
      refine this.congr' ((ts.eventually_ne one_ne_zero).mono fun k k0 => ?_)
      --> k : ℕ;  k0 : s k ≠ 0
      --> ⊢ ((fun x_1 => (S.N (x x_1)) (x x_1) + s x_1 ^ 2 - ((lf S.N) (cs (x x_1) - s x_1 • x)) (cs (x x_1) - s x_1 • x)) / fun x => 2 * s x) k = (fun k => ((lf S.N) (cs (x k))) x) k
      simp only [Pi.div_apply]; bil; rw [lf_cs, n, S.uN x]; field_simp; /-> ⊢ (S.N (x k)) (x k) + s k ^ 2 - ((S.N (x k)) (x k) - s k * ((lf S.N) (cs (x k))) x - s k * (((lf S.N) (cs (x k))) x - s k)) = s k * ((lf S.N) (cs (x k))) x * 2 -/ ring
    --> k : ℕ  ⊢ ((lf S.N) (cs (x k) - s k • x)) (cs (x k) - s k • x) ≤ (A (x k)) (x k) / (S.Eg - E)
    rw [le_div_iff₀ (sub_pos.2 e), dA]
    --> ⊢ ((lf S.N) (cs (x k) - s k • x)) (cs (x k) - s k • x) * (S.Eg - E) ≤ (S.H (x k)) (x k) - E * (S.N (x k)) (x k)
    have := ugap (z k); bil at this ⊢
    --> this : S.Eg * (((lf S.N) (cs (x k))) (cs (x k)) - s k * ((lf S.N) x) (cs (x k)) - s k * (((lf S.N) (cs (x k))) x - s k * ((lf S.N) x) x)) ≤ ((lf S.H) (cs (x k))) (cs (x k)) - s k * ((lf S.H) x) (cs (x k)) - s k * (((lf S.H) (cs (x k))) x - s k * ((lf S.H) x) x) + S.C * (S.cl (cs (x k)) 2 - s k * S.cl x 2) ^ 2
    --> ⊢ (((lf S.N) (cs (x k))) (cs (x k)) - s k * ((lf S.N) x) (cs (x k)) - s k * (((lf S.N) (cs (x k))) x - s k * ((lf S.N) x) x)) * (S.Eg - E) ≤ …
    rw [S.uH x (cs _), h x p, h _ (cs_W (p.1.1 k)), cl_cs, hs] at this
    --> this : … ≤ ((lf S.H) (cs (x k))) (cs (x k)) - s k * (E * ((lf S.N) (cs (x k))) x) - s k * (E * ((lf S.N) (cs (x k))) x - s k * (E * ((lf S.N) x) x)) + S.C * (s k * S.cl x 2 - s k * S.cl x 2) ^ 2
    simp only [lf_cs, S.uN x (cs _)] at this ⊢; /-> this : S.Eg * ((S.N (x k)) (x k) - s k * ((lf S.N) (cs (x k))) x - …) ≤ (S.H (x k)) (x k) - s k * (E * ((lf S.N) (cs (x k))) x) - … + …  ⊢ ((S.N (x k)) (x k) - s k * ((lf S.N) (cs (x k))) x - …) * (S.Eg - E) ≤ … -/ linarith
  have s2 (t) (k : t ∈ K) : 2*b t-A t t ≤ Q := by
    have ts := (tendsto_const_nhds (x := lf S.N (cs t) x)).div t1 one_ne_zero
    --> ts : Tendsto ((fun x_1 => ((lf S.N) (cs t)) x) / fun k => ((lf S.N) (cs (x k))) x) (↑(hyperfilter ℕ)) (𝓝 (((lf S.N) (cs t)) x / 1))
    have := (ts.mul ((((tA (cs_W (kv k))).sub (b0 x p.1.1 (tA p))).const_mul 2).sub (ts.mul (tA p)))).const_add (2*b t-A t t)
    --> this : Tendsto (fun x_1 => 2 * b t - (A t) t + ((fun x_2 => ((lf S.N) (cs t)) x) / fun k => ((lf S.N) (cs (x k))) x) x_1 * (2 * ((A (cs t x_1)) (x x_1) - b (x x_1)) - ((fun x_2 => ((lf S.N) (cs t)) x) / fun k => ((lf S.N) (cs (x k))) x) x_1 * (A (x x_1)) (x x_1))) (↑(hyperfilter ℕ)) (𝓝 (2 * b t - (A t) t + ((lf S.N) (cs t)) x / 1 * (2 * (0 - 0) - ((lf S.N) (cs t)) x / 1 * 0)))
    simp only [sub_zero, mul_zero, add_zero, Pi.div_apply] at this
    --> this : Tendsto (fun x_1 => 2 * b t - (A t) t + ((lf S.N) (cs t)) x / ((lf S.N) (cs (x x_1))) x * (… - ((lf S.N) (cs t)) x / ((lf S.N) (cs (x x_1))) x * (A (x x_1)) (x x_1))) (↑(hyperfilter ℕ)) (𝓝 (2 * b t - (A t) t))
    refine le_of_tendsto this ((t1.eventually_ne one_ne_zero).mono fun j j0 => ?_)
    --> j : ℕ;  j0 : ((lf S.N) (cs (x j))) x ≠ 0
    --> ⊢ 2 * b t - (A t) t + ((lf S.N) (cs t)) x / ((lf S.N) (cs (x j))) x * (2 * ((A (cs t j)) (x j) - b (x j)) - ((lf S.N) (cs t)) x / ((lf S.N) (cs (x j))) x * (A (x j)) (x j)) ≤ Q
    have := s1 _ (sub_mem k (K.smul_mem (lf S.N (cs t) x/lf S.N (cs (x j)) x) (xk j))) (by bil; field_simp; /-> ⊢ ((lf S.N) (cs t)) x * (1 - 1) = 0 -/ ring)
    --> this : 2 * b (t - (((lf S.N) (cs t)) x / ((lf S.N) (cs (x j))) x) • x j) - (A (t - (((lf S.N) (cs t)) x / ((lf S.N) (cs (x j))) x) • x j)) (t - (((lf S.N) (cs t)) x / ((lf S.N) (cs (x j))) x) • x j) ≤ Q
    bil at this; rw [show A (x j) t = A t (x j) by rw [dA, dA, S.sH, S.sN]] at this
    --> this : 2 * (b t - ((lf S.N) (cs t)) x / ((lf S.N) (cs (x j))) x * b (x j)) - ((A t) t - ((lf S.N) (cs t)) x / ((lf S.N) (cs (x j))) x * (A t) (x j) - ((lf S.N) (cs t)) x / ((lf S.N) (cs (x j))) x * ((A t) (x j) - ((lf S.N) (cs t)) x / ((lf S.N) (cs (x j))) x * (A (x j)) (x j))) ≤ Q
    rw [show cs t j = t from rfl]; /-> ⊢ 2 * b t - (A t) t + … * (2 * ((A t) (x j) - b (x j)) - …) ≤ Q -/ linarith
  intro t v
  --> t : X;  v : t ∈ S.V
  obtain ⟨u,k,a,c⟩ := den t v
  --> u : ℕ → X;  k : ∀ (k : ℕ), u k ∈ K;  a : TU (fun k => (A (u k)) (u k)) ((A t) t)
  --> c : TU (fun k => (A (u k - t)) (u k - t)) 0
  have := (((b0 _ (fun j => sub_mem (kv (k j)) v) c).add_const (b t)).const_mul 2).sub a
  --> this : Tendsto (fun x => 2 * (b (u x - t) + b t) - (A (u x)) (u x)) (↑(hyperfilter ℕ)) (𝓝 (2 * (0 + b t) - (A t) t))
  simp only [map_sub, sub_add_cancel, zero_add] at this
  --> this : Tendsto (fun x => 2 * b (u x) - (A (u x)) (u x)) (↑(hyperfilter ℕ)) (𝓝 (2 * b t - (A t) t))
  exact le_of_tendsto' this fun j => s2 _ (k j)
end Bs
end Z
end

end
section
set_option maxHeartbeats 1000000
noncomputable section
open MeasureTheory Finset Real Filter Topology Asymptotics
namespace Z
def VV : Submodule ℝ FF where
  carrier := {f | Nice f ∧ Pauli 3 f}
  zero_mem' := ⟨NS.zero_mem, by simp [Pauli]⟩
  add_mem' a b := ⟨NS.add_mem a.1 b.1, fun i j p q x => by simp only [Pi.add_apply, a.2 i j p q, b.2 i j p q]; /-> ⊢ -a✝ x + -b✝ x = -(a✝ x + b✝ x) -/ ring⟩
  smul_mem' c _ a := ⟨NS.smul_mem c a.1, fun i j p q x => by simp [a.2 i j p q]⟩
def KS : Submodule ℝ FF where
  carrier := {f | f ∈ VV ∧ HasCompactSupport f}
  zero_mem' := ⟨VV.zero_mem, .zero⟩
  add_mem' a b := ⟨VV.add_mem a.1 b.1, a.2.add b.2⟩
  smul_mem' c _ a := ⟨VV.smul_mem c a.1, a.2.mul_left (f := fun _ => c)⟩
def sy (e : ℕ → F1) : Sy FF := ⟨H5, ip probe, ip 1, VV, .pi fun p => ip 1 (p5 (e p) (e 0) (e 1) (e 0) (e 1)), fun x y => by
  --> ⊢ (H5 x) y = (H5 y) x
  simp only [H5, LinearMap.add_apply, LinearMap.smul_apply, LinearMap.sum_apply, LinearMap.compl₁₂_apply]
  --> ⊢ (1 / 2) • ∑ d, ((ip 1) ((Dv (e5 d)) x)) ((Dv (e5 d)) y) + ((ip (coulomb nuclei)) x) y = (1 / 2) • ∑ d, ((ip 1) ((Dv (e5 d)) y)) ((Dv (e5 d)) x) + ((ip (coulomb nuclei)) y) x
  rw [ip_comm _ x y]; congr 2; exact sum_congr rfl fun _ _ => ip_comm _ _ _, ip_comm _, ip_comm _⟩
lemma cutK {f} (h : f ∈ VV) : ∃ u, (∀ k, u k ∈ KS) ∧ Conv u f := by
  refine ⟨_, fun k => ⟨⟨(cutoff h.1).m k, fun i j p q x => ?_⟩, (ts_cs (ch_ts (by positivity))).mul_left⟩, cutoff h.1⟩
  --> k : ℕ;  i j : Fin 5;  p : i ≠ j;  q : ↑i < 3 ↔ ↑j < 3;  x : Fin 5 → Space
  --> ⊢ (f * ch (1 / (↑k + 1))) (x ∘ ⇑(Equiv.swap i j)) = -(f * ch (1 / (↑k + 1))) x
  have e (s : ℝ) : ch s (x ∘ Equiv.swap i j) = ch s x := Equiv.prod_comp (Equiv.swap i j) fun i => bmp (s•x i)
  simp [e, h.2 i j p q]
variable {n : ℕ} {e : ℕ → F1}
lemma dens (o : ON n e) (ne : ∀ i, Nice (e i)) (n2 : 2 ≤ n) {a b E : ℝ} {L} (h : ∀ N d, n ≤ N → ON N d → (∀ i < n, d i = e i) → ∀ ψ, AS ψ → E*NN N ψ+12*bf n L (ψ · 0 1 0 1) (ψ · 0 1 0 1) ≤ En N ((a•h1+b•ip fp).compl₁₂ (lc N d) (lc N d)) (a•ww N d) ψ) : (sy e).In n a b E L := by
  let Q (x : FF) := E*ip 1 x x+12*bf n L ((sy e).c x) ((sy e).c x) ≤ a*H5 x x+b*ip probe x x
  have cl {u f} (c : Conv u f) (q : ∀ k, Q (u k)) : Q f := by
    have t {g : FF} (ng : Nice g) : Tendsto (fun k => ip 1 g (u k)) atTop (𝓝 (ip 1 g f)) := by
      have p (f : FF) : (ip 1 (f+g) (f+g)-ip 1 (f-g) (f-g))/4 = ip 1 g f := by bil; rw [ip_comm 1 f g]; /-> ⊢ (((ip 1) f) f + ((ip 1) g) f + (((ip 1) g) f + ((ip 1) g) g) - (((ip 1) f) f - ((ip 1) g) f - (((ip 1) g) f - ((ip 1) g) g))) / 4 = ((ip 1) g) f -/ ring
      simpa only [p] using (((c.add (.c ng)).ip pot1).sub ((c.sub (.c ng)).ip pot1)).div_const 4
    have t' (p) := t (PS_nice (p5_PS ne p 0 1 0 1))
    --> t' : ∀ (p : ℕ), Tendsto (fun k => ((ip 1) (p5 (e p) (e 0) (e 1) (e 0) (e 1))) (u k)) atTop (𝓝 (((ip 1) (p5 (e p) (e 0) (e 1) (e 0) (e 1))) f))
    exact le_of_tendsto_of_tendsto' (((c.ip pot1).const_mul E).add ((tendsto_finset_sum (range n) fun i _ => tendsto_finset_sum (range n) fun j _ => ((t' i).mul_const (L i j)).mul (t' j)).const_mul 12)) ((c.H.const_mul a).add ((c.ip pot_p).const_mul b)) q
  have ps {u} (m : u ∈ PS) (p : Pauli 3 u) : Q u := by
    obtain ⟨s,ns,hs⟩ := PS_fin m
    --> s : Finset (Space → ℝ);  ns : ∀ f ∈ s, Nice f
    --> hs : ∀ (N : ℕ) (e : ℕ → Space → ℝ), (∀ f ∈ s, ∃ c, f = (lc N e) c) → u ∈ (fn5 N e).range
    obtain ⟨N,d,l,od,nd,ag,sp⟩ := gsch o ne s ns
    --> N : ℕ;  d : ℕ → Space → ℝ;  l : n ≤ N;  od : ON N d;  nd : ∀ (i : ℕ), Nice (d i)
    --> ag : ∀ i < n, d i = e i;  sp : ∀ f ∈ s, ∃ c, f = (lc N d) c
    obtain ⟨t,rfl⟩ := hs N d sp
    --> t : T5;  m : (fn5 N d) t ∈ PS;  p : Pauli 3 ((fn5 N d) t)
    --> hs : ∀ (N_1 : ℕ) (e : ℕ → Space → ℝ), (∀ f ∈ s, ∃ c, f = (lc N_1 e) c) → (fn5 N d) t ∈ (fn5 N_1 e).range
    --> ⊢ Q ((fn5 N d) t)
    obtain ⟨ψ,A,r⟩ := fn5_as p
    --> ψ : T5;  A : AS ψ;  r : (fn5 N d) t = (fn5 N d) ψ
    have := h N d l od ag ψ A
    --> this : (E * NN N ψ + 12 * ((bf n L) fun x => ψ x 0 1 0 1) fun x => ψ x 0 1 0 1) ≤ En N (LinearMap.compl₁₂ (a • h1 + b • ip fp) (lc N d) (lc N d)) (a • ww N d) ψ
    rw [← (formHF a b).tens od nd A, ← fn5_N od nd] at this
    --> this : (E * ((ip 1) ((fn5 N d) ψ)) ((fn5 N d) ψ) + …) ≤ ((a • H5 + b • ip probe) ((fn5 N d) ψ)) ((fn5 N d) ψ)
    have c (i) (k : i < n) : (sy e).c (fn5 N d ψ) i = ψ i 0 1 0 1 := by
      change ip 1 (p5 _ _ _ _ _) _ = _
      --> ⊢ ((ip 1) (p5 (e i) (e 0) (e 1) (e 0) (e 1))) ((fn5 N d) ψ) = ψ i 0 1 0 1
      rw [← ag i k, ← ag 0 (by omega), ← ag 1 (by omega)]; /-> ⊢ ((ip 1) (p5 (d i) (d 0) (d 1) (d 0) (d 1))) ((fn5 N d) ψ) = ψ i 0 1 0 1 -/ apply fn5_co od nd <;> omega
    rw [r]; refine le_trans (le_of_eq ?_) this
    --> ⊢ E * ((ip 1) ((fn5 N d) ψ)) ((fn5 N d) ψ) + 12 * ((bf n L) ((sy e).c ((fn5 N d) ψ))) ((sy e).c ((fn5 N d) ψ)) = E * ((ip 1) ((fn5 N d) ψ)) ((fn5 N d) ψ) + 12 * ((bf n L) fun x => ψ x 0 1 0 1) fun x => ψ x 0 1 0 1
    congr 2; rw [bf_def, bf_def]; /-> ⊢ ∑ i ∈ range n, ∑ j ∈ range n, (sy e).c ((fn5 N d) ψ) i * L i j * (sy e).c ((fn5 N d) ψ) j = ∑ i ∈ range n, ∑ j ∈ range n, ψ i 0 1 0 1 * L i j * ψ j 0 1 0 1 -/ exact sumc fun i p => sumc fun j q => by rw [c i p, c j q]
  intro f v
  --> f : X5 → ℝ;  v : f ∈ (sy e).V
  --> ⊢ E * ((sy e).N f) f + 12 * ((bf n L) ((sy e).c f)) ((sy e).c f) ≤ a * ((sy e).H f) f + b * ((sy e).F f) f
  obtain ⟨u,k,c⟩ := cutK v
  --> u : ℕ → X5 → ℝ;  k : ∀ (k : ℕ), u k ∈ KS;  c : Conv u f
  refine cl c fun i => ?_
  --> i : ℕ  ⊢ Q (u i)
  obtain ⟨w,m,c⟩ := appr (k i).1.1.s (k i).2
  --> w : ℕ → X5 → ℝ;  m : ∀ (k : ℕ), w k ∈ PS;  c : Conv w (u i)
  have c' := c.As.smul 12⁻¹
  --> c' : Conv (fun k => 12⁻¹ • As (w k)) (12⁻¹ • As (u i))
  rw [As_id (k i).1.2, inv_smul_smul₀ (by norm_num)] at c'
  --> c' : Conv (fun k => 12⁻¹ • As (w k)) (u i)
  exact cl c' fun j => ps (PS.smul_mem _ (As_PS (m j))) (VV.smul_mem _ ⟨c.As.m j, As_pauli _⟩).2
lemma en_eq {ψ : FF} (h : (molecule 5 3 nuclei).IsState ψ) : (molecule 5 3 nuclei).energy ψ = H5 ψ ψ+nuclearRepulsion nuclei := by
  have n := cs_nice h.1 h.2.1
  --> n : Nice ψ
  have o : HI (fun x => ψ x*ψ x) 1 := ⟨(n.dec.hi n.dec).1, by simpa only [sq] using h.2.2.2⟩
  refine (((H5_hi n n).add (o.mul (nuclearRepulsion nuclei))).cg (fun x => ?_) (by ring)).2
  --> x : X5
  --> ⊢ kinetic (molecule 5 3 nuclei).mass ψ x + (molecule 5 3 nuclei).potential x * ψ x ^ 2 = 1 / 2 * ∑ c, (Dv (e5 c)) ψ x * (Dv (e5 c)) ψ x + coulomb nuclei x * (ψ x * ψ x) + nuclearRepulsion nuclei * (ψ x * ψ x)
  simp only [kinetic, molecule, Dv_eq n.df, Fintype.sum_prod_type, e5, ev, ← sum_div, sq]; /-> ⊢ (∑ i, ∑ i_1, (fderiv ℝ ψ x) (Pi.single i (EuclideanSpace.single i_1 1)) * (fderiv ℝ ψ x) (Pi.single i (EuclideanSpace.single i_1 1))) / (2 * 1) + (coulomb nuclei x + nuclearRepulsion nuclei) * (ψ x * ψ x) = 1 / 2 * ∑ x_1, ∑ x_2, (fderiv ℝ ψ x) (Pi.single x_1 (EuclideanSpace.single x_2 1)) * (fderiv ℝ ψ x) (Pi.single x_1 (EuclideanSpace.single x_2 1)) + coulomb nuclei x * (ψ x * ψ x) + … -/ ring
lemma st_iff (ψ : FF) : (molecule 5 3 nuclei).IsState ψ ↔ ψ ∈ KS ∧ ip 1 ψ ψ = 1 := by
  have p (n : Nice ψ) : ∫ x, ψ x^2 = ip 1 ψ ψ := by simpa only [sq] using (n.dec.hi n.dec).2
  exact ⟨fun ⟨a,b,c,d⟩ => ⟨⟨⟨cs_nice a b, c⟩,b⟩, p (cs_nice a b) ▸ d⟩, fun ⟨⟨⟨a,b⟩,c⟩,d⟩ => ⟨a.s,c,b,(p a).trans d⟩⟩
lemma pF0 {x} (h : x ∈ VV) : 0 ≤ ip probe x x := ip_nn pot_p (fun x => by unfold probe; positivity) h.1.dec
lemma pF5 {x} (h : x ∈ VV) : ip probe x x ≤ 5*ip 1 x x := by
  refine (pot_p.hi h.1.dec h.1.dec).le ((h.1.dec.hi h.1.dec).mul 5) fun y => mul_le_mul_of_nonneg_right ?_ (mul_self_nonneg _)
  --> y : Fin 5 → Space  ⊢ probe y ≤ 5
  refine (sum_le_sum (g := fun _ => 1) fun i _ => exp_le_one_iff.2 (mul_nonpos_of_nonpos_of_nonneg (by norm_num) (sq_nonneg _))).trans (by simp)
lemma final (S : Bs FF) (hS : S.toSy = sy e) {Lo U : ℝ} (tr : ∃ t ∈ S.V, S.H t t < S.Eg*S.N t t)
    (h : ∀ E x, (∀ t ∈ S.V, E*S.N t t ≤ S.H t t) → S.up.Gr E x → (∀ t ∈ S.V, S.up.Hy E x (cs t) ≤ U) ∧ ∃ t ∈ S.V, Lo ≤ S.up.Hy E x (cs t)) : 2*Lo ≤ quantity ∧ quantity ≤ 2*U := by
  have eH : S.H = H5 := by rw [hS]; /-> ⊢ (sy e).H = H5 -/ rfl
  have eF : S.F = ip probe := by rw [hS]; /-> ⊢ (sy e).F = ip probe -/ rfl
  have eN : S.N = ip 1 := by rw [hS]; /-> ⊢ (sy e).N = ip 1 -/ rfl
  have eV : S.V = VV := by rw [hS]; /-> ⊢ (sy e).V = VV -/ rfl
  have st := st_iff; have en := @en_eq; rw [← eN] at st; rw [← eH] at en
  --> st : ∀ (ψ : X5 → ℝ), (molecule 5 3 nuclei).IsState ψ ↔ ψ ∈ KS ∧ (S.N ψ) ψ = 1
  --> en : ∀ {ψ : X5 → ℝ}, (molecule 5 3 nuclei).IsState ψ → (molecule 5 3 nuclei).energy ψ = (S.H ψ) ψ + nuclearRepulsion nuclei
  unfold quantity
  --> ⊢ 2 * Lo ≤ 2 * (molecule 5 3 nuclei).sumOverStates probe 0 ∧ 2 * (molecule 5 3 nuclei).sumOverStates probe 0 ≤ 2 * U
  generalize molecule 5 3 nuclei = M at *; generalize nuclearRepulsion nuclei = r at *
  --> M : Particles 5;  st : ∀ (ψ : X5 → ℝ), M.IsState ψ ↔ ψ ∈ KS ∧ (S.N ψ) ψ = 1;  r : ℝ
  --> en : ∀ {ψ : X5 → ℝ}, M.IsState ψ → M.energy ψ = (S.H ψ) ψ + r
  --> ⊢ 2 * Lo ≤ 2 * M.sumOverStates probe 0 ∧ 2 * M.sumOverStates probe 0 ≤ 2 * U
  have kv : KS ≤ S.V := fun _ h => eV ▸ h.1
  obtain ⟨m,-,lb⟩ := S.lb
  --> m : ℝ;  lb : ∀ x ∈ S.V, 0 ≤ (S.H x) x + m * (S.N x) x
  have low (E) (h : ∀ ψ, M.IsState ψ → E ≤ S.H ψ ψ) (t) (v : t ∈ S.V) : E*S.N t t ≤ S.H t t := by
    obtain ⟨u,k,c⟩ := cutK (eV ▸ v)
    --> u : ℕ → X5 → ℝ;  k : ∀ (k : ℕ), u k ∈ KS;  c : Conv u t
    rw [eH, eN]; refine le_of_tendsto_of_tendsto' ((c.ip pot1).const_mul E) c.H fun i => ?_
    --> i : ℕ  ⊢ E * ((ip 1) (u i)) (u i) ≤ (H5 (u i)) (u i)
    rw [← eH, ← eN]; have k := k i; generalize u i = y at k
    --> y : X5 → ℝ;  k : y ∈ KS  ⊢ E * (S.N y) y ≤ (S.H y) y
    rcases (S.N0 y (kv k)).eq_or_lt with z|z
    --> z : 0 = (S.N y) y
    · simpa [← z] using lb y (kv k)
    --> z : 0 < (S.N y) y
    obtain ⟨r,r0,r2⟩ : ∃ r : ℝ, 0 < r ∧ S.N y y = r*r := ⟨_, sqrt_pos.2 z, (mul_self_sqrt z.le).symm⟩
    have := h (r⁻¹•y) ((st _).2 ⟨KS.smul_mem _ k, by bil; rw [r2]; /-> ⊢ r⁻¹ * (r⁻¹ * (r * r)) = 1 -/ field_simp⟩)
    --> this : E ≤ (S.H (r⁻¹ • y)) (r⁻¹ • y)
    bil at this; rw [le_inv_mul_iff₀ r0, le_inv_mul_iff₀ r0] at this; rw [r2]; /-> this : r * (r * E) ≤ (S.H y) y  ⊢ E * (r * r) ≤ (S.H y) y -/ linarith
  obtain ⟨t,tv,tl⟩ := tr
  --> t : X5 → ℝ;  tv : t ∈ S.V;  tl : (S.H t) t < S.Eg * (S.N t) t
  have ne : {ψ | M.IsState ψ}.Nonempty := by by_contra c; /-> c : ¬{ψ | M.IsState ψ}.Nonempty  ⊢ False -/ exact (low S.Eg (fun ψ h => (c ⟨ψ,h⟩).elim) t tv).not_gt tl
  obtain ⟨E,eE⟩ : ∃ E, M.groundEnergy = E+r := ⟨M.groundEnergy-r, by ring⟩
  have lo := low E fun ψ h => by
    --> ψ : (Fin 5 → Space) → ℝ;  h : M.IsState ψ  ⊢ E ≤ (S.H ψ) ψ
    have : M.groundEnergy ≤ M.energy ψ := csInf_le ⟨r-m, by rintro _ ⟨y,h,rfl⟩; have := lb y (kv ((st y).1 h).1); rw [((st y).1 h).2] at this; linarith [en h]⟩ ⟨ψ,h,rfl⟩
    linarith [en h]
  --> lo : ∀ t ∈ S.V, E * (S.N t) t ≤ (S.H t) t
  have lt : E < S.Eg := lt_of_mul_lt_mul_right ((lo t tv).trans_lt tl) (S.N0 t tv)
  have ex (k : ℕ) : ∃ ψ, M.IsState ψ ∧ S.H ψ ψ ≤ E+1/(k+1) := by
    obtain ⟨_,⟨y,a,rfl⟩,b⟩ := exists_lt_of_csInf_lt (ne.image M.energy) (lt_add_of_pos_right M.groundEnergy (show (0:ℝ) < 1/(k+1) by positivity))
    --> y : (Fin 5 → Space) → ℝ;  a : y ∈ {ψ | M.IsState ψ};  b : M.energy y < M.groundEnergy + 1 / (↑k + 1)
    exact ⟨y,a,by linarith [en a]⟩
  choose x sx hx using ex
  --> x : ℕ → (Fin 5 → Space) → ℝ;  sx : ∀ (k : ℕ), M.IsState (x k)
  --> hx : ∀ (k : ℕ), (S.H (x k)) (x k) ≤ E + 1 / (↑k + 1)
  have st' (y) (h : M.IsState y) : y ∈ S.V ∧ S.N y y = 1 := ⟨kv ((st y).1 h).1, ((st y).1 h).2⟩
  have g := Bs.mini lo (fun k => (st' _ (sx k)).1) (fun k => (st' _ (sx k)).2) hx
  --> g : S.up.Gr E x
  have gv (A v) (h : ∀ y, S.up.Gr E y → TU (fun k => A (y k)) v) : M.groundValue A = v := by
    rw [← Bs.gval lo M.IsState st' sx g A v h, Particles.groundValue]; congr 1; ext a
    --> a : ℝ
    --> ⊢ a ∈ {a | ∃ ε > 0, ∀ (ψ : (Fin 5 → Space) → ℝ), M.IsState ψ → M.energy ψ ≤ M.groundEnergy + ε → a ≤ A ψ} ↔ a ∈ {a | ∃ ε > 0, ∀ (ψ : X5 → ℝ), M.IsState ψ → (S.H ψ) ψ ≤ E + ε → a ≤ A ψ}
    refine exists_congr fun ε => and_congr_right fun _ => forall₂_congr fun ψ h => imp_congr_left ?_
    --> ε : ℝ;  x✝ : ε > 0;  ψ : (Fin 5 → Space) → ℝ;  h : M.IsState ψ
    --> ⊢ M.energy ψ ≤ M.groundEnergy + ε ↔ (S.H ψ) ψ ≤ E + ε
    rw [en h, eE]; /-> ⊢ (S.H ψ) ψ + r ≤ E + r + ε ↔ (S.H ψ) ψ ≤ E + ε -/ constructor <;> intro <;> linarith
  have gw (t) (h : M.IsState t) : M.groundWeight t = lf S.N (cs t) x^2 ∧ M.groundWeight (probe*t) = lf S.F (cs t) x^2 := by
    have w := Bs.cs_W (st' t h).1
    --> w : cs t ∈ S.W
    have d {y} (h : y ∈ S.V) : Dec y := (show y ∈ VV from eV ▸ h).1.dec
    constructor <;> refine gv _ _ fun y gy => ?_
    --> y : ℕ → X5 → ℝ;  gy : S.up.Gr E y
    --> ⊢ TU (fun k => (∫ (x : Fin 5 → Space), t x * y k x) ^ 2) (((lf S.N) (cs t)) x ^ 2)
    · rw [← (Bs.uniq lt g gy w).1]; refine ((Bs.tN w gy.1).pow 2).congr fun k => ?_
      --> k : ℕ  ⊢ (S.N (cs t k)) (y k) ^ 2 = (∫ (x : Fin 5 → Space), t x * y k x) ^ 2
      rw [eN]; /-> ⊢ ((ip 1) (cs t k)) (y k) ^ 2 = (∫ (x : Fin 5 → Space), t x * y k x) ^ 2 -/ exact congrArg (·^2) ((d (st' t h).1).hi (d (gy.1.1.1 k))).2.symm
    --> y : ℕ → X5 → ℝ;  gy : S.up.Gr E y
    --> ⊢ TU (fun k => (∫ (x : Fin 5 → Space), (probe * t) x * y k x) ^ 2) (((lf S.F) (cs t)) x ^ 2)
    · rw [← (Bs.uniq lt g gy w).2]; refine ((Bs.tF w gy.1).pow 2).congr fun k => ?_
      --> k : ℕ  ⊢ (S.F (cs t k)) (y k) ^ 2 = (∫ (x : Fin 5 → Space), (probe * t) x * y k x) ^ 2
      simp only [eF, Pi.mul_apply, mul_assoc]; /-> ⊢ ((ip probe) (cs t k)) (y k) ^ 2 = (∫ (x : Fin 5 → Space), probe x * (t x * y k x)) ^ 2 -/ exact congrArg (·^2) (pot_p.hi (d (st' t h).1) (d (gy.1.1.1 k))).2.symm
  obtain ⟨hU,y,yv,hL⟩ := h E x lo g
  --> hU : ∀ t ∈ S.V, S.up.Hy E x (cs t) ≤ U;  y : X5 → ℝ;  yv : y ∈ S.V;  hL : Lo ≤ S.up.Hy E x (cs y)
  have := Bs.resp lt lo KS kv (fun t v => by
    --> tv : t✝ ∈ S.V;  tl : (S.H t✝) t✝ < S.Eg * (S.N t✝) t✝;  v : t ∈ S.V
    --> ⊢ ∃ u, (∀ (k : ℕ), u k ∈ KS) ∧ TU (fun k => ((S.H - E • S.N) (u k)) (u k)) (((S.H - E • S.N) t) t) ∧ TU (fun k => ((S.H - E • S.N) (u k - t)) (u k - t)) 0
    obtain ⟨u,k,c⟩ := cutK (eV ▸ v)
    --> u : ℕ → X5 → ℝ;  k : ∀ (k : ℕ), u k ∈ KS;  c : Conv u t
    have p {u f} (c : Conv u f) : TU (fun k => (S.H-E•S.N) (u k) (u k)) ((S.H-E•S.N) f f) := by
      rw [eH, eN]; /-> ⊢ TU (fun k => ((H5 - E • ip 1) (u k)) (u k)) (((H5 - E • ip 1) f) f) -/ exact (c.H.sub ((c.ip pot1).const_mul E)).mono_left Nat.hyperfilter_le_atTop
    exact ⟨u,k,p c, by simpa only [sub_self, map_zero] using p (c.sub (.c c.n))⟩) (fun k => ((st _).1 (sx k)).1) g hU (Q := M.sumOverStates probe 0) (by
    --> ⊢ M.sumOverStates probe 0 = sSup ((fun t => ((lf S.F) (cs t)) x ^ 2 / ((S.H t) t - E)) '' {t | (t ∈ KS ∧ (S.N t) t = 1) ∧ ((lf S.N) (cs t)) x = 0})
    unfold Particles.sumOverStates; congr 1
    --> ⊢ (fun φ => M.groundWeight (probe * φ) / (M.energy φ - M.groundEnergy + 0)) '' {φ | M.IsState φ ∧ M.groundWeight φ = 0} = … '' …
    rw [Set.image_congr (g := fun t => lf S.F (cs t) x^2/(S.H t t-E)) (by rintro t ⟨a,_⟩; rw [(gw t a).2, en a, eE]; congr 1; /-> tv : t✝ ∈ S.V;  tl : (S.H t✝) t✝ < S.Eg * (S.N t✝) t✝;  a : M.IsState t;  right✝ : M.groundWeight t = 0  ⊢ (S.H t) t + r - (E + r) + 0 = (S.H t) t - E -/ ring)]
    --> ⊢ … '' {φ | M.IsState φ ∧ M.groundWeight φ = 0} = (fun t => ((lf S.F) (cs t)) x ^ 2 / ((S.H t) t - E)) '' …
    congr 1; ext t; simp only [Set.mem_setOf_eq, ← st]
    --> tv : t✝ ∈ S.V;  tl : (S.H t✝) t✝ < S.Eg * (S.N t✝) t✝;  t : (Fin 5 → Space) → ℝ
    --> ⊢ M.IsState t ∧ M.groundWeight t = 0 ↔ M.IsState t ∧ ((lf S.N) (cs t)) x = 0
    exact and_congr_right fun a => by simp [(gw t a).1])
  --> this : M.sumOverStates probe 0 ≤ U ∧ ∀ t ∈ S.V, S.up.Hy E x (cs t) ≤ M.sumOverStates probe 0
  constructor <;> linarith [this.1, this.2 y yv]
end Z
end

end
section
set_option maxHeartbeats 1000000
noncomputable section
open MeasureTheory Finset Real Filter Topology Asymptotics
namespace Z
open Numerics
def Cnt (A : T2) : Prop := ∀ v < 2, ∀ x, Nice x → bf nP (hfn v) (co ee x) (co ee x)-kap v*(ip 1 x x-∑ i ∈ range nP, co ee x i^2)+the v*tau nP ee A 0.045 x x ≤ hl x x
lemma bf_cgv {n M} {x y : V1} (h : ∀ i < n, x i = y i) : bf n M x x = bf n M y y := by
  simp only [bf_def]; /-> ⊢ ∑ i ∈ range n, ∑ j ∈ range n, x i * M i j * x j = ∑ i ∈ range n, ∑ j ∈ range n, y i * M i j * y j -/ exact sumc fun i p => sumc fun j q => by rw [h i p, h j q]

lemma Qj_ap (n e x) : Qj n e x = x-lc n e (co e x) := rfl
def FO (t : BF V1) (k s l : ℕ) : BF V1 := bf nP (oF k s l)-oS k s l•t
lemma FO_eq (t k s l v) : FO t k s l v v = MF nP (zM k) s l v v-hv k s l*BB nP (zC k) (fun l => if 0 < ne k then sig l else 0) t s l v v := by
  have d : dot nP = bf nP dlt := by unfold dot; /-> ⊢ (bf nP fun i j => if i = j then 1 else 0) = bf nP dlt -/ congr
  unfold FO MF BB CF oF oS
  --> ⊢ (((bf nP fun i j => (if l < 2 then zM k (2 * s + l) i j else -hv k s l * zC k s i j) - hv k s l * 1e-7 * dlt i j) - (hv k s l * if 0 < ne k then sig l else 0) • t) v) v = ((if l < 2 then bf nP (zM k (2 * s + l)) else 0) v) v - hv k s l * (((if l < 2 then 0 else bf nP (zC k s)) + 1e-7 • dot nP + … l • t) v) v
  by_cases h : l < 2 <;> simp only [h, if_true, if_false, d] <;> bil <;> simp only [bf_sub, bf_mul, LinearMap.zero_apply] <;> split_ifs <;> norm_num <;> ring
lemma FO_s (t k l v) : Fs (FO t k) l v v = bf nP (oFs k l) v v-oSs k l*t v v := by
  unfold Fs FO oFs oSs; bil; simp only [bf_mul, bf_add]; norm_num; /-> ⊢ 1 / 2 * (((bf nP (oF k 0 l)) v) v - oS k 0 l * (t v) v + (((bf nP (oF k 1 l)) v) v - oS k 1 l * (t v) v)) = 1 / 2 * (((bf nP (oF k 0 l)) v) v + ((bf nP (oF k 1 l)) v) v) - 1 / 2 * (oS k 0 l + oS k 1 l) * (t v) v -/ ring
lemma FO_ap (t k s l v) : FO t k s l v v = bf nP (oF k s l) v v-oS k s l*t v v := rfl
lemma oneb {N} (le : nP ≤ N) (n2 : 2 ≤ nP) {v : V1} {H M : T2} {κ θ σ t h : ℝ} {d z : V1} (t0 : 0 ≤ t)
    (c : bf nP H v v-κ*∑ i ∈ Ico nP N, v i*v i+θ*t ≤ h)
    (P : d 2 ≤ -κ ∧ σ ≤ θ ∧ psd nP fun i j => H i j+M i j+dlt i j*(z i-d (min i 2))) (hz : ∀ i, z i*v i = 0) :
    ∑ i ∈ range N, d (min i 2)*(v i*v i) ≤ h+bf nP M v v-σ*t := by
  have p := P.2.2 v; rw [← bf_def] at p
  --> p : 0 ≤ ((bf nP fun i j => H i j + M i j + dlt i j * (z i - d (min i 2))) v) v
  simp only [bf_add, dlt_eq, ite_mul, one_mul, zero_mul, bf_dg] at p
  --> p : 0 ≤ ((bf nP H) v) v + ((bf nP M) v) v + ∑ i ∈ range nP, (z i - d (min i 2)) * (v i * v i)
  have a : ∑ i ∈ range nP, (z i-d (min i 2))*(v i*v i) = -∑ i ∈ range nP, d (min i 2)*(v i*v i) := by
    rw [← sum_neg_distrib]; /-> ⊢ ∑ i ∈ range nP, (z i - d (min i 2)) * (v i * v i) = ∑ x ∈ range nP, -(d (min x 2) * (v x * v x)) -/ exact sumc fun i _ => by linear_combination v i*hz i
  have b : ∑ i ∈ Ico nP N, d (min i 2)*(v i*v i) ≤ -κ*∑ i ∈ Ico nP N, v i*v i := by
    rw [mul_sum]; refine sum_le_sum fun i q => ?_
    --> i : ℕ;  q : i ∈ Ico nP N  ⊢ d (min i 2) * (v i * v i) ≤ -κ * (v i * v i)
    rw [min_eq_right (n2.trans (mem_Ico.1 q).1)]; /-> ⊢ d 2 * (v i * v i) ≤ -κ * (v i * v i) -/ exact mul_le_mul_of_nonneg_right P.1 (mul_self_nonneg _)
  rw [← sum_range_add_sum_Ico _ le]; /-> ⊢ ∑ k ∈ range nP, d (min k 2) * (v k * v k) + ∑ k ∈ Ico nP N, d (min k 2) * (v k * v k) ≤ h + ((bf nP M) v) v - σ * t -/ linarith [mul_le_mul_of_nonneg_right P.2.1 t0]
lemma ok2_eq {a b} (h : vl a b) : ok2 a b = 1 := if_pos h
lemma lower (f : Facts) (n2 : 2 ≤ nP) {A} (C : Cnt A) : (sy ee).In nP 1 (-1.4) vE vL := by
  refine dens (eeON f) (fun i => GS_nice (eeG i)) n2 fun N d le o he ψ as => ?_
  --> N : ℕ;  d : ℕ → Space → ℝ;  le : nP ≤ N;  o : ON N d;  he : ∀ i < nP, d i = ee i;  ψ : T5;  as : AS ψ
  --> ⊢ (vE * NN N ψ + 12 * ((bf nP vL) fun x => ψ x 0 1 0 1) fun x => ψ x 0 1 0 1) ≤ En N (LinearMap.compl₁₂ (1 • h1 + -1.4 • ip fp) (lc N d) (lc N d)) (1 • ww N d) ψ
  obtain ⟨t, ht⟩ : ∃ t, t = (tau nP ee A 0.045).compl₁₂ (lc N d) (lc N d) := ⟨_, rfl⟩
  have cv (v) (i) (p : i < nP) : co ee (lc N d v) i = v i := by rw [co_ap, ← he i p, o.co _ (p.trans_le le)]
  have nv (v) : Nice (lc N d v) := lc_mem NS o.1 v
  have c : Ctx nP N d 0.045 t := by
    refine ⟨n2, le, o, fun i p => he i p ▸ eeG i, fun ρ r v => ?_⟩
    --> ρ : Space → ℝ;  r : ρ ∈ GS;  v : ℕ → ℝ
    --> ⊢ 2 * ∑ i ∈ Ico nP N, v i * ((ip 1) ρ) (d i) ≤ (t v) v + ((DP nP d 45e-3) ρ) ρ
    have q : Qj nP ee (lc N d v) = ∑ i ∈ Ico nP N, v i•d i := by
      rw [Qj_ap, sum_Ico_eq_sub _ le, lc_def nP]; congr 1; /-> ⊢ ∑ i ∈ range nP, (co ee) ((lc N d) v) i • ee i = ∑ k ∈ range nP, v k • d k -/ exact sumc fun i p => by rw [cv v i p, he i p]
    have D : DP nP d 0.045 = DP nP ee 0.045 := by unfold DP; congr 2; /-> ⊢ ∑ i ∈ range nP, (LinearMap.mul ℝ ℝ).compl₁₂ ((ip 1) (d i)) ((ip 1) (d i)) = ∑ i ∈ range nP, (LinearMap.mul ℝ ℝ).compl₁₂ ((ip 1) (ee i)) ((ip 1) (ee i)) -/ exact sum_congr rfl fun i p => by rw [he i (mem_range.1 p)]
    have := tau_dual (eeON f) A (ε := 0.045) (by norm_num) r (nv v)
    --> this : 2 * ((ip 1) ρ) ((Qj nP ee) ((lc N d) v)) ≤ ((tau nP ee A 45e-3) ((lc N d) v)) ((lc N d) v) + ((DP nP ee 45e-3) ρ) ρ
    rw [q, map_sum] at this; simp only [map_smul] at this; rw [D, ht]; /-> this : 2 * ∑ x ∈ Ico nP N, v x • ((ip 1) ρ) (d x) ≤ …  ⊢ … ≤ ((LinearMap.compl₁₂ (tau nP ee A 45e-3) (lc N d) (lc N d)) v) v + ((DP nP ee 45e-3) ρ) ρ -/ exact this
  rw [one_smul ℝ (ww N d)]
  --> ⊢ … ≤ En N … (ww N d) ψ
  generalize hh : ((1:ℝ)•h1+(-1.4:ℝ)•ip fp).compl₁₂ (lc N d) (lc N d) = h
  --> h : (ℕ → ℝ) →ₗ[ℝ] (ℕ → ℝ) →ₗ[ℝ] ℝ
  --> hh : LinearMap.compl₁₂ (1 • h1 + -1.4 • ip fp) (lc N d) (lc N d) = h
  --> ⊢ (vE * NN N ψ + 12 * ((bf nP vL) fun x => ψ x 0 1 0 1) fun x => ψ x 0 1 0 1) ≤ En N h (ww N d) ψ
  have K (w) (p : w < 2) (v) : bf nP (hfn w) v v-kap w*∑ i ∈ Ico nP N, v i*v i+the w*t v v ≤ h v v := by
    have := C w p _ (nv v)
    --> this : ((bf nP (hfn w)) ((co ee) ((lc N d) v))) ((co ee) ((lc N d) v)) - kap w * (((ip 1) ((lc N d) v)) ((lc N d) v) - ∑ i ∈ range nP, (co ee) ((lc N d) v) i ^ 2) + the w * ((tau nP ee A 45e-3) ((lc N d) v)) ((lc N d) v) ≤ (hl ((lc N d) v)) ((lc N d) v)
    rw [bf_cgv (cv v), o.ip, sumc (n := nP) (g := fun i => v i*v i) fun i p => by rw [cv v i p, sq]] at this
    --> this : ((bf nP (hfn w)) v) v - kap w * (∑ i ∈ range N, v i * v i - ∑ i ∈ range nP, v i * v i) + … ≤ (hl ((lc N d) v)) ((lc N d) v)
    rw [sum_Ico_eq_sub _ le, ← hh, ht]; simp only [LinearMap.compl₁₂_apply]; unfold hl at this; bil at this ⊢; /-> this : … ≤ (h1 ((lc N d) v)) ((lc N d) v) - 1.4 * ((ip fp) ((lc N d) v)) ((lc N d) v)  ⊢ ((bf nP (hfn w)) v) v - kap w * (∑ k ∈ range N, v k * v k - ∑ k ∈ range nP, v k * v k) + the w * ((tau nP ee A 45e-3) ((lc N d) v)) ((lc N d) v) ≤ 1 * (h1 ((lc N d) v)) ((lc N d) v) + -1.4 * ((ip fp) ((lc N d) v)) ((lc N d) v) -/ linarith
  have cs' (o) (p : o < 3) {a b c'} (x : a < 3) (y : b < 3) (z : c' < 3) := theCas f c he (f.cs o p a x b y c' z)
  --> cs' : ∀ o < 3, ∀ {a b c' : ℕ}, a < 3 → b < 3 → c' < 3 → Cas N (gK (Numerics.cs o a b c')) (ww N d) (okk (Numerics.cs o a b c')) (MF nP (zM (Numerics.cs o a b c'))) (BB nP (zC (Numerics.cs o a b c')) (fun l => if 0 < ne (Numerics.cs o a b c') then sig l else 0) t)
  have G1 (o) (p : o < 3) {a b c'} (x : a < 3) (y : b < 3) (z : c' < 3) (e : cf (Numerics.cs o a b c') 4 = 0) : Gd1 N (ww N d) (okk (Numerics.cs o a b c')) (FO t (Numerics.cs o a b c')) :=
    (cs' o p x y z).g1 fun s _ l _ v => by rw [FO_eq]; simp [hv, e]
  have O {a b c} (x : a < 3) (y : b < 3) (z : c < 3) {ξ} (k : OK False a b c ξ) : okk (Numerics.cs 1 a b c) ξ := by
    have := f.cud a x b y c z; simp only [cu] at this
    refine ⟨fun i j q => q.elim (fun q => k.2.1 i j q.1 (by omega)) fun q => k.2.2 i j q.1 (by omega), fun q => by omega⟩
  refine five as (n2.trans le) h (bf nP vL) _ (fun a b c => FO t (Numerics.cs 0 a b c)) (fun a b c => FO t (Numerics.cs 1 a b c)) (fun a b c => FO t (Numerics.cs 2 a b c)) (od 0) (od 1) vE ?_ ?_ ?_ ?_ ?_ ?_ ?_ ?_
  --> ⊢ ∀ a < 3, ∀ b < 3, ∀ c < 3, vl b c → Gd1 N (ww N d) (OK True a a a) (FO t (Numerics.cs 0 a b c))
  · intro a x b y c z _ ξ k
    --> a : ℕ;  x : a < 3;  b : ℕ;  y : b < 3;  c : ℕ;  z : c < 3;  a✝ : vl b c;  ξ : T2;  k : OK True a a a ξ
    --> ⊢ ((two N (FO t (Numerics.cs 0 a b c))) ξ) ξ ≤ ((ww N d) ξ) ξ
    have u := f.css a x b y c z; have u0 := u 0 (by simp); have u1 := u 1 (by simp); have u2 := u 2 (by simp)
    --> u : ∀ j < 3, cf (Numerics.cs 0 a b c) 4 = 0 ∧ cf (Numerics.cs 2 a b c) 4 = 0 ∧ (cf (Numerics.cs 0 a b c) (j + 1) = a ∨ cf (Numerics.cs 0 a b c) (j + 1) = 2) ∧ cf (Numerics.cs 2 a b c) (j + 1) = 2
    --> u0 : cf (Numerics.cs 0 a b c) 4 = 0 ∧ cf (Numerics.cs 2 a b c) 4 = 0 ∧ (cf (Numerics.cs 0 a b c) (0 + 1) = a ∨ cf (Numerics.cs 0 a b c) (0 + 1) = 2) ∧ cf (Numerics.cs 2 a b c) (0 + 1) = 2
    --> u1 : cf (Numerics.cs 0 a b c) 4 = 0 ∧ cf (Numerics.cs 2 a b c) 4 = 0 ∧ (cf (Numerics.cs 0 a b c) (1 + 1) = a ∨ cf (Numerics.cs 0 a b c) (1 + 1) = 2) ∧ cf (Numerics.cs 2 a b c) (1 + 1) = 2
    --> u2 : cf (Numerics.cs 0 a b c) 4 = 0 ∧ cf (Numerics.cs 2 a b c) 4 = 0 ∧ (cf (Numerics.cs 0 a b c) (2 + 1) = a ∨ cf (Numerics.cs 0 a b c) (2 + 1) = 2) ∧ cf (Numerics.cs 2 a b c) (2 + 1) = 2
    simp only [Nat.reduceAdd] at u0 u1 u2
    --> u0 : cf (Numerics.cs 0 a b c) 4 = 0 ∧ cf (Numerics.cs 2 a b c) 4 = 0 ∧ (cf (Numerics.cs 0 a b c) 1 = a ∨ cf (Numerics.cs 0 a b c) 1 = 2) ∧ cf (Numerics.cs 2 a b c) 1 = 2
    --> u1 : cf (Numerics.cs 0 a b c) 4 = 0 ∧ cf (Numerics.cs 2 a b c) 4 = 0 ∧ (cf (Numerics.cs 0 a b c) 2 = a ∨ cf (Numerics.cs 0 a b c) 2 = 2) ∧ cf (Numerics.cs 2 a b c) 2 = 2
    --> u2 : cf (Numerics.cs 0 a b c) 4 = 0 ∧ cf (Numerics.cs 2 a b c) 4 = 0 ∧ (cf (Numerics.cs 0 a b c) 3 = a ∨ cf (Numerics.cs 0 a b c) 3 = 2) ∧ cf (Numerics.cs 2 a b c) 3 = 2
    exact G1 0 (by simp) x y z u0.1 ξ ⟨fun i j q => q.elim (fun q => k.2.1 i j q.1 (by omega)) fun q => k.2.2 i j q.1 (by omega), fun _ => k.1 trivial⟩
  --> ⊢ ∀ a < 3, ∀ b < 3, ∀ c < 3, Gd1 N (ww N d) (OK True 2 2 2) (FO t (Numerics.cs 2 a b c))
  · intro a x b y c z ξ k
    --> a : ℕ;  x : a < 3;  b : ℕ;  y : b < 3;  c : ℕ;  z : c < 3;  ξ : T2;  k : OK True 2 2 2 ξ
    --> ⊢ ((two N (FO t (Numerics.cs 2 a b c))) ξ) ξ ≤ ((ww N d) ξ) ξ
    have u := f.css a x b y c z; have u0 := u 0 (by simp); have u1 := u 1 (by simp); have u2 := u 2 (by simp)
    --> u : ∀ j < 3, cf (Numerics.cs 0 a b c) 4 = 0 ∧ cf (Numerics.cs 2 a b c) 4 = 0 ∧ (cf (Numerics.cs 0 a b c) (j + 1) = a ∨ cf (Numerics.cs 0 a b c) (j + 1) = 2) ∧ cf (Numerics.cs 2 a b c) (j + 1) = 2
    --> u0 : cf (Numerics.cs 0 a b c) 4 = 0 ∧ cf (Numerics.cs 2 a b c) 4 = 0 ∧ (cf (Numerics.cs 0 a b c) (0 + 1) = a ∨ cf (Numerics.cs 0 a b c) (0 + 1) = 2) ∧ cf (Numerics.cs 2 a b c) (0 + 1) = 2
    --> u1 : cf (Numerics.cs 0 a b c) 4 = 0 ∧ cf (Numerics.cs 2 a b c) 4 = 0 ∧ (cf (Numerics.cs 0 a b c) (1 + 1) = a ∨ cf (Numerics.cs 0 a b c) (1 + 1) = 2) ∧ cf (Numerics.cs 2 a b c) (1 + 1) = 2
    --> u2 : cf (Numerics.cs 0 a b c) 4 = 0 ∧ cf (Numerics.cs 2 a b c) 4 = 0 ∧ (cf (Numerics.cs 0 a b c) (2 + 1) = a ∨ cf (Numerics.cs 0 a b c) (2 + 1) = 2) ∧ cf (Numerics.cs 2 a b c) (2 + 1) = 2
    simp only [Nat.reduceAdd] at u0 u1 u2
    --> u0 : cf (Numerics.cs 0 a b c) 4 = 0 ∧ cf (Numerics.cs 2 a b c) 4 = 0 ∧ (cf (Numerics.cs 0 a b c) 1 = a ∨ cf (Numerics.cs 0 a b c) 1 = 2) ∧ cf (Numerics.cs 2 a b c) 1 = 2
    --> u1 : cf (Numerics.cs 0 a b c) 4 = 0 ∧ cf (Numerics.cs 2 a b c) 4 = 0 ∧ (cf (Numerics.cs 0 a b c) 2 = a ∨ cf (Numerics.cs 0 a b c) 2 = 2) ∧ cf (Numerics.cs 2 a b c) 2 = 2
    --> u2 : cf (Numerics.cs 0 a b c) 4 = 0 ∧ cf (Numerics.cs 2 a b c) 4 = 0 ∧ (cf (Numerics.cs 0 a b c) 3 = a ∨ cf (Numerics.cs 0 a b c) 3 = 2) ∧ cf (Numerics.cs 2 a b c) 3 = 2
    exact G1 2 (by simp) x y z u0.2.1 ξ ⟨fun i j q => by omega, fun _ => k.1 trivial⟩
  --> ⊢ ∀ a < 3, ∀ b < 3, ∀ c < 3, FO t (Numerics.cs 1 a b c) = FO t (Numerics.cs 1 b a c)
  · intro a x b y c z; /-> a : ℕ;  x : a < 3;  b : ℕ;  y : b < 3;  c : ℕ;  z : c < 3 -/ rw [(f.cud a x b y c z).1]
  --> ⊢ ∀ a < 3, ∀ b < 3, ∀ c < 3, vl a b → (a = 2 ↔ b = 2) → Gd1 N (ww N d) (OK False a b c) (FO t (Numerics.cs 1 a b c))
  · intro a x b y c z _ e ξ k
    --> a : ℕ;  x : a < 3;  b : ℕ;  y : b < 3;  c : ℕ;  z : c < 3;  a✝ : vl a b;  e : a = 2 ↔ b = 2;  ξ : T2
    --> k : OK False a b c ξ  ⊢ ((two N (FO t (Numerics.cs 1 a b c))) ξ) ξ ≤ ((ww N d) ξ) ξ
    refine G1 1 (by simp) x y z ?_ ξ (O x y z k)
    --> ⊢ cf (Numerics.cs 1 a b c) 4 = 0
    have := (f.cud a x b y c z).2.2.2.2.2; simp only [cu] at this; /-> this : cf (Numerics.cs 1 a b c) 4 = 0 ∨ gK (Numerics.cs 1 a b c) = 1 ∧ a ≠ b ∧ (a = 2 ∨ b = 2) -/ omega
  --> ⊢ ∀ b < 2, ∀ c < 3, GdW N (ww N d) (OK False 2 b c) (FO t (Numerics.cs 1 2 b c))
  · intro b y c z ξ k s
    --> b : ℕ;  y : b < 2;  c : ℕ;  z : c < 3;  ξ : ℕ → T2;  k : ∀ (j : ℕ), 2 ≤ j → OK False 2 b c (ξ j)
    --> s : ∀ (i j : ℕ), ξ i j = -ξ j i
    --> ⊢ 0 ≤ ∑ j ∈ Ico 2 N, (((ww N d) (ξ j)) (ξ j) - ((two N (FO t (Numerics.cs 1 2 b c))) (ξ j)) (ξ j))
    have x : 2 < 3 := by simp
    have y : b < 3 := by omega
    by_cases e : cf (Numerics.cs 1 2 b c) 4 = 1
    --> e : cf (Numerics.cs 1 2 b c) 4 = 1
    · have u := (f.cud 2 x b y c z).2.2.2.2.2; simp only [cu] at u
      --> u : cf (Numerics.cs 1 2 b c) 4 = 0 ∨ gK (Numerics.cs 1 2 b c) = 1 ∧ 2 ≠ b ∧ (True ∨ b = 2)
      have q := cs' 1 (by simp) x y z; rw [show gK (Numerics.cs 1 2 b c) = 1 by omega] at q
      --> q : Cas N 1 (ww N d) (okk (Numerics.cs 1 2 b c)) (MF nP (zM (Numerics.cs 1 2 b c))) (BB nP (zC (Numerics.cs 1 2 b c)) (fun l => if 0 < ne (Numerics.cs 1 2 b c) then sig l else 0) t)
      exact q.gW (n2.trans le) (fun s _ l _ v => by rw [FO_eq]; congr 2; norm_num [hv, e]) ξ (fun j p => O x y z (k j p)) s
    --> e : ¬cf (Numerics.cs 1 2 b c) 4 = 1
    · exact sum_nonneg fun j p => sub_nonneg.2 ((cs' 1 (by simp) x y z).g1 (fun s _ l _ v => by rw [FO_eq]; simp [hv, e]) _ (O x y z (k j (mem_Ico.1 p).1)))
  --> ⊢ ∀ a < 3, ∀ b < 3, ∀ c < 3, ∀ e < 3, vl a b → vl c e → ∀ (v : V1), (∀ i < 2, i = a ∨ i = b → v i = 0) → ∑ i ∈ range N, od 0 a b c e (min i 2) * (v i * v i) + ((if a + b = 1 ∧ c + e = 1 then bf nP vL else 0) v) v ≤ ((h + Fs (FO t (Numerics.cs 0 b c e)) a + Fs (FO t (Numerics.cs 0 a c e)) b + FO t (Numerics.cs 1 a b e) 0 c + FO t (Numerics.cs 1 a b c) 0 e) v) v
  · intro a x b y c' z e w p q v hz
    --> a : ℕ;  x : a < 3;  b : ℕ;  y : b < 3;  c' : ℕ;  z : c' < 3;  e : ℕ;  w : e < 3;  p : vl a b
    --> q : vl c' e;  v : V1;  hz : ∀ i < 2, i = a ∨ i = b → v i = 0
    --> ⊢ ∑ i ∈ range N, od 0 a b c' e (min i 2) * (v i * v i) + ((if a + b = 1 ∧ c' + e = 1 then bf nP vL else 0) v) v ≤ ((h + Fs (FO t (Numerics.cs 0 b c' e)) a + Fs (FO t (Numerics.cs 0 a c' e)) b + FO t (Numerics.cs 1 a b e) 0 c' + FO t (Numerics.cs 1 a b c') 0 e) v) v
    have := oneb le n2 (c.nn v) (K (ov a b c' e) (by unfold ov; split_ifs <;> simp) v) (f.ou a x b y c' z e w 0 (by simp [ok2_eq p, ok2_eq q])) (fun i => by split_ifs with k; /-> i : ℕ;  k : i < 2 ∧ (i = a ∨ i = b)  ⊢ 1000000000000000 * v i = 0 -/ exacts [by simp [hz i k.1 k.2], by simp])
    --> this : ∑ i ∈ range N, od 0 a b c' e (min i 2) * (v i * v i) ≤ (h v) v + ((bf nP fun i j => oFs (Numerics.cs 0 b c' e) a i j + oFs (Numerics.cs 0 a c' e) b i j + oF (Numerics.cs 1 a b e) 0 c' i j + oF (Numerics.cs 1 a b c') 0 e i j - (if a + b = 1 ∧ c' + e = 1 then 1 else 0) * vL i j) v) v - (oSs (Numerics.cs 0 b c' e) a + oSs (Numerics.cs 0 a c' e) b + oS (Numerics.cs 1 a b e) 0 c' + oS (Numerics.cs 1 a b c') 0 e) * (t v) v
    simp only [bf_add, bf_sub, bf_mul] at this; bil; simp only [FO_s, FO_ap]
    --> this : … ≤ (h v) v + (((bf nP (oFs (Numerics.cs 0 b c' e) a)) v) v + ((bf nP (oFs (Numerics.cs 0 a c' e) b)) v) v + ((bf nP (oF (Numerics.cs 1 a b e) 0 c')) v) v + ((bf nP (oF (Numerics.cs 1 a b c') 0 e)) v) v - … * ((bf nP vL) v) v) - …
    --> ⊢ … ≤ (h v) v + (((bf nP (oFs (Numerics.cs 0 b c' e) a)) v) v - oSs (Numerics.cs 0 b c' e) a * (t v) v) + (((bf nP (oFs (Numerics.cs 0 a c' e) b)) v) v - oSs (Numerics.cs 0 a c' e) b * (t v) v) + (((bf nP (oF (Numerics.cs 1 a b e) 0 c')) v) v - oS (Numerics.cs 1 a b e) 0 c' * (t v) v) + (((bf nP (oF (Numerics.cs 1 a b c') 0 e)) v) v - oS (Numerics.cs 1 a b c') 0 e * (t v) v)
    split_ifs at this ⊢ <;> simp only [LinearMap.zero_apply, Nat.cast_one, Nat.cast_zero, one_mul, zero_mul] at this ⊢ <;> linarith
  --> ⊢ ∀ a < 3, ∀ b < 3, ∀ c < 3, ∀ e < 3, vl a b → vl a c → vl b c → ∀ (v : V1), (∀ i < 2, i = e → v i = 0) → ∑ i ∈ range N, od 1 a b c e (min i 2) * (v i * v i) ≤ ((h + Fs (FO t (Numerics.cs 2 a b c)) e + FO t (Numerics.cs 1 b c e) 1 a + FO t (Numerics.cs 1 a c e) 1 b + FO t (Numerics.cs 1 a b e) 1 c) v) v
  · intro a x b y c' z e w p q r v hz
    --> a : ℕ;  x : a < 3;  b : ℕ;  y : b < 3;  c' : ℕ;  z : c' < 3;  e : ℕ;  w : e < 3;  p : vl a b
    --> q : vl a c';  r : vl b c';  v : V1;  hz : ∀ i < 2, i = e → v i = 0
    --> ⊢ ∑ i ∈ range N, od 1 a b c' e (min i 2) * (v i * v i) ≤ ((h + Fs (FO t (Numerics.cs 2 a b c')) e + FO t (Numerics.cs 1 b c' e) 1 a + FO t (Numerics.cs 1 a c' e) 1 b + FO t (Numerics.cs 1 a b e) 1 c') v) v
    have := oneb le n2 (c.nn v) (K 1 (by simp) v) (f.od a x b y c' z e w 0 (by simp [ok2_eq p, ok2_eq q, ok2_eq r])) (fun i => by split_ifs with k; /-> i : ℕ;  k : i < 2 ∧ i = e  ⊢ 1000000000000000 * v i = 0 -/ exacts [by simp [hz i k.1 k.2], by simp])
    --> this : ∑ i ∈ range N, od 1 a b c' e (min i 2) * (v i * v i) ≤ (h v) v + ((bf nP fun i j => oFs (Numerics.cs 2 a b c') e i j + oF (Numerics.cs 1 b c' e) 1 a i j + oF (Numerics.cs 1 a c' e) 1 b i j + oF (Numerics.cs 1 a b e) 1 c' i j) v) v - (oSs (Numerics.cs 2 a b c') e + oS (Numerics.cs 1 b c' e) 1 a + oS (Numerics.cs 1 a c' e) 1 b + oS (Numerics.cs 1 a b e) 1 c') * (t v) v
    simp only [bf_add] at this; bil; simp only [FO_s, FO_ap]; linarith
  --> ⊢ ∀ a < 3, ∀ b < 3, ∀ c < 3, ∀ l < 3, ∀ m < 3, vl a b → vl a c → vl b c → vl l m → vE ≤ od 0 b c l m a + od 0 a c l m b + od 0 a b l m c + od 1 a b c m l + od 1 a b c l m
  · intro a x b y c z l u m w p q r s
    --> a : ℕ;  x : a < 3;  b : ℕ;  y : b < 3;  c : ℕ;  z : c < 3;  l : ℕ;  u : l < 3;  m : ℕ;  w : m < 3
    --> p : vl a b;  q : vl a c;  r : vl b c;  s : vl l m
    exact f.oE a x b y c z l u m w 0 (by simp [ok2_eq p, ok2_eq q, ok2_eq r, ok2_eq s])
lemma bf_dl (n) : bf n dlt = dot n := by unfold dot; /-> ⊢ bf n dlt = bf n fun i j => if i = j then 1 else 0 -/ congr
lemma lower1 (f : Facts) (n2 : 2 ≤ nP) : (sy ee).In nP 0 0 (-1) dlt := by
  refine dens (eeON f) (fun i => GS_nice (eeG i)) n2 fun N d le o he ψ as => ?_
  --> N : ℕ;  d : ℕ → Space → ℝ;  le : nP ≤ N;  o : ON N d;  he : ∀ i < nP, d i = ee i;  ψ : T5;  as : AS ψ
  --> ⊢ (-1 * NN N ψ + 12 * ((bf nP dlt) fun x => ψ x 0 1 0 1) fun x => ψ x 0 1 0 1) ≤ En N (LinearMap.compl₁₂ (0 • h1 + 0 • ip fp) (lc N d) (lc N d)) (0 • ww N d) ψ
  have a := NN_val as (n2.trans le)
  --> a : (12 * ((dot N) fun x => ψ x 0 1 0 1) fun x => ψ x 0 1 0 1) ≤ NN N ψ
  have b (v) : dot nP v v ≤ dot N v v := by
    simp only [dot_def]; /-> ⊢ ∑ i ∈ range nP, v i * v i ≤ ∑ i ∈ range N, v i * v i -/ exact sum_le_sum_of_subset_of_nonneg (range_mono le) fun _ _ _ => mul_self_nonneg _
  rw [zero_smul ℝ (ww N d)]
  --> ⊢ … ≤ En N … 0 ψ
  refine le_trans ?_ (F_val as (n2.trans le) _ (by simp))
  --> ⊢ … ≤ 12 * (… fun x => ψ x 0 1 0 1) fun x => ψ x 0 1 0 1
  simp only [LinearMap.compl₁₂_apply, bf_dl]; bil; /-> ⊢ (-1 * NN N ψ + 12 * ((dot nP) fun x => ψ x 0 1 0 1) fun x => ψ x 0 1 0 1) ≤ 12 * (0 * (h1 ((lc N d) fun x => ψ x 0 1 0 1)) ((lc N d) fun x => ψ x 0 1 0 1) + 0 * ((ip fp) ((lc N d) fun x => ψ x 0 1 0 1)) ((lc N d) fun x => ψ x 0 1 0 1)) -/ linarith [b (ψ · 0 1 0 1)]
lemma ON.py {n e} (o : ON n e) (x y) : Z.ip 1 (Qj n e x) (Qj n e y) = Z.ip 1 x y-∑ i ∈ range n, Z.co e x i*Z.co e y i := by
  rw [Qj_ap n e x]; bil; rw [o.Q, Qj_ap, map_sub, ip_comm _ x (lc _ _ _), lc_l]; /-> ⊢ ((Z.ip 1) x) y - ∑ i ∈ range n, (Z.co e) y i * ((Z.ip 1) (e i)) x - 0 = … -/ simp [co_ap, mul_comm]
lemma ip_w (w x y : F1) : ip w x y = ip 1 (w*x) y := by simp [ip_def, mul_assoc]
lemma lower2 (f : Facts) (n2 : 2 ≤ nP) {F : T2} (hF : ∀ i < nP, ∀ j < nP, F i j = ip fp (ee i) (ee j)-20*(ip 1 (fp*ee i) (fp*ee j)-∑ k ∈ range nP, ip fp (ee i) (ee k)*ip fp (ee j) (ee k))) :
    (sy ee).In nP 0 1 (-0.05) fun i j => F i j+0.05*dlt i j := by
  refine dens (eeON f) (fun i => GS_nice (eeG i)) n2 fun N d le o he ψ as => ?_
  --> N : ℕ;  d : ℕ → Space → ℝ;  le : nP ≤ N;  o : ON N d;  he : ∀ i < nP, d i = ee i;  ψ : T5;  as : AS ψ
  --> ⊢ (-5e-2 * NN N ψ + 12 * ((bf nP fun i j => F i j + 5e-2 * dlt i j) fun x => ψ x 0 1 0 1) fun x => ψ x 0 1 0 1) ≤ En N (LinearMap.compl₁₂ (0 • h1 + 1 • ip fp) (lc N d) (lc N d)) (0 • ww N d) ψ
  have a := NN_val as (n2.trans le); have O := eeON f
  --> a : (12 * ((dot N) fun x => ψ x 0 1 0 1) fun x => ψ x 0 1 0 1) ≤ NN N ψ;  O : ON nP ee
  have nv (v) : Nice (lc N d v) := lc_mem NS o.1 v
  have nn {x} (h : Nice x) : 0 ≤ ip fp x x := ip_nn fp_dec.pot (fun _ => (exp_pos _).le) h.dec
  rw [zero_smul ℝ (ww N d), zero_smul, zero_add, one_smul]
  --> ⊢ … ≤ En N (LinearMap.compl₁₂ (ip fp) (lc N d) (lc N d)) 0 ψ
  refine le_trans ?_ (F_val as (n2.trans le) _ fun v => nn (nv v))
  --> ⊢ … ≤ 12 * (… fun x => ψ x 0 1 0 1) fun x => ψ x 0 1 0 1
  generalize (ψ · 0 1 0 1) = v at a ⊢
  --> v : ℕ → ℝ;  a : 12 * ((dot N) v) v ≤ NN N ψ  ⊢ -5e-2 * NN N ψ + 12 * (… v) v ≤ 12 * (… v) v
  have cv (i) (p : i < nP) : co ee (lc N d v) i = v i := by rw [co_ap, ← he i p, o.co _ (p.trans_le le)]
  have ge (v) : lc nP ee v ∈ GS := lc_mem _ (fun i _ => eeG i) v
  have nq {x} (h : Nice x) : Nice (Qj nP ee x) := NS.sub_mem h (GS_nice (ge _))
  have q : Qj nP ee (lc N d v) = lc N d v-lc nP ee v := by rw [Qj_ap, lc_def nP]; congr 1; /-> ⊢ ∑ i ∈ range nP, (co ee) ((lc N d) v) i • ee i = (lc nP ee) v -/ exact sumc fun i p => by rw [cv i p]
  have e : bf nP F v v = ip fp (lc nP ee v) (lc nP ee v)-20*ip 1 (Qj nP ee (fp*lc nP ee v)) (Qj nP ee (fp*lc nP ee v)) := by
    let L := Qj nP ee ∘ₗ LinearMap.mulLeft ℝ fp
    refine Eq.trans ?_ (lc_bf (ip fp-(20:ℝ)•(ip 1).compl₁₂ L L) nP ee ee v v).symm
    --> ⊢ ((bf nP F) v) v = ((bf nP fun i j => ((ip fp - 20 • LinearMap.compl₁₂ (ip 1) L L) (ee i)) (ee j)) v) v
    refine bf_cg (fun i p j q => ?_) _ _
    --> i : ℕ;  p : i < nP;  j : ℕ;  q : j < nP
    --> ⊢ F i j = ((ip fp - 20 • LinearMap.compl₁₂ (ip 1) L L) (ee i)) (ee j)
    rw [hF i p j q]; bil; /-> ⊢ ((ip fp) (ee i)) (ee j) - 20 * (((ip 1) (fp * ee i)) (fp * ee j) - ∑ k ∈ range nP, ((ip fp) (ee i)) (ee k) * ((ip fp) (ee j)) (ee k)) = ((ip fp) (ee i)) (ee j) - 20 * ((LinearMap.compl₁₂ (ip 1) L L) (ee i)) (ee j) -/ simp only [L, LinearMap.compl₁₂_apply, LinearMap.comp_apply, LinearMap.mulLeft_apply, O.py, co_ap, ip_w fp, ip_comm 1 (ee _) (fp*_)]
  have y := O.py (lc N d v) (lc N d v)
  --> y : ((ip 1) ((Qj nP ee) ((lc N d) v))) ((Qj nP ee) ((lc N d) v)) = ((ip 1) ((lc N d) v)) ((lc N d) v) - ∑ i ∈ range nP, (co ee) ((lc N d) v) i * (co ee) ((lc N d) v) i
  rw [o.ip, sumc (n := nP) (g := fun i => v i*v i) fun i p => by rw [cv i p]] at y
  --> y : … = ∑ i ∈ range N, v i * v i - ∑ i ∈ range nP, v i * v i
  have z : ip 1 (Qj nP ee (fp*lc nP ee v)) (Qj nP ee (lc N d v)) = ip fp (lc nP ee v) (Qj nP ee (lc N d v)) := by
    rw [Qj_ap _ _ (fp*_)]; bil; /-> ⊢ ((ip 1) (fp * (lc nP ee) v)) ((Qj nP ee) ((lc N d) v)) - ((ip 1) ((lc nP ee) ((co ee) (fp * (lc nP ee) v)))) ((Qj nP ee) ((lc N d) v)) = … -/ rw [O.Q, ip_w fp, sub_zero]
  have r : Nice ((20:ℝ)•Qj nP ee (fp*lc nP ee v)+(1:ℝ)•Qj nP ee (lc N d v)) := NS.add_mem (NS.smul_mem _ (nq (GS_nice (GS_mul (fp_eq ▸ gf_GS fG_pos) (ge v))))) (NS.smul_mem _ (nq (nv v)))
  have r := r.dec.nn; have s := nn (nq (nv v))
  --> r : 0 ≤ ((ip 1) …) (20 • (Qj nP ee) (fp * (lc nP ee) v) + 1 • (Qj nP ee) ((lc N d) v))
  --> s : 0 ≤ ((ip fp) ((Qj nP ee) ((lc N d) v))) ((Qj nP ee) ((lc N d) v))
  bil at r; rw [ip_comm 1 (Qj nP ee (lc N d v)) (Qj nP ee (fp*_)), z, y] at r; rw [q] at r s; bil at r s
  --> r : 0 ≤ 20 * (20 * ((ip 1) ((Qj nP ee) (fp * (lc nP ee) v))) ((Qj nP ee) (fp * (lc nP ee) v)) + 1 * (((ip fp) ((lc nP ee) v)) ((lc N d) v) - ((ip fp) ((lc nP ee) v)) ((lc nP ee) v))) + 1 * (20 * (((ip fp) ((lc nP ee) v)) ((lc N d) v) - ((ip fp) ((lc nP ee) v)) ((lc nP ee) v)) + 1 * (∑ i ∈ range N, v i * v i - ∑ i ∈ range nP, v i * v i))
  --> s : 0 ≤ ((ip fp) ((lc N d) v)) ((lc N d) v) - ((ip fp) ((lc nP ee) v)) ((lc N d) v) - (((ip fp) ((lc N d) v)) ((lc nP ee) v) - ((ip fp) ((lc nP ee) v)) ((lc nP ee) v))
  simp only [bf_add, bf_mul, bf_dl, dot_def, e, LinearMap.compl₁₂_apply] at a ⊢
  --> a : 12 * ∑ i ∈ range N, v i * v i ≤ NN N ψ
  --> ⊢ -5e-2 * NN N ψ + 12 * (((ip fp) ((lc nP ee) v)) ((lc nP ee) v) - 20 * ((ip 1) ((Qj nP ee) (fp * (lc nP ee) v))) ((Qj nP ee) (fp * (lc nP ee) v)) + 5e-2 * ∑ i ∈ range nP, v i * v i) ≤ 12 * ((ip fp) ((lc N d) v)) ((lc N d) v)
  linarith [ip_comm fp (lc N d v) (lc nP ee v)]
end Z
end

end
section
set_option maxHeartbeats 1000000
noncomputable section
open MeasureTheory Finset Real Filter Topology Asymptotics
namespace Z
open Numerics
lemma xm_eq (a b : Ga) (k) : xm (a 0) (a 1) (a 2) (a 3) (a 4) (a k) (b 0) (b 1) (b 2) (b 3) (b 4) (b k) k = gmul a b k := rfl
lemma xfG_eq : xfG 0 = fG := by
  funext k; /-> k : ℕ  ⊢ xfG 0 k = fG k -/ simp only [xfG, fG, xRn_eq]
lemma xV_eq (a) (c : Ga) (p : 0 < c 1) : xV a (c 0) (c 1) (c 2) (c 3) (c 4) = J (k1 0 (cen (Rn a))*gf c) := by
  rw [gf_k1 _ p, xV, xK0_eq p, xRn_eq]; /-> ⊢ c 0 * KK 0 (c 1) (xd2 (c 0) (c 1) (c 2) (c 3) (c 4) (Rn a 0) (Rn a 1) (Rn a 2) (Rn a 3) (Rn a 4)) = c 0 * KK 0 (c 1) (d2 c (Rn a)) -/ rfl
lemma xV1_eq (a) (c : Ga) (p : 0 < c 1) : xV1 a (c 0) (c 1) (c 2) (c 3) (c 4) = J (k1 1 (cen (Rn a))*gf c) := by
  rw [gf_k1 _ p, xV1, xK1_eq p, xRn_eq]; /-> ⊢ c 0 * KK 1 (c 1) (xd2 (c 0) (c 1) (c 2) (c 3) (c 4) (Rn a 0) (Rn a 1) (Rn a 2) (Rn a 3) (Rn a 4)) = c 0 * KK 1 (c 1) (d2 c (Rn a)) -/ rfl
lemma gT_eq (i j) : gT i j = TT (pg i) (pg j) := by
  rw [pg, pg, gf_TT (gGp i) (gGp j), gT, mul_comm]; push_cast; /-> ⊢ (3 / (gG i 1 + gG j 1) - 2 * xd2 (gG i 0) (gG i 1) (gG i 2) (gG i 3) (gG i 4) (gG j 0) (gG j 1) (gG j 2) (gG j 3) (gG j 4) / (gG i 1 + gG j 1) ^ 2) * gS i j = (3 / (gG i 1 + gG j 1) - 2 * d2 (gG i) (gG j) / (gG i 1 + gG j 1) ^ 2) * gov (gG i) (gG j) -/ rfl
lemma gH_eq (f : Facts) {i j} (a : i < nP) (b : j < nP) : gH i j = h1 (pg i) (pg j) := by
  simp [gH, h1, gT_eq, xZ_eq, xV_eq _ _ (pGp _), pG_px f a b, ip_def]
lemma gF_eq (f : Facts) {i j} (a : i < nP) (b : j < nP) : gF i j = ip fp (pg i) (pg j) := by
  rw [gF, xfG_eq, xov_eq _ _ fG_pos (pGp _), pG_px f a b, fp_eq, ip_def, ip_def, one_mul]
lemma php (a t) : 0 < ph a t 1 := by simp [ph, exp_pos]
def phi (a : ℕ) : F1 := ∑ t ∈ range (nph a), gf (ph a t)
lemma phiG (a) : phi a ∈ GS := sum_mem fun t _ => gf_GS (php a t)
lemma tri_sum (n) (g : ℕ → ℕ → ℝ) (h : ∀ s t, g s t = g t s) : ∑ s ∈ range n, (g s s+2*∑ t ∈ range s, g s t) = ∑ s ∈ range n, ∑ t ∈ range n, g t s := by
  induction n with
  --> ⊢ ∑ s ∈ range 0, (g s s + 2 * ∑ t ∈ range s, g s t) = ∑ s ∈ range 0, ∑ t ∈ range 0, g t s
  | zero => simp
  --> k : ∑ s ∈ range n, (g s s + 2 * ∑ t ∈ range s, g s t) = ∑ s ∈ range n, ∑ t ∈ range n, g t s
  --> ⊢ ∑ s ∈ range (n + 1), (g s s + 2 * ∑ t ∈ range s, g s t) = ∑ s ∈ range (n + 1), ∑ t ∈ range (n + 1), g t s
  | succ n k => rw [sum_range_succ, k]; simp only [sum_range_succ, sum_add_distrib, h n]; /-> ⊢ ∑ s ∈ range n, ∑ t ∈ range n, g t s + (g n n + 2 * ∑ x ∈ range n, g x n) = ∑ s ∈ range n, ∑ t ∈ range n, g t s + ∑ x ∈ range n, g x n + (∑ x ∈ range n, g x n + g n n) -/ ring
lemma cRes_eq (f : Facts) {i j} (a : i < nP) (b : j < nP) : cRes (px i j) = ∑ A ∈ range 3, Zn A/0.03*Res (cen (Rn A)) (phi A) (pg i) (pg j) := by
  refine sum_congr rfl fun A _ => ?_
  --> A : ℕ;  x✝ : A ∈ range 3  ⊢ (long)
  have p2 (s t) := gmul_pos (php A s) (php A t)
  --> p2 : ∀ (s t : ℕ), 0 < gmul (ph A s) (ph A t) 1  ⊢ (long)
  have e (s t P) : ph3 A s t P = gmul (gmul (ph A s) (ph A t)) (pG P) := rfl
  simp only [e, xV_eq _ _ (pGp _), xV1_eq _ _ (gmul_pos (p2 _ _) (pGp _)), xov_eq _ _ (php _ _) (pGp _), ← gf_mul (p2 _ _) (pGp _), ← gf_mul (php _ _) (php _ _), pG_px f a b, xZ_eq, Nat.cast_ofNat]
  --> ⊢ Zn A / 3e-2 * (J (k1 0 (cen (Rn A)) * (pg i * pg j)) - 2 * ∑ x ∈ range (nph A), ((ip 1) (gf (ph A x))) (pg i * pg j) + ∑ x ∈ range (nph A), (J (k1 1 (cen (Rn A)) * (gf (ph A x) * gf (ph A x) * (pg i * pg j))) + 2 * ∑ x_1 ∈ range x, J (k1 1 (cen (Rn A)) * (gf (ph A x) * gf (ph A x_1) * (pg i * pg j))))) = …
  rw [tri_sum _ (fun s t => J (k1 1 (cen (Rn A))*(gf (ph A s)*gf (ph A t)*(pg i*pg j)))) fun s t => by rw [mul_comm (gf _)]]
  --> ⊢ Zn A / 3e-2 * (… + ∑ s ∈ range (nph A), ∑ t ∈ range (nph A), J (k1 1 (cen (Rn A)) * (gf (ph A t) * gf (ph A s) * (pg i * pg j)))) = …
  refine congrArg₂ _ (by norm_num) ?_
  --> ⊢ J (k1 0 (cen (Rn A)) * (pg i * pg j)) - 2 * ∑ x ∈ range (nph A), ((ip 1) (gf (ph A x))) (pg i * pg j) + ∑ s ∈ range (nph A), ∑ t ∈ range (nph A), J (k1 1 (cen (Rn A)) * (gf (ph A t) * gf (ph A s) * (pg i * pg j))) = ((Res (cen (Rn A)) (phi A)) (pg i)) (pg j)
  simp only [Res, LinearMap.add_apply, LinearMap.sub_apply, LinearMap.smul_apply, ip_def, phi, sum_mul, mul_sum, map_sum, one_mul, smul_eq_mul, mul_assoc]
def php' (p : ℕ) : F1 := phT phi*pg p
lemma phpG (p) : php' p ∈ GS := GS_mul (phT_GS fun A _ => phiG A) (pgG p)
lemma cq_eq (p a t) : cq p a t = gmul (ph a t) (gG p) := rfl
lemma cqf_eq (p) : cqf p = gmul fG (gG p) := by rw [← xfG_eq]; /-> ⊢ cqf p = gmul (xfG 0) (gG p) -/ rfl
lemma cqp (p a t) : 0 < cq p a t 1 := gmul_pos (php a t) (gGp p)
lemma cqfp (p) : 0 < cqf p 1 := cqf_eq p ▸ gmul_pos fG_pos (gGp p)
lemma php_eq (p) : php' p = ∑ a ∈ range 3, Zn a•∑ t ∈ range (nph a), gf (cq p a t)+(1.4:ℝ)•gf (cqf p) := by
  simp only [php', phT, phi, cq_eq, cqf_eq, ← gf_mul (php _ _) (gGp _), ← gf_mul fG_pos (gGp _), add_mul, sum_mul, smul_mul_assoc, fp_eq, pg]
lemma xP_eq (p) (c : Ga) (h : 0 < c 1) : xP p (c 0) (c 1) (c 2) (c 3) (c 4) = DD 0 (php' p) (gf c) := by
  simp only [xP, xD_eq _ _ (cqp _ _ _) h, xD_eq _ _ (cqfp _) h, php_eq, xZ_eq]; /-> ⊢ ∑ x ∈ range 3, Zn x * ∑ x_1 ∈ range (nph x), ((DD 0) (gf (cq p x x_1))) (gf c) + 1.4 * ((DD 0) (gf (cqf p))) (gf c) = ((DD 0) (∑ a ∈ range 3, Zn a • ∑ t ∈ range (nph a), gf (cq p a t) + 1.4 • gf (cqf p))) (gf c) -/ norm_num
lemma cS0_eq (q p) : cS0 q p = ip 1 (php' p) (pg q) := by
  simp only [cS0, xov_eq _ _ (cqp _ _ _) (gGp _), xov_eq _ _ (cqfp _) (gGp _), php_eq, xZ_eq, pg]; /-> ⊢ ∑ x ∈ range 3, Zn x * ∑ x_1 ∈ range (nph x), ((ip 1) (gf (cq p x x_1))) (gf (gG q)) + 1.4 * ((ip 1) (gf (cqf p))) (gf (gG q)) = ((ip 1) (∑ a ∈ range 3, Zn a • ∑ t ∈ range (nph a), gf (cq p a t) + 1.4 • gf (cqf p))) (gf (gG q)) -/ norm_num
lemma cD1_eq (p q) : (if q ≤ p then cD1 p q else cD1 q p) = DD 0 (php' q) (php' p) := by
  have h (p q) (l : q ≤ p) : cD1 p q = DD 0 (php' p) (php' q) := by
    simp only [cD1, if_pos l, xP_eq _ _ (cqp _ _ _), xP_eq _ _ (cqfp _), php_eq q, xZ_eq]; /-> ⊢ ∑ x ∈ range 3, Zn x * ∑ x_1 ∈ range (nph x), ((DD 0) (php' p)) (gf (cq q x x_1)) + 1.4 * ((DD 0) (php' p)) (gf (cqf q)) = ((DD 0) (php' p)) (∑ a ∈ range 3, Zn a • ∑ t ∈ range (nph a), gf (cq q a t) + 1.4 • gf (cqf q)) -/ norm_num
  split_ifs with l
  --> l : q ≤ p  ⊢ cD1 p q = ((DD 0) (php' q)) (php' p)
  · rw [h _ _ l, DDc _ (phpG _) (phpG _)]
  --> l : ¬q ≤ p  ⊢ cD1 q p = ((DD 0) (php' q)) (php' p)
  · exact h _ _ (by omega)
lemma lcL {V : Type} [AddCommGroup V] [Module ℝ V] (B : BF V) (n e x y) : ∑ i ∈ range n, x i*B (e i) y = B (lc n e x) y := by simp [lc_def]
lemma lcR {V : Type} [AddCommGroup V] [Module ℝ V] (B : BF V) (n e x y) : ∑ i ∈ range n, x i*B y (e i) = B y (lc n e x) := by simp [lc_def]
lemma cP_eq (i) : lc nP pg (cP i) = pv nP ee cA i := by
  simp only [pv, ee, lc_def, cP, sub_smul, sum_sub_distrib, sum_smul, smul_sum, mul_smul]
  --> ⊢ ∑ x ∈ range nP, gE i x • pg x - ∑ x ∈ range nP, ∑ x_1 ∈ range nP, cA i x_1 • gE x_1 x • pg x = ∑ i_1 ∈ range nP, gE i i_1 • pg i_1 - ∑ i_1 ∈ range nP, ∑ x ∈ range nP, cA i i_1 • gE i_1 x • pg x
  rw [sum_comm]
def rh0 (v i : ℕ) : F1 := if i < nP then phT phi*pv nP ee cA i else gf (bG v (i-nP))
lemma rh0_eq (v i) : rh0 v i = if i < nP then lc nP php' (cP i) else gf (bG v (i-nP)) := by
  rw [rh0, ← cP_eq, mul_lc]; /-> ⊢ (if i < nP then (lc nP fun i => phT phi * pg i) (cP i) else gf (bG v (i - nP))) = … -/ rfl
lemma lcG {e : ℕ → F1} (h : ∀ i, e i ∈ GS) (n x) : lc n e x ∈ GS := by
  rw [lc_def]; /-> ⊢ ∑ i ∈ range n, x i • e i ∈ GS -/ exact sum_mem fun i _ => GS.smul_mem _ (h i)
lemma rh0G (v i) : rh0 v i ∈ GS := by
  rw [rh0_eq]; split_ifs; /-> h✝ : i < nP  ⊢ (lc nP php') (cP i) ∈ GS -/ exacts [lcG phpG _ _, gf_GS (bGp _ _)]
def rh1 (v i : ℕ) : F1 := rh0 v i+lc nP ee (cY i v)
lemma cD2_eq {i v} (l : i < cN v) (p) : cD2 i v p = DD 0 (rh0 v i) (php' p) := by
  simp only [cD2, if_pos l, cD1_eq, lcL, xP_eq _ _ (bGp _ _), rh0_eq]
  --> ⊢ (if i < nP then ((DD 0) ((lc nP php') (cP i))) (php' p) else ((DD 0) (php' p)) (gf (bG v (i - nP)))) = ((DD 0) (if i < nP then (lc nP php') (cP i) else gf (bG v (i - nP)))) (php' p)
  split_ifs; /-> h✝ : i < nP  ⊢ ((DD 0) ((lc nP php') (cP i))) (php' p) = ((DD 0) ((lc nP php') (cP i))) (php' p) -/ exacts [rfl, DDc _ (phpG _) (gf_GS (bGp _ _))]
lemma cSs_eq (i v q) : cSs i v q = ip 1 (rh0 v i) (pg q) := by
  simp only [cSs, cS0_eq, lcL, xov_eq _ _ (bGp _ _) (gGp _), rh0_eq]
  --> ⊢ (if i < nP then ((ip 1) ((lc nP php') (cP i))) (pg q) else ((ip 1) (gf (bG v (i - nP)))) (gf (gG q))) = ((ip 1) (if i < nP then (lc nP php') (cP i) else gf (bG v (i - nP)))) (pg q)
  split_ifs <;> rfl
lemma cB_eq (i v k) : cB i v k = DD 0 (rh0 v i) (ee k) := by
  have h (q) : cDs i v q = DD 0 (rh0 v i) (pg q) := by
    simp only [cDs, cD0, xP_eq _ _ (gGp _), lcL, xD_eq _ _ (bGp _ _) (gGp _), rh0_eq]
    --> ⊢ (if i < nP then ((DD 0) ((lc nP php') (cP i))) (gf (gG q)) else ((DD 0) (gf (bG v (i - nP)))) (gf (gG q))) = ((DD 0) (if i < nP then (lc nP php') (cP i) else gf (bG v (i - nP)))) (pg q)
    split_ifs <;> rfl
  simp only [cB, h, lcR, ee]
lemma cD3_eq {i v} (l : i < cN v) {j} (m : j ≤ i) : cD4 i v j = DD 0 (rh1 v i) (rh1 v j) := by
  have r (k) : cR i v k = DD 0 (rh1 v i) (ee k) := by
    simp only [cR, cB_eq, gD_eq, lcL, rh1, map_add, LinearMap.add_apply]
  simp only [cD4, if_pos (And.intro m l), cD3, r, cD2_eq l, cB_eq, lcR, xD_eq _ _ (bGp _ _) (bGp _ _)]
  --> ⊢ (if j < nP then ((DD 0) (rh0 v i)) ((lc nP php') (cP j)) else ((DD 0) (gf (bG v (i - nP)))) (gf (bG v (j - nP)))) + ((DD 0) (rh0 v j)) ((lc nP ee) (cY i v)) + ((DD 0) (rh1 v i)) ((lc nP ee) (cY j v)) = ((DD 0) (rh1 v i)) (rh1 v j)
  rw [DDc _ (rh0G v j) (lcG eeG _ _)]
  --> ⊢ … + ((DD 0) ((lc nP ee) (cY i v))) (rh0 v j) + … = ((DD 0) (rh1 v i)) (rh1 v j)
  simp only [rh1, map_add, LinearMap.add_apply]
  --> ⊢ … + (((DD 0) (rh0 v i)) ((lc nP ee) (cY j v)) + ((DD 0) ((lc nP ee) (cY i v))) ((lc nP ee) (cY j v))) = ((DD 0) (rh0 v i)) (rh0 v j) + ((DD 0) ((lc nP ee) (cY i v))) (rh0 v j) + (((DD 0) (rh0 v i)) ((lc nP ee) (cY j v)) + ((DD 0) ((lc nP ee) (cY i v))) ((lc nP ee) (cY j v)))
  congr 2
  --> ⊢ … = ((DD 0) (rh0 v i)) (rh0 v j)
  rw [rh0_eq v j]; split_ifs with z
  --> z : j < nP  ⊢ ((DD 0) (rh0 v i)) ((lc nP php') (cP j)) = ((DD 0) (rh0 v i)) ((lc nP php') (cP j))
  · rfl
  --> z : ¬j < nP
  --> ⊢ ((DD 0) (gf (bG v (i - nP)))) (gf (bG v (j - nP))) = ((DD 0) (rh0 v i)) (gf (bG v (j - nP)))
  rw [rh0, if_neg (by omega)]
lemma eeip (f : Facts) (x y) : ip 1 (lc nP ee x) (lc nP ee y) = ∑ k ∈ range nP, x k*y k := by
  rw [← lcL]; /-> ⊢ ∑ i ∈ range nP, x i * ((ip 1) (ee i)) ((lc nP ee) y) = ∑ k ∈ range nP, x k * y k -/ exact sum_congr rfl fun k h => congrArg (x k * ·) ((eeON f).co y (mem_range.1 h))
lemma cnt (f : Facts) : Cnt cA := by
  intro v a x n
  --> v : ℕ;  a : v < 2;  x : Space → ℝ;  n : Nice x
  --> ⊢ ((bf nP (hfn v)) ((co ee) x)) ((co ee) x) - kap v * (((ip 1) x) x - ∑ i ∈ range nP, (co ee) x i ^ 2) + the v * ((tau nP ee cA 45e-3) x) x ≤ (hl x) x
  obtain ⟨b, P⟩ := f.cP v a
  --> b : 0 < cbe v
  --> P : psd (cN v) fun i j => (((if i < nP then if j < nP then cC i v j else 0 else if i = j then bG v (i - nP) 0 else 0) + if j < nP then cU i v j else 0) + if i < nP then cU j v i else 0) - (if j ≤ i then cD4 i v j else cD4 j v i) / (2 * π * cbe v)
  refine count_fin (eeON f) (fun i _ => eeG i) (theBump f a) (fun A _ => phiG A) b (by unfold cbe; norm_num; linarith) 0.045 cA (fun i => cY i v) (hfn v) (fun i => cC i v) (fun i => cU i v) (fun i j => if j ≤ i then cD4 i v j else cD4 j v i) (rh1 v) (fun _ => rfl) ?_ ?_ ?_ ?_ n
  --> ⊢ ∀ i < nP, ∀ j < nP, cC i v j = ((hR phi) (pv nP ee cA i)) (pv nP ee cA j) - (TT (pv nP ee cA i)) (pv nP ee cA j) / cbe v - (kap v + the v / 45e-3) * ((ip 1) ((lc nP ee) (cA i))) ((lc nP ee) (cA j)) - hfn v i j
  · intro i _ j _
    --> i : ℕ;  a✝¹ : i < nP;  j : ℕ;  a✝ : j < nP
    let B : BF F1 := hR phi-(cbe v)⁻¹•TT
    have h : ∑ p ∈ range nP, cP i p*cC1 j v p = B (pv nP ee cA i) (pv nP ee cA j) := by
      rw [← cP_eq, ← cP_eq, ← lcL]; refine sum_congr rfl fun p hp => congrArg _ ?_
      --> p : ℕ;  hp : p ∈ range nP  ⊢ cC1 j v p = (B (pg p)) ((lc nP pg) (cP j))
      rw [← lcR]; refine sum_congr rfl fun q hq => congrArg _ ?_
      --> q : ℕ;  hq : q ∈ range nP  ⊢ cC0 p v q = (B (pg p)) (pg q)
      rw [mem_range] at hp hq
      --> hp : p < nP;  hq : q < nP
      simp only [cC0, gH_eq f hp hq, gF_eq f hp hq, cRes_eq f hp hq, gT_eq, B, hR, hl, LinearMap.sub_apply, LinearMap.smul_apply, LinearMap.sum_apply, smul_eq_mul]
      --> ⊢ (h1 (pg p)) (pg q) - 1.4 * ((ip fp) (pg p)) (pg q) - ∑ A ∈ range 3, Zn A / 3e-2 * ((Res (cen (Rn A)) (phi A)) (pg p)) (pg q) - (TT (pg p)) (pg q) / cbe v = (h1 (pg p)) (pg q) - 1.4 * ((ip fp) (pg p)) (pg q) - ∑ x ∈ range 3, Zn x / 3e-2 * ((Res (cen (Rn x)) (phi x)) (pg p)) (pg q) - (cbe v)⁻¹ * (TT (pg p)) (pg q)
      ring
    simp only [cC, h, eeip f, B, LinearMap.sub_apply, LinearMap.smul_apply, smul_eq_mul]; /-> ⊢ … - (cbe v)⁻¹ * … - (kap v + the v / 45e-3) * ∑ k ∈ range nP, cA i k * cA j k - hfn v i j = ((hR phi) (pv nP ee cA i)) (pv nP ee cA j) - (TT (pv nP ee cA i)) (pv nP ee cA j) / cbe v - (kap v + the v / 45e-3) * ∑ k ∈ range nP, cA i k * cA j k - hfn v i j -/ ring
  --> ⊢ ∀ i < nP + 32 * bn v, ∀ j < nP, cU i v j = ((ip 1) (rh1 v i)) (pv nP ee cA j) / cbe v + ((ip 1) ((lc nP ee) (cY i v))) ((lc nP ee) (cA j))
  · intro i _ j _
    --> i : ℕ;  a✝¹ : i < nP + 32 * bn v;  j : ℕ;  a✝ : j < nP
    have h (q) : cSr i v q = ip 1 (rh1 v i) (pg q) := by
      simp only [cSr, cSs_eq, gSe_eq, ip_comm _ (pg q), lcL, rh1, map_add, LinearMap.add_apply]
    simp only [cU, h, lcR, cP_eq, eeip f]
  --> ⊢ ∀ i < nP + 32 * bn v, ∀ j < nP + 32 * bn v, (if j ≤ i then cD4 i v j else cD4 j v i) = ((DD 0) (rh1 v i)) (rh1 v j)
  · intro i p j q
    --> i : ℕ;  p : i < nP + 32 * bn v;  j : ℕ;  q : j < nP + 32 * bn v
    split_ifs with l
    --> l : j ≤ i  ⊢ cD4 i v j = ((DD 0) (rh1 v i)) (rh1 v j)
    · exact cD3_eq p l
    --> l : ¬j ≤ i  ⊢ cD4 j v i = ((DD 0) (rh1 v i)) (rh1 v j)
    have G (i) : rh1 v i ∈ GS := add_mem (rh0G _ _) (lcG eeG _ _)
    rw [cD3_eq q (by omega), DDc _ (G _) (G _)]
  --> ⊢ PSD (nP + 32 * bn v) fun i j => (((if i < nP then if j < nP then cC i v j else 0 else if i = j then bG v (i - nP) 0 else 0) + if j < nP then cU i v j else 0) + if i < nP then cU j v i else 0) - (if j ≤ i then cD4 i v j else cD4 j v i) / (2 * π * cbe v)
  · push_cast at P; exact P
end Z
end

end
section
set_option maxHeartbeats 1000000
noncomputable section
open MeasureTheory Finset Real Filter Topology Asymptotics
namespace Z
open Numerics
lemma psd_bf {n M} (h : psd n M) (x) : 0 ≤ bf n M x x := h x
lemma psd_blk {n m : ℕ} {A B C : T2} (h : psd (n+m) fun i j => if i < n then (if j < n then A i j else 0) else if j < n then B (i-n) j else C (i-n) (j-n)) (x y) :
    0 ≤ bf n A x x+∑ i ∈ range m, ∑ j ∈ range n, y i*B i j*x j+bf m C y y := by
  have := h fun i => if i < n then x i else y (i-n)
  --> this : 0 ≤ ∑ i ∈ range (n + m), ∑ j ∈ range (n + m), (if i < n then x i else y (i - n)) * (fun i j => if i < n then if j < n then A i j else 0 else if j < n then B (i - n) j else C (i - n) (j - n)) i j * if j < n then x j else y (j - n)
  simp only [sum_range_add] at this
  simpa [bf_def, Finset.sum_range, sum_add_distrib, add_assoc] using this
def mvv (n : ℕ) (T : T2) (x : V1) (k : ℕ) : ℝ := ∑ i ∈ range n, T k i*x i
lemma bf_mvv (n M x y) : bf n M x y = ∑ i ∈ range n, x i*mvv n M y i := by simp [bf_def, mvv, mul_sum, mul_assoc]
lemma bf_S (n m) (A : ℕ → T2) (x y) : bf n (fun i j => ∑ k ∈ range m, A k i j) x y = ∑ k ∈ range m, bf n (A k) x y := by
  induction m with
  --> ⊢ ((bf n fun i j => ∑ k ∈ range 0, A k i j) x) y = ∑ k ∈ range 0, ((bf n (A k)) x) y
  | zero => simp [bf_def]
  --> h : ((bf n fun i j => ∑ k ∈ range m, A k i j) x) y = ∑ k ∈ range m, ((bf n (A k)) x) y
  --> ⊢ ((bf n fun i j => ∑ k ∈ range (m + 1), A k i j) x) y = ∑ k ∈ range (m + 1), ((bf n (A k)) x) y
  | succ m h => simp only [sum_range_succ, bf_add, h]
lemma bf_TU (n m) (T U : T2) (x y) : bf n (fun i j => ∑ k ∈ range m, T k i*U k j) x y = ∑ k ∈ range m, mvv n T x k*mvv n U y k := by
  rw [bf_S]; refine sumc fun k _ => ?_
  --> k : ℕ;  x✝ : k < m  ⊢ ((bf n fun i j => T k i * U k j) x) y = mvv n T x k * mvv n U y k
  rw [bf_def, mvv, mvv, sum_mul_sum]; /-> ⊢ ∑ i ∈ range n, ∑ j ∈ range n, x i * (T k i * U k j) * y j = ∑ i ∈ range n, ∑ j ∈ range n, T k i * x i * (U k j * y j) -/ exact sumc fun _ _ => sumc fun _ _ => by ring
lemma mvv_mul (n m) (A B : T2) (x k) : mvv n (fun i p => ∑ j ∈ range m, A i j*B j p) x k = mvv m A (mvv n B x) k := by
  simp only [mvv, sum_mul, mul_sum, mul_assoc]; /-> ⊢ ∑ x_1 ∈ range n, ∑ x_2 ∈ range m, A k x_2 * (B x_2 x_1 * x x_1) = ∑ i ∈ range m, ∑ i_1 ∈ range n, A k i * (B i i_1 * x i_1) -/ exact sum_comm
lemma bf_dlt (n x y) : bf n dlt x y = ∑ i ∈ range n, x i*y i := (bf_dg n (fun _ => 1) x y).trans (by simp)
lemma covr (g : V1) (n : ℕ) {x} (a : g 0 ≤ x) (b : x ≤ g (n+1)) : ∃ k < n+1, g k ≤ x ∧ x ≤ g (k+1) := by
  induction n with
  --> b : x ≤ g (0 + 1)  ⊢ ∃ k < 0 + 1, g k ≤ x ∧ x ≤ g (k + 1)
  | zero => exact ⟨0, by simp, a, b⟩
  | succ n h =>
    --> h : x ≤ g (n + 1) → ∃ k < n + 1, g k ≤ x ∧ x ≤ g (k + 1);  b : x ≤ g (n + 1 + 1)
    --> ⊢ ∃ k < n + 1 + 1, g k ≤ x ∧ x ≤ g (k + 1)
    rcases le_total x (g (n+1)) with c|c
    --> c : x ≤ g (n + 1)
    · obtain ⟨k,p,q⟩ := h c; /-> k : ℕ;  p : k < n + 1;  q : g k ≤ x ∧ x ≤ g (k + 1) -/ exact ⟨k, by omega, q⟩
    --> c : g (n + 1) ≤ x
    · exact ⟨n+1, by omega, c, b⟩
lemma aff1 {a b l u x : ℝ} (p : l ≤ x) (q : x ≤ u) (h : 0 ≤ a+b*l) (k : 0 ≤ a+b*u) : 0 ≤ a+b*x := by
  rcases le_total 0 b with c|c <;> nlinarith
variable {X : Type} [AddCommGroup X] [Module ℝ X]
def Sy.Fo (S : Sy X) (o : ℕ) : BF X := (1/12:ℝ)•if o = 0 then S.N else if o = 1 then S.H else S.F
def Sy.Fi (S : Sy X) (o : ℕ) : BF X := (bf nP (rM o)).compl₁₂ S.c S.c
def Sy.Re (S : Sy X) (o : ℕ) : BF X := S.Fo o-S.Fi o
def Sy.D (S : Sy X) (k : ℕ) : BF X := if k = 0 then S.Re 1-(1.4:ℝ)•S.Re 2-vE•S.Re 0 else if k = 1 then S.Re 0 else S.Re 2+(0.05:ℝ)•S.Re 0
structure RH (S : Sy X) (t : ℕ → X) : Prop where
  i0 : S.In nP 1 (-1.4) vE vL
  i1 : S.In nP 0 0 (-1) dlt
  i2 : S.In nP 0 1 (-0.05) fun i j => Ffin i j+0.05*dlt i j
  sL : ∀ i < nP, ∀ j < nP, vL i j = vL j i
  sF : ∀ i < nP, ∀ j < nP, Ffin i j = Ffin j i
  tV : ∀ i < nK, t i ∈ S.V
  tM : ∀ o < 3, ∀ i < nK, ∀ j < nK, S.Fo o (t i) (t j) = uM o i j
  tC : ∀ i < nK, ∀ p < nP, S.c (t i) p = uC i p
variable {S : Sy X} {t : ℕ → X}
lemma rM0 : rM 0 = dlt := by ext; /-> x✝¹ x✝ : ℕ  ⊢ rM 0 x✝¹ x✝ = dlt x✝¹ x✝ -/ simp [rM]
lemma rM2 : rM 2 = Ffin := by ext; /-> x✝¹ x✝ : ℕ  ⊢ rM 2 x✝¹ x✝ = Ffin x✝¹ x✝ -/ simp [rM]
lemma rM1 : rM 1 = fun i j => vL i j+1.4*Ffin i j+vE*dlt i j := by ext; /-> x✝¹ x✝ : ℕ  ⊢ rM 1 x✝¹ x✝ = vL x✝¹ x✝ + 1.4 * Ffin x✝¹ x✝ + vE * dlt x✝¹ x✝ -/ simp [rM]
lemma Fi_def (o x y) : S.Fi o x y = bf nP (rM o) (S.c x) (S.c y) := rfl
lemma Fo0 (x y) : S.Fo 0 x y = 1/12*S.N x y := rfl
lemma Fo1 (x y) : S.Fo 1 x y = 1/12*S.H x y := rfl
lemma Fo2 (x y) : S.Fo 2 x y = 1/12*S.F x y := rfl
lemma SD0 : S.D 0 = S.Fo 1-S.Fi 1-(1.4:ℝ)•(S.Fo 2-S.Fi 2)-vE•(S.Fo 0-S.Fi 0) := rfl
lemma SD1 : S.D 1 = S.Fo 0-S.Fi 0 := rfl
lemma SD2 : S.D 2 = S.Fo 2-S.Fi 2+(0.05:ℝ)•(S.Fo 0-S.Fi 0) := rfl
lemma RH.pos (h : RH S t) {k} (l : k < 3) {x} (v : x ∈ S.V) : 0 ≤ S.D k x x := by
  have a := h.i0 x v; have b := h.i1 x v; have c := h.i2 x v
  --> a : vE * (S.N x) x + 12 * ((bf nP vL) (S.c x)) (S.c x) ≤ 1 * (S.H x) x + -1.4 * (S.F x) x
  --> b : -1 * (S.N x) x + 12 * ((bf nP dlt) (S.c x)) (S.c x) ≤ 0 * (S.H x) x + 0 * (S.F x) x
  --> c : -5e-2 * (S.N x) x + 12 * ((bf nP fun i j => Ffin i j + 5e-2 * dlt i j) (S.c x)) (S.c x) ≤ 0 * (S.H x) x + 1 * (S.F x) x
  simp only [bf_add, bf_mul] at c
  --> c : -5e-2 * (S.N x) x + 12 * (((bf nP Ffin) (S.c x)) (S.c x) + 5e-2 * ((bf nP dlt) (S.c x)) (S.c x)) ≤ 0 * (S.H x) x + 1 * (S.F x) x
  interval_cases k <;> simp only [SD0, SD1, SD2] <;> bil <;> simp only [Fi_def, Fo0, Fo1, Fo2, rM0, rM1, rM2, bf_add, bf_mul] <;> linarith
lemma RH.sym (h : RH S t) (k x y) : S.D k x y = S.D k y x := by
  have (o : ℕ) : S.Re o x y = S.Re o y x := by
    unfold Sy.Re; bil; congr 1
    --> ⊢ ((S.Fo o) x) y = ((S.Fo o) y) x
    · unfold Sy.Fo; /-> ⊢ (((1 / 12) • if o = 0 then S.N else if o = 1 then S.H else S.F) x) y = (((1 / 12) • if o = 0 then S.N else if o = 1 then S.H else S.F) y) x -/ split_ifs <;> bil <;> simp only [S.sH x, S.sF x, S.sN x]
    --> ⊢ ((S.Fi o) x) y = ((S.Fi o) y) x
    · rw [Fi_def, Fi_def, bf_tr]; refine bf_cg (fun i p j q => ?_) _ _
      --> i : ℕ;  p : i < nP;  j : ℕ;  q : j < nP  ⊢ rM o j i = rM o i j
      simp only [rM, h.sL i p j q, h.sF i p j q, dlt, @eq_comm _ i j]
  unfold Sy.D; /-> ⊢ ((if k = 0 then S.Re 1 - 1.4 • S.Re 2 - vE • S.Re 0 else if k = 1 then S.Re 0 else S.Re 2 + 5e-2 • S.Re 0) x) y = ((if k = 0 then S.Re 1 - 1.4 • S.Re 2 - vE • S.Re 0 else if k = 1 then S.Re 0 else S.Re 2 + 5e-2 • S.Re 0) y) x -/ split_ifs <;> (try bil) <;> simp only [this]
lemma RH.key (h : RH S t) {k} (l : k < 3) {x y u} (v : x ∈ S.V) (vy : y ∈ S.V) (vu : u ∈ S.V) {a d : ℝ} (b : ℝ) (p : 0 < a) (q : 0 < d) :
    0 ≤ (a+b^2/d)*S.D k x x+2*b*S.D k y x+d*S.D k y y+2*S.D k u x+S.D k u u/a := by
  have := add_nonneg (div_nonneg (h.pos l (add_mem (S.V.smul_mem a v) vu)) p.le) (div_nonneg (h.pos l (add_mem (S.V.smul_mem b v) (S.V.smul_mem d vy))) q.le)
  --> this : 0 ≤ ((S.D k) (a • x + u)) (a • x + u) / a + ((S.D k) (b • x + d • y)) (b • x + d • y) / d
  refine this.trans (le_of_eq ?_); bil; rw [h.sym k x u, h.sym k x y]; field_simp; /-> ⊢ (a * (a * ((S.D k) x) x + ((S.D k) u) x) + (a * ((S.D k) u) x + ((S.D k) u) u)) * d + a * (b * (((S.D k) x) x * b + d * ((S.D k) y) x) + d * (b * ((S.D k) y) x + d * ((S.D k) y) y)) = a * (((S.D k) x) x * (a * d + b ^ 2) + b * d * ((S.D k) y) x * 2 + d ^ 2 * ((S.D k) y) y + ((S.D k) u) x * d * 2) + ((S.D k) u) u * d -/ ring
lemma RH.mc (h : RH S t) (o) {i} (l : i < nK) (x) : mvv nP (rMC o) (S.c x) i = S.Fi o (t i) x := by
  unfold rMC; rw [mvv_mul, Fi_def, bf_mvv]; /-> ⊢ mvv nP uC (mvv nP (rM o) (S.c x)) i = ∑ i_1 ∈ range nP, S.c (t i) i_1 * mvv nP (rM o) (S.c x) i_1 -/ exact sumc fun p q => by rw [h.tC i l p q]
lemma RH.rd (h : RH S t) (k) {i j} (p : i < nK) (q : j < nK) : rD k i j = S.D k (t i) (t j) := by
  have (o) (l : o < 3) : rR o i j = S.Re o (t i) (t j) := by
    unfold Sy.Re rR; bil; rw [h.tM o l i p j q, ← h.mc o p]; congr 1
    --> ⊢ ∑ p ∈ range nP, rMC o i p * uC j p = mvv nP (rMC o) (S.c (t j)) i
    exact sumc fun a b => by rw [h.tC j q a b]
  unfold Sy.D rD; /-> ⊢ (if k = 0 then rR 1 i j - 1.4 * rR 2 i j - vE * rR 0 i j else if k = 1 then rR 0 i j else rR 2 i j + 5e-2 * rR 0 i j) = ((if k = 0 then S.Re 1 - 1.4 • S.Re 2 - vE • S.Re 0 else if k = 1 then S.Re 0 else S.Re 2 + 5e-2 • S.Re 0) (t i)) (t j) -/ split_ifs <;> simp [this]
lemma bf_rZ (f : Facts) (z x) : bf nP (rZ z) (S.c x) (S.c x) = S.Fi 1 x x-z*S.Fi 0 x x+100000*S.c x 2^2 := by
  unfold rZ; simp only [bf_add, bf_sub, bf_mul, Fi_def]; congr 1
  --> ⊢ ((bf nP fun i j => if i = 2 ∧ j = 2 then 100000 else 0) (S.c x)) (S.c x) = 100000 * S.c x 2 ^ 2
  simp [bf_def, ite_and, f.r5.2.1]; /-> ⊢ S.c x 2 * 100000 * S.c x 2 = 100000 * S.c x 2 ^ 2 -/ ring
def Sy.tt (S : Sy X) (t : ℕ → X) (g y : ℕ) (x : X) := lc nK t (mvv nP (rT g y) (S.c x))
def Sy.GG (S : Sy X) (g : ℕ) (x y u v : X) (E F : ℝ) :=
  rm g 0*(S.Fo 1-E•S.Fo 0) x x+rm g 1*(S.Fo 2-F•S.Fo 0) x x+rB (rs g)*S.Fo 0 x x+2*(S.Fo 1-E•S.Fo 0) u x+2*(S.Fo 2-F•S.Fo 0) v x-(S.Fo 1-E•S.Fo 0) v v+2*rm g 2*(S.Fo 1-E•S.Fo 0) y x-2*rs g*(S.Fo 2-F•S.Fo 0) y x+(S.Fo 1-E•S.Fo 0) y y
lemma RH.corner (h : RH S t) (f : Facts) {g} (l : g < nG) {x y} (vx : x ∈ S.V) (vy : y ∈ S.V) (c : S.c y 2 = 0) (w) (m : w < 4) :
    0 ≤ S.GG g x y (S.tt t g 0 x) (S.tt t g 1 x) (rz g w 0) (rz g w 1) := by
  have P := psd_blk (f.r2 g l w m) (S.c x) (S.c y)
  --> P : 0 ≤ ((bf nP (rX g w)) (S.c x)) (S.c x) + ∑ i ∈ range nP, ∑ j ∈ range nP, S.c y i * rY g w i j * S.c x j + ((bf nP (rZ (rz g w 0))) (S.c y)) (S.c y)
  let W (y z : ℕ) : BF X := ∑ k ∈ range 3, (rc g w y k*rc g w z k/ra g w k)•S.D k+((y:ℝ)*z)•(S.Fo 1-rz g w 0•S.Fo 0)
  have U (y) : ∑ k ∈ range nK, mvv nP (rT g y) (S.c x) k*mvv nP (rU g w y) (S.c x) k = 2*(S.Fi (y+1)-rz g w y•S.Fi 0) (S.tt t g y x) x-∑ z ∈ range 2, W y z (S.tt t g y x) (S.tt t g z x) := by
    rw [Sy.tt]; simp only [lc_l]; rw [sum_comm, mul_sum, ← sum_sub_distrib]
    --> ⊢ … = ∑ x_1 ∈ range nK, (2 * (mvv nP (rT g y) (S.c x) x_1 * ((S.Fi (y + 1) - rz g w y • S.Fi 0) (t x_1)) x) - ∑ x_2 ∈ range 2, mvv nP (rT g y) (S.c x) x_1 * ((W y x_2) (t x_1)) (S.tt t g x_2 x))
    refine sumc fun i p => ?_
    --> i : ℕ;  p : i < nK
    --> ⊢ mvv nP (rT g y) (S.c x) i * mvv nP (rU g w y) (S.c x) i = 2 * (mvv nP (rT g y) (S.c x) i * ((S.Fi (y + 1) - rz g w y • S.Fi 0) (t i)) x) - ∑ x_1 ∈ range 2, mvv nP (rT g y) (S.c x) i * ((W y x_1) (t i)) (S.tt t g x_1 x)
    have e (z) : W y z (t i) (S.tt t g z x) = mvv nP (fun i p => ∑ j ∈ range nK, rW g w y z i j*rT g z j p) (S.c x) i := by
      rw [mvv_mul, Sy.tt, lc_r]; refine sumc fun j q => ?_
      --> j : ℕ;  q : j < nK
      --> ⊢ mvv nP (rT g z) (S.c x) j * ((W y z) (t i)) (t j) = rW g w y z i j * mvv nP (rT g z) (S.c x) j
      rw [mul_comm]; congr 1; /-> ⊢ ((W y z) (t i)) (t j) = rW g w y z i j -/ simp [W, rW, h.rd _ p q, h.tM _ _ i p j q]
    bil; simp only [e, ← h.mc _ p]; generalize mvv nP (rT g y) (S.c x) i = a
    --> a : ℝ
    --> ⊢ a * mvv nP (rU g w y) (S.c x) i = 2 * (a * (mvv nP (rMC (y + 1)) (S.c x) i - rz g w y * mvv nP (rMC 0) (S.c x) i)) - ∑ x_1 ∈ range 2, a * mvv nP (fun i p => ∑ j ∈ range nK, rW g w y x_1 i j * rT g x_1 j p) (S.c x) i
    simp only [mvv, rU, sum_range_succ, sum_range_zero, zero_add, sub_mul, add_mul, sum_sub_distrib, sum_add_distrib, mul_assoc, ← mul_sum]; ring
  rw [← bf_def, bf_rZ f, c] at P
  --> P : 0 ≤ ((bf nP (rX g w)) (S.c x)) (S.c x) + ((bf nP (rY g w)) (S.c y)) (S.c x) + (((S.Fi 1) y) y - rz g w 0 * ((S.Fi 0) y) y + 100000 * 0 ^ 2)
  unfold rX rY rQ at P
  --> P : 0 ≤ ((bf nP fun i j => rm g 0 * (rM (0 + 1) i j - rz g w 0 * rM 0 i j) + rm g 1 * (rM (1 + 1) i j - rz g w 1 * rM 0 i j) + rB (rs g) * rM 0 i j + ∑ y ∈ range 2, ∑ k ∈ range nK, rT g y k i * rU g w y k j) (S.c x)) (S.c x) + ((bf nP fun i j => 2 * (rm g 2 * (rM (0 + 1) i j - rz g w 0 * rM 0 i j) - ↑(rs g) * (rM (1 + 1) i j - rz g w 1 * rM 0 i j))) (S.c y)) (S.c x) + …
  simp only [bf_add, bf_sub, bf_mul, bf_S nP 2] at P
  simp only [bf_TU, U, ← Fi_def] at P
  have K (k) (p : k < 3) := h.key p vx vy (u := rc g w 0 k•S.tt t g 0 x+rc g w 1 k•S.tt t g 1 x) (add_mem (S.V.smul_mem _ (lc_mem _ h.tV _)) (S.V.smul_mem _ (lc_mem _ h.tV _))) (rm g 2*rc g w 0 k-rs g*rc g w 1 k) (f.r1 g l w m k p).2 (f.r1 g l w m k p).1
  --> K : ∀ k < 3, 0 ≤ (ra g w k + (rm g 2 * rc g w 0 k - ↑(rs g) * rc g w 1 k) ^ 2 / rc g w 0 k) * ((S.D k) x) x + 2 * (rm g 2 * rc g w 0 k - ↑(rs g) * rc g w 1 k) * ((S.D k) y) x + rc g w 0 k * ((S.D k) y) y + 2 * ((S.D k) (rc g w 0 k • S.tt t g 0 x + rc g w 1 k • S.tt t g 1 x)) x + ((S.D k) (rc g w 0 k • S.tt t g 0 x + rc g w 1 k • S.tt t g 1 x)) (rc g w 0 k • S.tt t g 0 x + rc g w 1 k • S.tt t g 1 x) / ra g w k
  have e (k) : ra g w k+(rm g 2*rc g w 0 k-rs g*rc g w 1 k)^2/rc g w 0 k = rm g 0*rc g w 0 k+rm g 1*rc g w 1 k+(if k = 1 then rB (rs g) else 0) := sub_add_cancel _ _
  simp only [e] at K
  --> K : ∀ k < 3, 0 ≤ (rm g 0 * rc g w 0 k + rm g 1 * rc g w 1 k + if k = 1 then rB (rs g) else 0) * ((S.D k) x) x + … + rc g w 0 k * ((S.D k) y) y + … + …
  refine (add_nonneg P (sum_nonneg fun k p => K k (mem_range.1 p))).trans (le_of_eq ?_)
  simp only [W, sum_range_succ, sum_range_zero, zero_add, Sy.GG, SD0, SD1, SD2]; bil
  simp only [rc, if_true, one_ne_zero, zero_ne_one, if_false, OfNat.ofNat_ne_zero, OfNat.ofNat_ne_one, Nat.cast_zero, Nat.cast_one, Nat.reduceAdd]; ring
lemma RH.low (h : RH S t) {E} (e : E < vE-0.07) {x} (v : x ∈ S.V) : 12*(S.Fi 1 x x-E*S.Fi 0 x x) ≤ S.H x x-E*S.N x x := by
  have a := h.pos (k := 0) (by simp) v; have b := mul_nonneg (sub_pos.2 e).le (h.pos (k := 1) (by simp) v); have c := h.pos (k := 2) (by simp) v
  --> a : 0 ≤ ((S.D 0) x) x;  b : 0 ≤ (vE - 7e-2 - E) * ((S.D 1) x) x;  c : 0 ≤ ((S.D 2) x) x
  simp only [SD0, SD1, SD2] at a b c; bil at a b c; simp only [Fo0, Fo1, Fo2] at a b c; /-> a : 0 ≤ 1 / 12 * (S.H x) x - ((S.Fi 1) x) x - 1.4 * (1 / 12 * (S.F x) x - ((S.Fi 2) x) x) - vE * (1 / 12 * (S.N x) x - ((S.Fi 0) x) x);  b : 0 ≤ (vE - 7e-2 - E) * (1 / 12 * (S.N x) x - ((S.Fi 0) x) x);  c : 0 ≤ 1 / 12 * (S.F x) x - ((S.Fi 2) x) x + 5e-2 * (1 / 12 * (S.N x) x - ((S.Fi 0) x) x) -/ linarith
lemma RH.cell (h : RH S t) (f : Facts) {E x} (G : S.Gr E x) (e : E ≤ rg 0 (rn 0+1)) (f0 : 0 ≤ S.F x x) (f5 : S.F x x ≤ 5) (s) (l : s < 2) :
    ∃ g, rs g = s ∧ ∀ y ∈ S.V, S.c y 2 = 0 → 0 ≤ rB s+S.Hy E x (S.tt t g 1 x)-2*s*(S.F y x-S.F x x*S.N y x)+(S.H y y-E*S.N y y) := by
  obtain ⟨v,n,o⟩ := G; obtain ⟨-,-,r1,r2,r3,r4,-⟩ := f.r5
  --> v : x ∈ S.V;  n : (S.N x) x = 1;  o : ∀ w ∈ S.V, (S.H w) x = E * (S.N w) x;  r1 : rg 0 0 < vE - 7e-2
  --> r2 : rg 0 (rn 0 + 1) < vE - 7e-2;  r3 : rg 1 0 ≤ 0;  r4 : 5 ≤ rg 1 (rn 1 + 1)
  have lo : rg 0 0 ≤ E := by
    have a := h.low r1 v; have b := psd_bf f.r4.2 (S.c x)
    --> a : 12 * (((S.Fi 1) x) x - rg 0 0 * ((S.Fi 0) x) x) ≤ (S.H x) x - rg 0 0 * (S.N x) x
    --> b : 0 ≤ ((bf nP fun i j => rM 1 i j - rg 0 0 * rM 0 i j) (S.c x)) (S.c x)
    simp only [bf_sub, bf_mul, ← Fi_def] at b; rw [o x v, n] at a; /-> a : 12 * (((S.Fi 1) x) x - rg 0 0 * ((S.Fi 0) x) x) ≤ E * 1 - rg 0 0 * 1;  b : 0 ≤ ((S.Fi 1) x) x - rg 0 0 * ((S.Fi 0) x) x -/ linarith
  obtain ⟨a,la,a1,a2⟩ := covr (rg 0) _ lo e
  --> a : ℕ;  la : a < rn 0 + 1;  a1 : rg 0 a ≤ E;  a2 : E ≤ rg 0 (a + 1)
  obtain ⟨b,lb,b1,b2⟩ := covr (rg 1) _ (r3.trans f0) (f5.trans r4)
  --> b : ℕ;  lb : b < rn 1 + 1;  b1 : rg 1 b ≤ (S.F x) x;  b2 : (S.F x) x ≤ rg 1 (b + 1)
  obtain ⟨lg,es,c1,c2,c3,c4⟩ := f.r3 s l a la b lb
  --> lg : rix s a b < nG;  es : rs (rix s a b) = s;  c1 : rbox (rix s a b) 0 0 ≤ rg 0 a
  --> c2 : rg 0 (a + 1) ≤ rbox (rix s a b) 0 1;  c3 : rbox (rix s a b) 1 0 ≤ rg 1 b
  --> c4 : rg 1 (b + 1) ≤ rbox (rix s a b) 1 1
  generalize rix s a b = g at *
  --> g : ℕ;  lg : g < nG;  es : rs g = s;  c1 : rbox g 0 0 ≤ rg 0 a;  c2 : rg 0 (a + 1) ≤ rbox g 0 1
  --> c3 : rbox g 1 0 ≤ rg 1 b;  c4 : rg 1 (b + 1) ≤ rbox g 1 1
  refine ⟨g, es, fun y vy c => ?_⟩
  --> y : X;  vy : y ∈ S.V;  c : S.c y 2 = 0
  have C := h.corner f lg v vy c
  --> C : ∀ w < 4, 0 ≤ S.GG g x y (S.tt t g 0 x) (S.tt t g 1 x) (rz g w 0) (rz g w 1)
  have vu : S.tt t g 0 x ∈ S.V := lc_mem _ h.tV _
  generalize S.tt t g 0 x = u at *; generalize S.tt t g 1 x = u' at *
  --> u : X;  vu : u ∈ S.V;  u' : X;  C : ∀ w < 4, 0 ≤ S.GG g x y u u' (rz g w 0) (rz g w 1)
  --> ⊢ 0 ≤ rB s + S.Hy E x u' - 2 * ↑s * ((S.F y) x - (S.F x) x * (S.N y) x) + ((S.H y) y - E * (S.N y) y)
  obtain ⟨α,β,γ,A⟩ : ∃ α β γ, ∀ E F, S.GG g x y u u' E F = α+β*E+γ*F :=
    ⟨S.GG g x y u u' 0 0, S.GG g x y u u' 1 0-S.GG g x y u u' 0 0, S.GG g x y u u' 0 1-S.GG g x y u u' 0 0, fun E F => by unfold Sy.GG; bil; /-> e : E✝ ≤ rg 0 (rn 0 + 1);  o : ∀ w ∈ S.V, (S.H w) x = E✝ * (S.N w) x;  lo : rg 0 0 ≤ E✝;  a1 : rg 0 a ≤ E✝;  a2 : E✝ ≤ rg 0 (a + 1);  F : ℝ  ⊢ (long) -/ ring⟩
  simp only [A] at C
  --> C : ∀ w < 4, 0 ≤ α + β * rz g w 0 + γ * rz g w 1
  have p : 0 ≤ α+β*rbox g 0 0+γ*S.F x x := aff1 (c3.trans b1) (b2.trans c4) (C 0 (by simp)) (C 2 (by simp))
  have q : 0 ≤ α+β*rbox g 0 1+γ*S.F x x := aff1 (c3.trans b1) (b2.trans c4) (C 1 (by simp)) (C 3 (by simp))
  rw [add_right_comm] at p q
  --> p : 0 ≤ α + γ * (S.F x) x + β * rbox g 0 0;  q : 0 ≤ α + γ * (S.F x) x + β * rbox g 0 1
  have r := aff1 (c1.trans a1) (a2.trans c2) p q
  --> r : 0 ≤ α + γ * (S.F x) x + β * E
  rw [add_right_comm, ← A, Sy.GG] at r; bil at r
  simp only [Fo0, Fo1, Fo2, o x v, o y vy, o u vu, n, es] at r
  unfold Sy.Hy; /-> ⊢ 0 ≤ rB s + (2 * ((S.F u') x - (S.F x) x * (S.N u') x) - ((S.H u') u' - E * (S.N u') u')) - … + ((S.H y) y - E * (S.N y) y) -/ linarith
lemma RH.fin {e : ℕ → F1} {t} (h : RH (sy e) t) (f : Facts) : 2*-rB 0 ≤ quantity ∧ quantity ≤ 2*rB 1 := by
  obtain ⟨k0,n2,r1,r2,-,-,r3,r4⟩ := f.r5
  --> k0 : 0 < nK;  n2 : 2 < nP;  r1 : rg 0 0 < vE - 7e-2;  r2 : rg 0 (rn 0 + 1) < vE - 7e-2
  --> r3 : 0 < uM 0 0 0;  r4 : uM 1 0 0 < rg 0 (rn 0 + 1) * uM 0 0 0
  let S : Bs FF := ⟨sy e, nP, n2, rg 0 (rn 0+1), 1200000, by norm_num, fun _ => pF0, fun _ => pF5, fun p l x v => by
    --> p : ℕ;  l : p < nP;  x : X5 → ℝ;  v : x ∈ (sy e).V  ⊢ (sy e).c x p ^ 2 ≤ ((sy e).N x) x
    have a := h.i1 x v; rw [bf_dlt] at a
    --> a : -1 * ((sy e).N x) x + 12 * ∑ i ∈ range nP, (sy e).c x i * (sy e).c x i ≤ 0 * ((sy e).H x) x + 0 * ((sy e).F x) x
    have := single_le_sum (fun i _ => mul_self_nonneg ((sy e).c x i)) (mem_range.2 l)
    --> this : (sy e).c x p * (sy e).c x p ≤ ∑ x_1 ∈ range nP, (sy e).c x x_1 * (sy e).c x x_1
    nlinarith [sq_nonneg ((sy e).c x p)], fun x v => by
    --> x : X5 → ℝ;  v : x ∈ (sy e).V
    --> ⊢ rg 0 (rn 0 + 1) * ((sy e).N x) x ≤ ((sy e).H x) x + 1200000 * (sy e).c x 2 ^ 2
    have a := h.low r2 v; have b := psd_bf f.r4.1 ((sy e).c x); rw [bf_rZ f] at b; /-> a : 12 * ((((sy e).Fi 1) x) x - rg 0 (rn 0 + 1) * (((sy e).Fi 0) x) x) ≤ ((sy e).H x) x - rg 0 (rn 0 + 1) * ((sy e).N x) x;  b : 0 ≤ (((sy e).Fi 1) x) x - rg 0 (rn 0 + 1) * (((sy e).Fi 0) x) x + 100000 * (sy e).c x 2 ^ 2 -/ linarith⟩
  have tn := h.tM 0 (by simp) 0 k0 0 k0; have th := h.tM 1 (by simp) 0 k0 0 k0
  --> tn : (((sy e).Fo 0) (t 0)) (t 0) = uM 0 0 0;  th : (((sy e).Fo 1) (t 0)) (t 0) = uM 1 0 0
  rw [← tn] at r3 r4; rw [← th] at r4; simp only [Fo0, Fo1] at r3 r4
  --> r3 : 0 < 1 / 12 * ((sy e).N (t 0)) (t 0)
  --> r4 : 1 / 12 * ((sy e).H (t 0)) (t 0) < rg 0 (rn 0 + 1) * (1 / 12 * ((sy e).N (t 0)) (t 0))
  refine final S (e := e) rfl ⟨t 0, h.tV 0 k0, by dsimp only [S]; linarith⟩ fun E x lo G => ?_
  --> E : ℝ;  x : ℕ → X5 → ℝ;  lo : ∀ t ∈ S.V, E * (S.N t) t ≤ (S.H t) t;  G : S.up.Gr E x
  --> ⊢ (∀ t ∈ S.V, S.up.Hy E x (cs t) ≤ rB 1) ∧ ∃ t ∈ S.V, -rB 0 ≤ S.up.Hy E x (cs t)
  have H : RH S.up fun i => cs (t i) := ⟨Bs.upIn h.i0, Bs.upIn h.i1, Bs.upIn h.i2, h.sL, h.sF, fun i l => Bs.cs_W (h.tV i l), fun o l i p j q => by
    --> o : ℕ;  l : o < 3;  i : ℕ;  p : i < nK;  j : ℕ;  q : j < nK
    --> ⊢ ((S.up.Fo o) (cs (t i))) (cs (t j)) = uM o i j
    rw [← h.tM o l i p j q]; interval_cases o <;> simp only [Fo0, Fo1, Fo2] <;> congr 1 <;> exact lf_cs _ _ _, fun i l p q => (congrFun (S.cl_cs _) p).trans (h.tC i l p q)⟩
  have T := Bs.tF G.1 G.1; have T' := Bs.tN G.1 G.1; rw [(Bs.gr G).2.1] at T'
  --> T : TU (fun k => (S.F (x k)) (x k)) (((lf S.F) x) x);  T' : TU (fun k => (S.N (x k)) (x k)) 1
  have C := H.cell f G (by have := lo _ (h.tV 0 k0); dsimp only [S] at this; nlinarith) (ge_of_tendsto' T fun k => S.F0 _ (G.1.1.1 k))
    ((le_of_tendsto_of_tendsto' T (T'.const_mul 5) fun k => S.F5 _ (G.1.1.1 k)).trans (by simp))
  --> C : ∀ s < 2, ∃ g, rs g = s ∧ ∀ y ∈ S.up.V, S.up.c y 2 = 0 → 0 ≤ rB s + S.up.Hy E x (S.up.tt (fun i => cs (t i)) g 1 x) - 2 * ↑s * ((S.up.F y) x - (S.up.F x) x * (S.up.N y) x) + ((S.up.H y) y - E * (S.up.N y) y)
  constructor
  --> ⊢ ∀ t ∈ S.V, S.up.Hy E x (cs t) ≤ rB 1
  · intro u v; obtain ⟨g,s,C⟩ := C 1 (by simp)
    --> u : X5 → ℝ;  v : u ∈ S.V;  g : ℕ;  s : rs g = 1
    --> C : ∀ y ∈ S.up.V, S.up.c y 2 = 0 → 0 ≤ rB 1 + … - 2 * ↑1 * … + ((S.up.H y) y - E * (S.up.N y) y)
    --> ⊢ S.up.Hy E x (cs u) ≤ rB 1
    have ne : S.up.c x 2 ≠ 0 := Bs.c_ne (by have := lo _ (h.tV 0 k0); dsimp only [S] at this ⊢; nlinarith) G
    have w : cs u ∈ S.up.V := Bs.cs_W v
    generalize (cs u : ℕ → FF) = y at *; generalize S.up = R at *
    --> y : ℕ → X5 → ℝ;  R : Sy (ℕ → X5 → ℝ);  G : R.Gr E x;  H : RH R fun i => cs (t i)
    --> C✝ : ∀ s < 2, ∃ g, rs g = s ∧ ∀ y ∈ R.V, R.c y 2 = 0 → 0 ≤ rB s + R.Hy E x (R.tt (fun i => cs (t i)) g 1 x) - 2 * ↑s * ((R.F y) x - (R.F x) x * (R.N y) x) + ((R.H y) y - E * (R.N y) y)
    --> C : ∀ y ∈ R.V, R.c y 2 = 0 → 0 ≤ rB 1 + R.Hy E x (R.tt (fun i => cs (t i)) g 1 x) - 2 * ↑1 * ((R.F y) x - (R.F x) x * (R.N y) x) + ((R.H y) y - E * (R.N y) y)
    --> ne : R.c x 2 ≠ 0;  w : y ∈ R.V  ⊢ R.Hy E x y ≤ rB 1
    have := C (y-(R.c y 2/R.c x 2)•x) (sub_mem w (R.V.smul_mem _ G.1)) (by simp [ne])
    --> this : 0 ≤ rB 1 + R.Hy E x (R.tt (fun i => cs (t i)) g 1 x) - 2 * ↑1 * ((R.F (y - (R.c y 2 / R.c x 2) • x)) x - (R.F x) x * (R.N (y - (R.c y 2 / R.c x 2) • x)) x) + ((R.H (y - (R.c y 2 / R.c x 2) • x)) (y - (R.c y 2 / R.c x 2) • x) - E * (R.N (y - (R.c y 2 / R.c x 2) • x)) (y - (R.c y 2 / R.c x 2) • x))
    have z : R.tt (fun i => cs (t i)) g 1 x = 0 := by simp [Sy.tt, lc_def, mvv, rT, s]
    rw [z] at this; unfold Sy.Hy at this ⊢; bil at this
    --> ⊢ 2 * ((R.F y) x - (R.F x) x * (R.N y) x) - ((R.H y) y - E * (R.N y) y) ≤ rB 1
    simp only [map_zero, LinearMap.zero_apply, R.sH x y, R.sN x y, G.2.2 y w, G.2.2 x G.1, G.2.1, Nat.cast_one] at this; /-> this : 0 ≤ rB 1 + (2 * (0 - (R.F x) x * 0) - (0 - E * 0)) - 2 * 1 * ((R.F y) x - R.c y 2 / R.c x 2 * (R.F x) x - (R.F x) x * ((R.N y) x - R.c y 2 / R.c x 2 * 1)) + ((R.H y) y - R.c y 2 / R.c x 2 * (E * (R.N y) x) - R.c y 2 / R.c x 2 * (E * (R.N y) x - R.c y 2 / R.c x 2 * (E * 1)) - E * ((R.N y) y - R.c y 2 / R.c x 2 * (R.N y) x - R.c y 2 / R.c x 2 * ((R.N y) x - R.c y 2 / R.c x 2 * 1))) -/ linarith
  --> ⊢ ∃ t ∈ S.V, -rB 0 ≤ S.up.Hy E x (cs t)
  · obtain ⟨g,s,C⟩ := C 0 (by simp)
    --> g : ℕ;  s : rs g = 0
    --> C : ∀ y ∈ S.up.V, S.up.c y 2 = 0 → 0 ≤ rB 0 + … - 2 * ↑0 * … + ((S.up.H y) y - E * (S.up.N y) y)
    have := C 0 (zero_mem _) (by simp)
    --> this : 0 ≤ rB 0 + S.up.Hy E x (S.up.tt (fun i => cs (t i)) g 1 x) - 2 * ↑0 * ((S.up.F 0) x - (S.up.F x) x * (S.up.N 0) x) + ((S.up.H 0) 0 - E * (S.up.N 0) 0)
    refine ⟨lc nK t (mvv nP (rT g 1) (S.up.c x)), lc_mem _ h.tV _, ?_⟩
    --> ⊢ -rB 0 ≤ S.up.Hy E x (cs ((lc nK t) (mvv nP (rT g 1) (S.up.c x))))
    simp only [map_zero, Nat.cast_zero, Sy.tt, lc_def] at this
    --> this : 0 ≤ rB 0 + S.up.Hy E x (∑ i ∈ range nK, mvv nP (rT g 1) (S.up.c x) i • cs (t i)) - 2 * 0 * (0 x - (S.up.F x) x * 0 x) + (0 - E * 0)
    simp only [lc_def, map_sum, map_smul]; /-> ⊢ -rB 0 ≤ S.up.Hy E x (∑ x_1 ∈ range nK, mvv nP (rT g 1) (S.up.c x) x_1 • cs (t x_1)) -/ linarith
end Z
end

end
section
set_option maxHeartbeats 1000000
noncomputable section
open MeasureTheory Finset Real Filter Topology Asymptotics
namespace Z
open Numerics
lemma Ffin_eq (f : Facts) (i j) : Ffin i j = ip fp (ee i) (ee j)-20*(ip 1 (fp*ee i) (fp*ee j)-∑ k ∈ range nP, ip fp (ee i) (ee k)*ip fp (ee j) (ee k)) := by
  have a (i j) : Fq2 i 0 j = ip fp (ee i) (ee j) := by
    rw [ee, ee, ← lcL]; refine sum_congr rfl fun p hp => congrArg _ ?_
    --> p : ℕ;  hp : p ∈ range nP  ⊢ Fq1 j 0 p = ((ip fp) (pg p)) ((lc nP pg) (gE j))
    rw [← lcR]; /-> ⊢ Fq1 j 0 p = ∑ i ∈ range nP, gE j i * ((ip fp) (pg p)) (pg i) -/ exact sum_congr rfl fun q hq => congrArg _ (gF_eq f (mem_range.1 hp) (mem_range.1 hq))
  have c (p q) : Fq0 1 p q = ip 1 (fp*pg p) (fp*pg q) := by
    rw [Fq0, if_neg one_ne_zero, xov_eq _ _ (cqfp _) (cqfp _)]
    --> ⊢ ((ip 1) (gf (cqf p))) (gf (cqf q)) = ((ip 1) (fp * pg p)) (fp * pg q)
    simp only [cqf_eq, ← gf_mul fG_pos (gGp _), fp_eq, pg]
  have b : Fq2 i 1 j = ip 1 (fp*ee i) (fp*ee j) := by
    simp only [Fq2, Fq1, c, lcR, lcL, ee, mul_lc]
  simp only [Ffin, a, b, Nat.cast_ofNat]
def uo (a : ℕ) : F1 := if a < nP then pg a else lc nP pg (uDn (a-nP))
lemma uoG (a) : uo a ∈ GS := by unfold uo; split_ifs; /-> h✝ : a < nP  ⊢ pg a ∈ GS -/ exacts [pgG _, lcG pgG _ _]
lemma ulin (L : F1 →ₗ[ℝ] ℝ) {g : ℕ → ℝ} (h : ∀ q < nP, g q = L (pg q)) (d) : ∑ q ∈ range nP, uDn d q*g q = L (lc nP pg (uDn d)) := by
  rw [lc_def, map_sum]; /-> ⊢ ∑ q ∈ range nP, uDn d q * g q = ∑ x ∈ range nP, L (uDn d x • pg x) -/ exact sum_congr rfl fun q l => by rw [h q (mem_range.1 l), map_smul]; /-> q : ℕ;  l : q ∈ range nP  ⊢ uDn d q * L (pg q) = uDn d q • L (pg q) -/ rfl
lemma uext (L : F1 →ₗ[ℝ] ℝ) {g : ℕ → ℝ} (h : ∀ q < nP, g q = L (pg q)) (a) : (if a < nP then g a else ∑ q ∈ range nP, uDn (a-nP) q*g q) = L (uo a) := by
  unfold uo; split_ifs with l; /-> l : a < nP  ⊢ g a = L (pg a) -/ exacts [h a l, ulin L h _]
def uop (o : ℕ) : BF F1 := if o = 0 then ip 1 else if o = 1 then h1 else ip fp
lemma uO_eq (f : Facts) (o a b) : uO o a b = uop o (uo a) (uo b) := by
  refine uext ((uop o).flip (uo b)) (g := fun p => uO1 o p b) (fun p l => uext (uop o (pg p)) (g := uO0 o p) (fun q m => ?_) b) a
  --> p : ℕ;  l : p < nP;  q : ℕ;  m : q < nP  ⊢ uO0 o p q = ((uop o) (pg p)) (pg q)
  unfold uO0 uop; split_ifs; /-> h✝ : o = 0  ⊢ gS p q = ((ip 1) (pg p)) (pg q) -/ exacts [gS_eq _ _, gH_eq f l m, gF_eq f l m]
lemma uSe_eq (i a) : uSe i a = ip 1 (ee i) (uo a) := uext (ip 1 (ee i)) (g := gSe i) (fun q _ => by rw [gSe_eq, ip_comm]) a
lemma ucas (L : F1 →ₗ[ℝ] ℝ) {g : ℕ → ℕ → ℝ} (h : ∀ q < nP, ∀ p < nP, g q p = L (pg q*pg p)) (d b) : (if b < nP then ∑ q ∈ range nP, uDn d q*g q b else ∑ p ∈ range nP, uDn (b-nP) p*∑ q ∈ range nP, uDn d q*g q p) = L (lc nP pg (uDn d)*uo b) :=
  uext (L ∘ₗ LinearMap.mulLeft ℝ (lc nP pg (uDn d))) (g := fun p => ∑ q ∈ range nP, uDn d q*g q p) (fun p l => ulin (L ∘ₗ LinearMap.mulRight ℝ (pg p)) (fun q m => h q m p l) d) b
lemma uX_eq (f : Facts) {i j} (l : i < nP) (m : j < nP) (d b) : uX (px i j) d b = DD 0 (pg i*pg j) (lc nP pg (uDn d)*uo b) :=
  ucas (DD 0 (pg i*pg j)) (g := fun q p => er 0 (px q p) (px i j)) (fun q r p s => by rw [er_eq f 0 r s l m, DDc _ (GS_mul (pgG _) (pgG _)) (GS_mul (pgG _) (pgG _))]) d b
lemma uX_eq' (f : Facts) {i j} (l : i < nP) (m : j < nP) (d b) : uX (px i j) d b = DD 0 (lc nP pg (uDn d)*uo b) (pg i*pg j) := by
  rw [uX_eq f l m, DDc _ (GS_mul (pgG _) (pgG _)) (GS_mul (lcG pgG _ _) (uoG _))]
lemma uE_eq (f : Facts) (a b c d) : uE a b c d = DD 0 (uo a*uo b) (uo c*uo d) := by
  have h (a b c d) : uE1 a b c d = DD 0 (uo a*uo b) (uo c*uo d) ∨ a < b ∨ c < d := by
    by_cases z : a < b ∨ c < d
    --> z : a < b ∨ c < d
    · exact .inr z
    --> z : ¬(a < b ∨ c < d)
    left
    --> ⊢ uE1 a b c d = ((DD 0) (uo a * uo b)) (uo c * uo d)
    have u {a} (l : a < nP) : uo a = pg a := if_pos l
    have v {a} (l : ¬a < nP) : uo a = lc nP pg (uDn (a-nP)) := if_neg l
    unfold uE1; split_ifs with p q q
    --> p : a < nP;  q : c < nP  ⊢ er 0 (px a b) (px c d) = ((DD 0) (uo a * uo b)) (uo c * uo d)
    · rw [er_eq f 0 p (by omega) q (by omega), u p, u q, u (by omega), u (by omega)]
    --> p : a < nP;  q : ¬c < nP  ⊢ uX (px a b) (c - nP) d = ((DD 0) (uo a * uo b)) (uo c * uo d)
    · rw [uX_eq f p (by omega), u p, v q, u (a := b) (by omega)]
    --> p : ¬a < nP;  q : c < nP  ⊢ uX (px c d) (a - nP) b = ((DD 0) (uo a * uo b)) (uo c * uo d)
    · rw [uX_eq' f q (by omega), v p, u q, u (a := d) (by omega)]
    --> p : ¬a < nP;  q : ¬c < nP  ⊢ uY (a - nP) b (c - nP) d = ((DD 0) (uo a * uo b)) (uo c * uo d)
    · rw [v p, v q]; /-> ⊢ uY (a - nP) b (c - nP) d = ((DD 0) ((lc nP pg) (uDn (a - nP)) * uo b)) ((lc nP pg) (uDn (c - nP)) * uo d) -/ exact ucas (DD 0 _) (g := fun q p => uX (px q p) (a-nP) b) (fun q r p s => uX_eq' f r s _ _) _ _
  have m (a b) : uo (max a b)*uo (min a b) = uo a*uo b := by
    rcases le_total a b with l|l <;> simp [l, mul_comm]
  rw [uE, (h _ _ _ _).resolve_right (by omega), m, m]
def uS (s : ℕ) : FF := Sl uo (uu (usu s) 0) (uu (usu s) 1) (uu (usu s) 2) (udn (usd s) 0) (udn (usd s) 1)
lemma uoN (a) : Nice (uo a) := GS_nice (uoG a)
lemma uel_eq (f : Facts) {o s t} (l : o < 3) (m : s < uN) (n : t ≤ s) : uel o s t = (sy ee).Fo o (uS s) (uS t) := by
  have e0 (a b) : ip 1 (uo a) (uo b) = uO 0 a b := (uO_eq f 0 a b).symm
  have e1 (a b) : h1 (uo a) (uo b) = uO 1 a b := (uO_eq f 1 a b).symm
  have e2 (a b) : ip fp (uo a) (uo b) = uO 2 a b := (uO_eq f 2 a b).symm
  interval_cases o
  --> l : 0 < 3  ⊢ uel 0 s t = (((sy ee).Fo 0) (uS s)) (uS t)
  · change _ = 1/12*ip 1 (uS s) (uS t)
    --> ⊢ uel 0 s t = 1 / 12 * ((ip 1) (uS s)) (uS t)
    rw [uS, uS, formN.sl uoN]
    --> ⊢ uel 0 s t = 1 / 12 * (12 * as5 (fm (fun i j => ((ip 1) (uo i)) (uo j)) (fun i j => (((1 / 5) • ip 1) (uo i)) (uo j)) (fun i j k l => 0 * ((DD 0) (uo i * uo j)) (uo k * uo l)) (uu (usu s) 0) (uu (usu s) 1) (uu (usu s) 2) (udn (usd s) 0) (udn (usd s) 1)) (uu (usu t) 0) (uu (usu t) 1) (uu (usu t) 2) (udn (usd t) 0) (udn (usd t) 1))
    simp only [uel, uTu, uTd, uf3, uf2, ux3, ud2, if_true, as5, fm, LinearMap.smul_apply, smul_eq_mul, e0, zero_mul, add_zero]; ring
  --> l : 1 < 3  ⊢ uel 1 s t = (((sy ee).Fo 1) (uS s)) (uS t)
  · have : uel 1 s t = uH s t := by
      rw [uel, if_neg (by omega), if_neg (by omega)]; split_ifs
      --> h✝ : 2 * s ≤ uN  ⊢ uHt s t = uH s t
      · rw [uHt, if_pos n]
      --> h✝ : ¬2 * s ≤ uN  ⊢ uHt (uN - s) (uN + 1 - t) = uH s t
      rw [uHt, if_neg (by omega)]; /-> ⊢ uH (uN - (uN - s)) (uN + 1 - (uN + 1 - t)) = uH s t -/ congr 1 <;> omega
    change _ = 1/12*H5 (uS s) (uS t)
    --> ⊢ uel 1 s t = 1 / 12 * (H5 (uS s)) (uS t)
    rw [this, uS, uS, formH.sl uoN]
    --> ⊢ uH s t = 1 / 12 * (12 * as5 (fm (fun i j => ((ip 1) (uo i)) (uo j)) (fun i j => (h1 (uo i)) (uo j)) (fun i j k l => 1 * ((DD 0) (uo i * uo j)) (uo k * uo l)) (uu (usu s) 0) (uu (usu s) 1) (uu (usu s) 2) (udn (usd s) 0) (udn (usd s) 1)) (uu (usu t) 0) (uu (usu t) 1) (uu (usu t) 2) (udn (usd t) 0) (udn (usd t) 1))
    simp only [uH, uP, uud, uv, ut3, uw2, uTu, uTd, uf3, uf2, ux3, ud2, if_true, one_ne_zero, if_false, as5, fm, e0, e1, one_mul, ← uE_eq f]; ring
  --> l : 2 < 3  ⊢ uel 2 s t = (((sy ee).Fo 2) (uS s)) (uS t)
  · change _ = 1/12*ip probe (uS s) (uS t)
    --> ⊢ uel 2 s t = 1 / 12 * ((ip probe) (uS s)) (uS t)
    rw [uS, uS, formF.sl uoN]
    --> ⊢ uel 2 s t = 1 / 12 * (12 * as5 (fm (fun i j => ((ip 1) (uo i)) (uo j)) (fun i j => ((ip fp) (uo i)) (uo j)) (fun i j k l => 0 * ((DD 0) (uo i * uo j)) (uo k * uo l)) (uu (usu s) 0) (uu (usu s) 1) (uu (usu s) 2) (udn (usd s) 0) (udn (usd s) 1)) (uu (usu t) 0) (uu (usu t) 1) (uu (usu t) 2) (udn (usd t) 0) (udn (usd t) 1))
    simp only [uel, uP, uTu, uTd, uf3, uf2, ux3, ud2, if_true, as5, fm, e0, e2, zero_mul, add_zero]; norm_num; ring
def utr (j : ℕ) : FF := lc uN uS (uB j)
lemma theRH (f : Facts) : RH (sy ee) utr := by
  refine ⟨lower f f.nP2 (cnt f), lower1 f f.nP2, lower2 f f.nP2 fun i _ j _ => Ffin_eq f i j, fun i _ j _ => by simp only [vL, max_comm, min_comm], fun i _ j _ => ?_, fun i _ => ?_, fun o l i _ j _ => ?_, fun i _ p _ => ?_⟩
  --> i : ℕ;  x✝¹ : i < nP;  j : ℕ;  x✝ : j < nP  ⊢ Ffin i j = Ffin j i
  · rw [Ffin_eq f, Ffin_eq f, ip_comm fp (ee i) (ee j), ip_comm 1 (fp*ee i)]; /-> ⊢ ((ip fp) (ee j)) (ee i) - 20 * (((ip 1) (fp * ee j)) (fp * ee i) - ∑ k ∈ range nP, ((ip fp) (ee i)) (ee k) * ((ip fp) (ee j)) (ee k)) = ((ip fp) (ee j)) (ee i) - 20 * (((ip 1) (fp * ee j)) (fp * ee i) - ∑ k ∈ range nP, ((ip fp) (ee j)) (ee k) * ((ip fp) (ee i)) (ee k)) -/ simp only [mul_comm]
  --> i : ℕ;  x✝ : i < nK  ⊢ utr i ∈ (sy ee).V
  · rw [utr, lc_def]; /-> ⊢ ∑ i_1 ∈ range uN, uB i i_1 • uS i_1 ∈ (sy ee).V -/ exact sum_mem fun s _ => VV.smul_mem _ ⟨PS_nice (As_PS (p5_PS uoN _ _ _ _ _)), As_pauli _⟩
  --> o : ℕ;  l : o < 3;  i : ℕ;  x✝¹ : i < nK;  j : ℕ;  x✝ : j < nK
  --> ⊢ (((sy ee).Fo o) (utr i)) (utr j) = uM o i j
  · have y (x y) : (sy ee).Fo o x y = (sy ee).Fo o y x := by
      simp only [Sy.Fo, LinearMap.smul_apply]; congr 1; split_ifs; /-> h✝ : o = 0  ⊢ ((sy ee).N x) y = ((sy ee).N y) x -/ exacts [Sy.sN .., Sy.sH .., Sy.sF ..]
    suffices ∀ n ≤ uN, (sy ee).Fo o (lc n uS (uB i)) (lc n uS (uB j)) = ∑ s ∈ range n, (uB i s*uW s o j+uB j s*uW s o i+uB i s*uB j s*uel o s s) from this _ le_rfl
    --> ⊢ ∀ n ≤ uN, (((sy ee).Fo o) ((lc n uS) (uB i))) ((lc n uS) (uB j)) = ∑ s ∈ range n, (uB i s * uW s o j + uB j s * uW s o i + uB i s * uB j s * uel o s s)
    intro n m
    --> n : ℕ;  m : n ≤ uN
    induction n with
    --> m : 0 ≤ uN  ⊢ (((sy ee).Fo o) ((lc 0 uS) (uB i))) ((lc 0 uS) (uB j)) = ∑ s ∈ range 0, …
    | zero => simp [lc_def]
    | succ n h =>
      --> h : n ≤ uN → (((sy ee).Fo o) ((lc n uS) (uB i))) ((lc n uS) (uB j)) = ∑ s ∈ range n, (uB i s * uW s o j + uB j s * uW s o i + uB i s * uB j s * uel o s s)
      --> m : n + 1 ≤ uN
      --> ⊢ (((sy ee).Fo o) ((lc (n + 1) uS) (uB i))) ((lc (n + 1) uS) (uB j)) = ∑ s ∈ range (n + 1), …
      have w (j) : uW n o j = (sy ee).Fo o (uS n) (lc n uS (uB j)) := by
        rw [← lcR]; /-> ⊢ uW n o j = ∑ i ∈ range n, uB j i * (((sy ee).Fo o) (uS n)) (uS i) -/ exact sum_congr rfl fun t r => by rw [uel_eq f l m (mem_range.1 r).le]
      have s (x) : lc (n+1) uS x = lc n uS x+x n•uS n := by simp only [lc_def, sum_range_succ]
      rw [sum_range_succ, ← h (by omega), w, w, uel_eq f l m le_rfl, s, s]
      --> ⊢ (((sy ee).Fo o) ((lc n uS) (uB i) + uB i n • uS n)) ((lc n uS) (uB j) + uB j n • uS n) = (((sy ee).Fo o) ((lc n uS) (uB i))) ((lc n uS) (uB j)) + (uB i n * (((sy ee).Fo o) (uS n)) ((lc n uS) (uB j)) + uB j n * (((sy ee).Fo o) (uS n)) ((lc n uS) (uB i)) + uB i n * uB j n * (((sy ee).Fo o) (uS n)) (uS n))
      simp only [map_add, map_smul, LinearMap.add_apply, LinearMap.smul_apply, smul_eq_mul, y (lc n uS (uB i)) (uS n)]; /-> ⊢ … + … + uB j n * (… + uB i n * (((sy ee).Fo o) (uS n)) (uS n)) = (((sy ee).Fo o) ((lc n uS) (uB i))) ((lc n uS) (uB j)) + (uB i n * (((sy ee).Fo o) (uS n)) ((lc n uS) (uB j)) + uB j n * (((sy ee).Fo o) (uS n)) ((lc n uS) (uB i)) + …) -/ ring
  --> i : ℕ;  x✝¹ : i < nK;  p : ℕ;  x✝ : p < nP  ⊢ (sy ee).c (utr i) p = uC i p
  · change ip 1 (p5 (ee p) (ee 0) (ee 1) (ee 0) (ee 1)) (lc uN uS (uB i)) = _
    --> ⊢ ((ip 1) (p5 (ee p) (ee 0) (ee 1) (ee 0) (ee 1))) ((lc uN uS) (uB i)) = uC i p
    rw [← lcR]; refine sum_congr rfl fun s _ => congrArg _ ?_
    --> s : ℕ;  x✝ : s ∈ range uN  ⊢ ((ip 1) (p5 (ee p) (ee 0) (ee 1) (ee 0) (ee 1))) (uS s) = uC1 p s
    have n (i) := GS_nice (eeG i)
    --> n : ∀ (i : ℕ), Nice (ee i)
    rw [uS, Sl_lin]
    --> ⊢ as5 (fun a b c d e => … (p5 (uo a) (uo b) (uo c) (uo d) (uo e))) (uu (usu s) 0) (uu (usu s) 1) (uu (usu s) 2) (udn (usd s) 0) (udn (usd s) 1) = uC1 p s
    simp only [as5, N_p5 uoN (n _) (n _) (n _) (n _) (n _), uC1, uc2, uSe_eq]; ring
end Z
end

end
theorem main : Facts → Claim (0.051872) ∧ ¬Claim (0.1349341) := by
  intro f
  --> f : Facts
  have h := (Z.theRH f).fin f
  --> h : 2 * -Numerics.rB 0 ≤ quantity ∧ quantity ≤ 2 * Numerics.rB 1
  simp only [Numerics.rB] at h
  --> h : (2 * -if True then -25936e-6 else 67467e-6) ≤ quantity ∧ quantity ≤ 2 * if 1 = 0 then -25936e-6 else 67467e-6
  unfold Claim
  --> ⊢ 51872e-6 ≤ quantity ∧ ¬0.1349341 ≤ quantity
  norm_num at h ⊢
  --> h : 1621 / 31250 ≤ quantity ∧ quantity ≤ 67467 / 500000
  --> ⊢ 1621 / 31250 ≤ quantity ∧ quantity < 1349341 / 10000000
  constructor <;> linarith [h.1, h.2]
```
